# Anderson localisation in a random alloy: bounds proved in Lean

## Problem

I want a rigorous lower bound on the inverse localisation length of an electron in a one-dimensional random alloy, the random Kronig–Penney model. The Hamiltonian is H = −½ d²/dx² + 0.6 Σ δ(x − n), in units where ħ, the mass and the lattice's spacing are 1. The sum is over the integers n that hold an impurity, which each does independently with probability 0.4. The electron's energy is k²/2, with k = 1.2. The inverse localisation length is the Lyapunov exponent: the mean rate per unit length at which the logarithm of the amplitude of a solution of Schrödinger's equation grows along a very long wire. Furstenberg's theorem says that it's positive, which is the root of Anderson localisation in one dimension, but not how large it is. The known value, from my own transfer-matrix calculation, is 0.0396525669, so the localisation length is about 25 sites.

## Result

The exact value is between 0.03965256693821589162936596201597 and 0.03965256693821589162936596218123. The bounds differ by 4.2e-27 of the upper one. The known value quoted above is only approximate.

## The claim in Lean 4

```lean
import Mathlib

/-- The electron's wavenumber between the sites. -/
noncomputable def wavenumber : ℝ := 1.2

/-- The coefficient of an impurity's delta function in the potential. -/
noncomputable def strength : ℝ := 0.6

/-- The probability that a site holds an impurity. -/
noncomputable def concentration : ℝ := 0.4

/-- The mean logarithm of a solution's amplitude after `n` more sites, if it now has the value `ψ`
and the slope `ψ'`. It runs freely for a unit length to the next site, where its slope jumps if
there is an impurity. -/
noncomputable def meanLogAmplitude : ℕ → ℝ → ℝ → ℝ
  | 0, ψ, ψ' => Real.log (ψ ^ 2 + (ψ' / wavenumber) ^ 2) / 2
  | n + 1, ψ, ψ' =>
    let φ := ψ * Real.cos wavenumber + ψ' * Real.sin wavenumber / wavenumber
    let φ' := ψ' * Real.cos wavenumber - ψ * wavenumber * Real.sin wavenumber
    (1 - concentration) * meanLogAmplitude n φ φ' +
      concentration * meanLogAmplitude n φ (φ' + 2 * strength * φ)

/-- Along every long enough wire, the mean logarithm grows by at least `bound` per site. -/
def Claim (bound : ℝ) : Prop :=
  ∀ᶠ n : ℕ in Filter.atTop, n * bound ≤ meanLogAmplitude n 1 0
```

## Numerical facts

These assertions were checked in ball arithmetic. The proof assumes them, as the proposition `Facts` about exact real numbers, with their definitions in the namespace `Numerics`. A body of `...` stands for an array in the certificate.

```python
bits = 128

# ---- The system, and the sizes of this run.
wave = real(1.2)
stren = real(0.6)
pB = real(0.4)
pA = 1 - pB
scale = wave
unit = real(2.212e-20)
guess0 = real(-0.004976143324626078)
guess1 = real(0.01938854689479589)
kappa0 = real(0.01240681)
edge0 = real(0.185814186)
omg = real(0.551178806)
mu = real(0.002)
big = real(1e30)
tick = real(24128)
EN = real(9.273e-04)
ED = real(2.731e-03)
def LH() -> Nat:
    return 897936014
def sh() -> Nat:
    return 1109899443
def mm() -> Nat:
    return 3
def OE() -> Nat:
    return 2988000
def XM() -> Nat:
    return 1073741824
def WL() -> Nat:
    return 249
def SI() -> Nat:
    return 199
def SB() -> Nat:
    return 505
def SC() -> Nat:
    return 1133
def beta() -> Nat:
    return 41
def NG() -> Nat:
    return 200000
def NW() -> Nat:
    return 48
def qa() -> Nat:
    return 6000
def qb() -> Nat:
    return 0
def pa() -> Nat:
    return 4000
def pb() -> Nat:
    return 0
def ep() -> Nat:
    return 0
def em() -> Nat:
    return 340745
def cs() -> Nat:
    return 61914721439652
def wid0() -> Nat:
    return 377
def wid1() -> Nat:
    return 336
def hgt0() -> Nat:
    return 955340
def hgt1() -> Nat:
    return 4272943
def foot() -> Nat:
    return 554949701
def LL() -> Nat:
    return 2 * LH()

# ---- The transfer matrices [[ea, eb], [ec, ea]] between the midpoints of bonds, as maps of the circle.
def ea(v: Real) -> Real:
    return cos(wave) + v / wave * sin(wave)
def eb(v: Real) -> Real:
    return scale * (sin(wave) / wave + v * (1 - cos(wave)) / (wave * wave))
def ec(v: Real) -> Real:
    return (v * (1 + cos(wave)) - wave * sin(wave)) / scale
def phase(v: Real) -> Real:
    return arctan((ec(v) - eb(v)) / (2 * ea(v)))
def radius(v: Real) -> Real:
    return ea(v) / cos(phase(v))
def boost(v: Real) -> Real:
    return (eb(v) + ec(v)) / (2 * radius(v))
mA = boost(0)
mB = boost(stren)
fA = phase(0)
fB = phase(stren)
drift = pA * log(abs(radius(0))) + pB * log(abs(radius(stren)))

# Here s = m sin t and c = m cos t.
def lg(m: Real, s: Real) -> Real:
    return log(1 + 2 * s + m * m) / 2
def ang(s: Real, c: Real) -> Real:
    return arctan(c / (1 + s))
def gmap(m: Real, f: Real, x: Real) -> Real:
    return x + 2 * f + 2 * ang(m * sin(x + f), m * cos(x + f))

# Never called: it only raises g++'s allowance for inlining, which is proportional to the program's size.
def uidle(x0: Nat, x1: Nat, x2: Nat, x3: Nat, x4: Nat, x5: Nat, x6: Nat, x7: Nat, x8: Nat, x9: Nat, x10: Nat, x11: Nat, x12: Nat, x13: Nat, x14: Nat, x15: Nat, x16: Nat, x17: Nat, x18: Nat, x19: Nat, x20: Nat, x21: Nat, x22: Nat, x23: Nat, x24: Nat, x25: Nat, x26: Nat, x27: Nat, x28: Nat, x29: Nat, x30: Nat, x31: Nat, x32: Nat, x33: Nat, x34: Nat, x35: Nat, x36: Nat, x37: Nat, x38: Nat, x39: Nat) -> Nat:
    return x0 % x1 % x2 % x3 % x4 % x5 % x6 % x7 % x8 % x9 % x10 % x11 % x12 % x13 % x14 % x15 % x16 % x17 % x18 % x19 % x20 % x21 % x22 % x23 % x24 % x25 % x26 % x27 % x28 % x29 % x30 % x31 % x32 % x33 % x34 % x35 % x36 % x37 % x38 % x39
def uidle0(x: Nat) -> Nat:
    return uidle(uidle(uidle(uidle(uidle(uidle(uidle(uidle(uidle(uidle(uidle(uidle(uidle(uidle(uidle(uidle(uidle(uidle(uidle(uidle(uidle(uidle(uidle(uidle(uidle(x, x, x, x, x, x, x, x, x, x, x, x, x, x, x, x, x, x, x, x, x, x, x, x, x, x, x, x, x, x, x, x, x, x, x, x, x, x, x, x), x, x, x, x, x, x, x, x, x, x, x, x, x, x, x, x, x, x, x, x, x, x, x, x, x, x, x, x, x, x, x, x, x, x, x, x, x, x, x), x, x, x, x, x, x, x, x, x, x, x, x, x, x, x, x, x, x, x, x, x, x, x, x, x, x, x, x, x, x, x, x, x, x, x, x, x, x, x), x, x, x, x, x, x, x, x, x, x, x, x, x, x, x, x, x, x, x, x, x, x, x, x, x, x, x, x … (2518 more characters)
# Left out here: 239 repetitive lines, which define uidle1, uidle2, uidle3, uidle4, uidle5, uidle6, uidle7, uidle8, uidle9, uidle10, uidle11, uidle12 and more.

# ---- Proposals.  Nothing that starts with "u" is trusted, nor is any table that only they read.
def usearch(y: Real, n: Nat, step: Nat, least: Nat) -> Nat:
    return n if step == 0 else n + step if step < least else usearch(y, n + step if n + step < y else n, step // 2, least)
def uwiden(y: Real, step: Nat, least: Nat, fuel: Nat) -> Nat:
    return 0 if fuel == 0 else usearch(y, 0, step // 2, least) if y < step else uwiden(y, 4 * step, least, fuel - 1)
def ugrow(y: Real, step: Nat, least: Nat) -> Nat:
    return uwiden(y, step, least, 32)
def uaround(y: Real, n: Nat, step: Nat, least: Nat, fuel: Nat) -> Nat:
    return 0 if fuel == 0 else ugrow(y, step, least) if n < step else usearch(y, n - step, step, least) if n - step < y and y < n + step else uaround(y, n, 16 * step, least, fuel - 1)
def unear(y: Real, n: Nat, step: Nat, least: Nat) -> Nat:
    return uaround(y, n, step, least, 16)
def uceil(y: Real) -> Nat:
    return ugrow(y, 512, 1) + 1
def ufloor(y: Real, n: Nat) -> Nat:
    return n - 1 if y < n else n if y < n + 1 else n + 1

def coarse(c: Nat, k: Nat) -> Nat: ...
def words(i: Nat) -> Nat: ...
def owner(i: Nat) -> Nat: ...
def chance(i: Nat) -> Nat: ...
def image(i: Nat) -> Nat: ...
def oneStep(i: Nat) -> Nat: ...
def turns(i: Nat) -> Nat: ...
def zone(i: Nat) -> Nat: ...
def zoneAt(i: Nat) -> Nat: ...
def coarseMatrix(i: Nat) -> Nat: ...
def sampleMatrix(i: Nat) -> Nat: ...
def sweepMatrix(i: Nat) -> Nat: ...
def lastMatrix(i: Nat) -> Nat: ...
def unbias(i: Nat) -> Nat: ...
def node7(i: Nat) -> Nat: ...
def node9(i: Nat) -> Nat: ...

# a b / 1152921504606846976, and 288230376151711744 + a (b / 1152921504606846976 - 4).
def umul(a: Nat, b: Nat) -> Nat:
    return a // 4294967296 * (b // 4294967296) * 16 + (a // 4294967296 * (b % 4294967296) // 4 + a % 4294967296 * (b // 4294967296) // 4 + a % 4294967296 * (b % 4294967296) // 17179869184 + 33554432) // 67108864
def udot(a: Nat, b: Nat) -> Nat:
    return umul(a, b) + 288230376151711744 - 4 * a
# The point a / b of an arc, in the variable of its words' polynomials.
def uarc(a: Nat, b: Nat) -> Nat:
    t = a * 1073741824 // b * 1073741824 + a * 1073741824 % b * 1073741824 // b
    return umul(t, 1148435428713435120) + 2243037946705927
def uimage(w: Nat, z: Nat) -> Nat:
    h9 = image(10 * w + 9)
    h8 = image(10 * w + 8) + umul(h9, z) - 4 * z
    h7 = image(10 * w + 7) + umul(h8, z) - 4 * z
    h6 = image(10 * w + 6) + umul(h7, z) - 4 * z
    h5 = image(10 * w + 5) + umul(h6, z) - 4 * z
    h4 = image(10 * w + 4) + umul(h5, z) - 4 * z
    h3 = image(10 * w + 3) + umul(h4, z) - 4 * z
    h2 = image(10 * w + 2) + umul(h3, z) - 4 * z
    h1 = image(10 * w + 1) + umul(h2, z) - 4 * z
    h0 = image(10 * w + 0) + umul(h1, z) - 4 * z
    return h0
def ustep(w: Nat, z: Nat) -> Nat:
    h9 = oneStep(10 * w + 9)
    h8 = oneStep(10 * w + 8) + umul(h9, z) - 4 * z
    h7 = oneStep(10 * w + 7) + umul(h8, z) - 4 * z
    h6 = oneStep(10 * w + 6) + umul(h7, z) - 4 * z
    h5 = oneStep(10 * w + 5) + umul(h6, z) - 4 * z
    h4 = oneStep(10 * w + 4) + umul(h5, z) - 4 * z
    h3 = oneStep(10 * w + 3) + umul(h4, z) - 4 * z
    h2 = oneStep(10 * w + 2) + umul(h3, z) - 4 * z
    h1 = oneStep(10 * w + 1) + umul(h2, z) - 4 * z
    h0 = oneStep(10 * w + 0) + umul(h1, z) - 4 * z
    return h0

# Where an impurity takes cell k, in 2^-24 cells.
def uplace(k: Nat) -> Nat:
    return umul(ustep(k // 3670016, uarc(k % 3670016, 3670016)) + turns(k // 3670016) * 1152921504606846976 - 4611686018427387904, 30129732922114048)
def ubase(k: Nat) -> Nat:
    y = uplace(k)
    return (y // 16777216 if 128 < (y + 64) % 16777216 else ufloor(gmap(mB, fB, 2 * pi * k / 1795872028) * 1795872028 / (2 * pi) + 3591744056, y // 16777216)) - 1
def uinfo(k: Nat, n: Nat) -> Nat:
    b = ubase(k)
    return 1024 * b + (uplace(k + n) // 16777216 - b + 7) // 4
def upos0(k: Nat, n: Nat, a0: Real, a2: Real, a3: Real) -> Nat:
    bend = 536870912 + 16 * (uplace(k) + uplace(k + 8192)) // (mm() * mm()) - 32 * uplace(k + 4096) // (mm() * mm())
    return min(unear((a0 - 1) * 17179869184 + 0.5, uplace(k) % 16777216 * 1024, 2048, 1), 17179869183) * 1073741824 + unear((a2 + 1.5 * a3) * 9007199254740992 / (n * n) + 536870912.5, bend, 8, 1)
def upos1(k: Nat, n: Nat, a1: Real, a3: Real) -> Nat:
    return unear((a1 - a3 / 2) * 9007199254740992 / n, (4 * uplace(k + 1024) - 3 * uplace(k) - uplace(k + 2048)) * 262144 // mm(), 524288, 128)
def usmooth(k: Nat, y: Real) -> Nat:
    return unear(y, 702585782665216000, 144115188075855872, 32768) if k == 0 else unear(y, 2251799813685248, 281474976710656, 32) if k == 1 else unear(y, 9007199254740992, 4503599627370496, 256) if k == 2 else unear(y, 70368744177664, 17179869184, 1024)

# The smooth spline as a polynomial on each of its cells, in eighths of a unit, and its residual.
@table(30277632)
def coarsePiece(e: Nat) -> Nat:
    k = e % 14
    c = e // 14 % 2
    j = e // 28
    return sum(udot(2048 * (coarse(c, (j + i + 1081335) % 1081344) + 35184372088832 - coarse(c, j)), coarseMatrix(20 * k + i)) for i in range(20))
def upower(e: Nat, z: Real, k: Nat) -> Real:
    return 0 if k == 0 else real(coarsePiece(e - k)) - 5764607523034234880 + z * upower(e, z, k - 1)
def ucoarse(c: Nat, j: Nat, y: Real) -> Real:
    return upower((j % 1081344 * 2 + c + 1) * 14, 2 * (y - j) - 1, 14) / 8 + 256 * real(coarse(c, j % 1081344))
@table(3688872)
def sample(i: Nat) -> Nat:
    x = 2 * pi * i / 3688872
    sb = mB * sin(x + fB)
    ab = ang(sb, mB * cos(x + fB))
    y = i * 1081344 / 3688872
    ya = y + fA * 1081344 / pi + 2162688
    yb = y + (fB + ab) * 1081344 / pi + 2162688
    ja = (i * 1081344 + 6454216514336) // 3688872
    jb = ufloor(yb, uplace(i * 1795872028 // 3688872) // 16777216 * 1081344 // 1795872028)
    def residual(c: Nat, source: Real) -> Nat:
        return unear(source / unit + pA * ucoarse(c, ja, ya) + pB * ucoarse(c, jb, yb) - ucoarse(c, i * 1081344 // 3688872, y) + 2147483648.5, 2147483648, 134217728, 1)
    return residual(0, pB * lg(mB, sb) - guess0) + 4294967296 * residual(1, pB * ab - guess1)
def ulane(w: Nat, c: Nat) -> Nat:
    return w % 4294967296 if c == 0 else w // 4294967296
# The residuals' means against the smooth spline's density refine the two constants of the Poisson equation.
def umean(c: Nat, i: Nat) -> Real:
    y = (3688872 - i) * 1081344
    z = 2 * (y % 3688872) / 3688872 - 1
    e = (y // 3688872 % 1081344 * 2 + 1) * 14
    def a(k: Nat) -> Real:
        return real(k * (coarsePiece(e + k) - 5476377146882523136)) - k * 288230376151711744
    return (real(ulane(sample(i), c)) - 2147483648) * (1 + unit * 86050.62139138124 * (a(1) + z * (a(2) + z * (a(3) + z * a(4)))))
mean0 = sum(umean(0, i) for i in range(3688872)) / 3688872
mean1 = sum(umean(1, i) for i in range(3688872)) / 3688872
@table(2)
def recentre(c: Nat) -> Nat:
    return ugrow(1099511627776 + 128 - 256 * (mean0 if c == 0 else mean1), 2199023255552, 1)
@table(29510976)
def samplePiece(e: Nat) -> Nat:
    def term(k: Nat) -> Nat:
        return (sum(udot(256 * ulane(sample((e // 8 + i + 3688857) % 3688872), e // 4 % 2), sampleMatrix(32 * k + i)) for i in range(32)) + (recentre(e // 4 % 2) if k == 0 else 549755813888 + 128)) // 256 % 4294967296
    return term(e % 4 * 2) + 4294967296 * term(e % 4 * 2 + 1)
def uresidual(i: Nat, z: Nat) -> Nat:
    w0 = samplePiece(4 * i + 0)
    w1 = samplePiece(4 * i + 1)
    w2 = samplePiece(4 * i + 2)
    w3 = samplePiece(4 * i + 3)
    h7 = w3 // 4294967296 + 2147483648
    h6 = w3 % 4294967296 + 6442450944 + (h7 * z + 134217728) // 268435456 - (h7 + z * 16)
    h5 = w2 // 4294967296 + 6442450944 + (h6 * z + 134217728) // 268435456 - (h6 + z * 16)
    h4 = w2 % 4294967296 + 6442450944 + (h5 * z + 134217728) // 268435456 - (h5 + z * 16)
    h3 = w1 // 4294967296 + 6442450944 + (h4 * z + 134217728) // 268435456 - (h4 + z * 16)
    h2 = w1 % 4294967296 + 6442450944 + (h3 * z + 134217728) // 268435456 - (h3 + z * 16)
    h1 = w0 // 4294967296 + 6442450944 + (h2 * z + 134217728) // 268435456 - (h2 + z * 16)
    h0 = w0 % 4294967296 + 6442450944 + (h1 * z + 134217728) // 268435456 - (h1 + z * 16)
    return h0 - 2147483648

# The residual summed over a tree's inner nodes.
def uinner(set: Nat, arc: Nat, z: Nat) -> Nat:
    list = words(set * 512 + arc)
    @table(list % 256)
    def at(e: Nat) -> Nat:
        return umul(uimage(list // 256 + e, z) % 1152921504606846976, 1980448074891264)
    def total(c: Nat) -> Nat:
        return (sum(umul(256 * uresidual(at(e) // 536870912 % 3688872 * 2 + c, at(e) % 536870912), chance(list // 256 + e)) + 1099511627776 - chance(list // 256 + e) // 2097152 for e in range(list % 256)) + 549755813888 + 128) // 256 % 4294967296
    return total(0) + 4294967296 * total(1)
@table(41943040)
def sweepNode(e: Nat) -> Nat:
    return uinner(4, e // 81920, uarc(e // 10 % 8192 * 65536 + node9(e % 10), 536870912))
@table(41943040)
def sweepPiece(e: Nat) -> Nat:
    def term(k: Nat) -> Nat:
        return (sum(udot(65536 * ulane(sweepNode(e // 10 * 10 + i), e // 5 % 2), sweepMatrix(10 * k + i)) for i in range(10)) + (128 if k == 0 else 549755813888 + 128)) // 256 % 4294967296
    return term(e % 5 * 2) + 4294967296 * term(e % 5 * 2 + 1)
def usource(i: Nat, z: Nat) -> Nat:
    w0 = sweepPiece(5 * i + 0)
    w1 = sweepPiece(5 * i + 1)
    w2 = sweepPiece(5 * i + 2)
    w3 = sweepPiece(5 * i + 3)
    w4 = sweepPiece(5 * i + 4)
    h9 = w4 // 4294967296 + 2147483648
    h8 = w4 % 4294967296 + 6442450944 + (h9 * z + 134217728) // 268435456 - (h9 + z * 16)
    h7 = w3 // 4294967296 + 6442450944 + (h8 * z + 134217728) // 268435456 - (h8 + z * 16)
    h6 = w3 % 4294967296 + 6442450944 + (h7 * z + 134217728) // 268435456 - (h7 + z * 16)
    h5 = w2 // 4294967296 + 6442450944 + (h6 * z + 134217728) // 268435456 - (h6 + z * 16)
    h4 = w2 % 4294967296 + 6442450944 + (h5 * z + 134217728) // 268435456 - (h5 + z * 16)
    h3 = w1 // 4294967296 + 6442450944 + (h4 * z + 134217728) // 268435456 - (h4 + z * 16)
    h2 = w1 % 4294967296 + 6442450944 + (h3 * z + 134217728) // 268435456 - (h3 + z * 16)
    h1 = w0 // 4294967296 + 6442450944 + (h2 * z + 134217728) // 268435456 - (h2 + z * 16)
    h0 = w0 % 4294967296 + 6442450944 + (h1 * z + 134217728) // 268435456 - (h1 + z * 16)
    return h0 - 2147483648

# The smooth spline at t / 128 cells, plus 36028797018963968, less 256 times level, in eighths of a unit.
def usmoothAt(c: Nat, t: Nat, level: Nat) -> Nat:
    j = t * 1081344 // 229871619584 % 1081344
    r0 = t * 1081344 % 229871619584 * 1048576
    r1 = r0 % 229871619584 * 1048576
    z = (r0 // 229871619584 * 1048576 + r1 // 229871619584) * 2097152 + r1 % 229871619584 * 2097152 // 229871619584
    e = (2 * j + c) * 14
    h13 = coarsePiece(e + 13) - 5476377146882523136
    h12 = coarsePiece(e + 12) + umul(h13, z) - (h13 + (z + 2) // 4 + 5188146770730811392)
    h11 = coarsePiece(e + 11) + umul(h12, z) - (h12 + (z + 2) // 4 + 5188146770730811392)
    h10 = coarsePiece(e + 10) + umul(h11, z) - (h11 + (z + 2) // 4 + 5188146770730811392)
    h9 = coarsePiece(e + 9) + umul(h10, z) - (h10 + (z + 2) // 4 + 5188146770730811392)
    h8 = coarsePiece(e + 8) + umul(h9, z) - (h9 + (z + 2) // 4 + 5188146770730811392)
    h7 = coarsePiece(e + 7) + umul(h8, z) - (h8 + (z + 2) // 4 + 5188146770730811392)
    h6 = coarsePiece(e + 6) + umul(h7, z) - (h7 + (z + 2) // 4 + 5188146770730811392)
    h5 = coarsePiece(e + 5) + umul(h6, z) - (h6 + (z + 2) // 4 + 5188146770730811392)
    h4 = coarsePiece(e + 4) + umul(h5, z) - (h5 + (z + 2) // 4 + 5188146770730811392)
    h3 = coarsePiece(e + 3) + umul(h4, z) - (h4 + (z + 2) // 4 + 5188146770730811392)
    h2 = coarsePiece(e + 2) + umul(h3, z) - (h3 + (z + 2) // 4 + 5188146770730811392)
    h1 = coarsePiece(e + 1) + umul(h2, z) - (h2 + (z + 2) // 4 + 5188146770730811392)
    h0 = coarsePiece(e + 0) + umul(h1, z) - (h1 + (z + 2) // 4 + 5188146770730811392)
    return h0 + 2048 * (coarse(c, j) + 70368744177664 - level) - 144115188075855872
@table(7015130)
def anchor(e: Nat) -> Nat:
    level = coarse(e % 2, e // 2 * 553648128 // 1795872028 % 1081344)
    return level + usmoothAt(e % 2, e // 2 * 65536, level) // 2048 - 140737488355328
@table(28060512)
def lastNode(e: Nat) -> Nat:
    t = node7(e % 8)
    def curved(c: Nat) -> Nat:
        a = anchor(e // 8 * 2 + c)
        return (usmoothAt(c, e // 8 * 65536 + t, a) + 549755813888 * t + 4 - (anchor(e // 8 * 2 + 2 + c) + 17592186044416 - a) * t // 32) // 8
    w = uinner(3, e // 57344, uarc(e // 8 % 7168 * 65536 + t, 469762048))
    return (w % 4294967296 + curved(0)) % 4294967296 + 4294967296 * ((w // 4294967296 + curved(1)) % 4294967296)
# The smooth spline plus the inner nodes' residuals, as a polynomial on each 512 cells, modulo 4294967296 units.
@table(35075640)
def lastPiece(e: Nat) -> Nat:
    c = e // 5 % 2
    def term(k: Nat) -> Nat:
        return (sum(udot(262144 * ulane(lastNode(e // 10 * 8 + i), c), lastMatrix(8 * k + i)) for i in range(8)) + 1) // 2
    def field(k: Nat, size: Nat, step: Nat) -> Nat:
        return ((term(k) + step // 2) // step + size // 2) % size
    w = e % 5
    return (term(0) + anchor(e // 5) % 16777216 * 2048) % 34359738368 if w == 0 else (term(1) + (anchor(e // 5 + 2) + 17592186044416 - anchor(e // 5)) * 2048) % 35184372088832 if w == 1 else field(2, 8589934592, 8) + field(7, 2147483648, 8) * 8589934592 if w == 2 else field(3, 8589934592, 8) + field(6, 2147483648, 16) * 8589934592 if w == 3 else field(4, 4294967296, 16) + field(5, 4294967296, 16) * 4294967296

# Where each leaf takes each segment, as a quadratic, and the leaf's chance.
@table(7316480)
def route(e: Nat) -> Nat:
    list = words(owner(e // 1024))
    rest = e // 2 - list // 256 * 512
    w = list // 256 + rest % (list % 256)
    z = uarc(2 * (rest // (list % 256)) + 1, 1024)
    t0 = uimage(w, z - 1121518973352963)
    t1 = uimage(w, z) - t0
    t2 = uimage(w, z + 1121518973352963) - t0
    info = zone(t0 % 1152921504606846976 // 9007199254740992)
    per = info % 1048576 * 34359738368
    bend = min(2097152 + umul(2 * t2, per) - umul(4 * t1, per), 4194303)
    return ((info // 1048576 + 4 * (info % 1048576)) * 131072 + umul(t0 % 9007199254740992, per)) * 65536 + bend // 64 if e % 2 == 0 else (umul(t2, per) + 2097153 - bend) * 1073741824 + bend % 64 * 16777216 + umul(9765625, chance(w))

@table(945719)
def sweep21(i: Nat) -> Nat:
    place = min(i * 11290, 10677129727)
    which = zoneAt(place // 33248)
    info = zone(which)
    t = (place - info // 1048576 * 16) * 67108864 // (info % 1048576)
    seg = (which * 2048 + 262140 + t // 1073741824) % 262144
    z = t % 1073741824
    piece = 2 * (seg * 16 + z // 67108864)
    y = z * 8 % 536870912
    g = 9223372039002259456
    return (g % 4294967296 + usource(piece, y) - 2147483648) % 4294967296 + 4294967296 * ((g // 4294967296 + usource(piece + 1, y) - 2147483648) % 4294967296)
def ugather21(set: Nat, seg: Nat, zz: Nat) -> Nat:
    list = words(set * 512 + seg // 512)
    from0 = 2 * (list // 256 * 512 + seg % 512 * (list % 256)) % 1099511627776
    def leaf(e: Nat) -> Nat:
        z = zz % 1073741824
        a = route(from0 + 2 * e)
        b = route(from0 + 2 * e + 1)
        at = (a // 65536 + z * (b // 1073741824 + z * (a % 65536 * 64 + b // 16777216 % 64) // 1073741824 - z // 512) // 1073741824) * 16 // 11290
        i = at // 131072 - 1
        c0 = sweep21(i)
        c1 = sweep21(i + 1)
        c2 = sweep21(i + 2)
        c3 = sweep21(i + 3)
        f = at % 131072
        g = f * (131072 - f) // 6
        w0 = g * (262144 - f) // 2097152
        w3 = g * (131072 + f) // 2097152
        w1 = ((131072 - f) * 8192 + 2 * w0 + 4294967296 - w3) % 2147483648
        w2 = (f * 8192 + 2 * w3 + 4294967296 - w0) % 2147483648
        return ((w1 * (c1 % 4294967296) + w2 * (c2 % 4294967296) + 536870912 - (w0 * (c0 % 4294967296) + w3 * (c3 % 4294967296))) // 1073741824 * (b % 16777216) + 4882812) // 9765625 + 4294967296 * (((w1 * (c1 // 4294967296) + w2 * (c2 // 4294967296) + 536870912 - (w0 * (c0 // 4294967296) + w3 * (c3 // 4294967296))) // 1073741824 * (b % 16777216) + 4882812) // 9765625)
    return sum(leaf(e % 256) for e in range(list % 256))
# Left out here: 695 repetitive lines, which define sweep20, ugather20, sweep19, ugather19, sweep18, ugather18, sweep17, ugather17, sweep16, ugather16, sweep15, ugather15 and more.

# The last sweep isn't stored.  Its slowly varying leaves are summed at every other point.
def upoly(y: Nat, g: Nat) -> Nat:
    i = y // 1024 * 10
    z = y % 1024
    bias = unbias(z) % 4398046511104
    a0 = lastPiece(i + 2)
    b0 = lastPiece(i + 3)
    c0 = lastPiece(i + 4)
    d0 = c0 // 4294967296 * 16 + z * (b0 // 8589934592 * 16 + z * (a0 // 8589934592) // 128) // 1024
    e0 = a0 % 8589934592 * 8 + z * (b0 % 8589934592 * 8 + z * (c0 % 4294967296 * 16 + z * d0 // 1024) // 1024) // 1024
    p0 = (lastPiece(i + 0) % 34359738368 + z * (lastPiece(i + 1) % 35184372088832 + z * e0 // 1024) // 1024 + bias) // 8
    a1 = lastPiece(i + 7)
    b1 = lastPiece(i + 8)
    c1 = lastPiece(i + 9)
    d1 = c1 // 4294967296 * 16 + z * (b1 // 8589934592 * 16 + z * (a1 // 8589934592) // 128) // 1024
    e1 = a1 % 8589934592 * 8 + z * (b1 % 8589934592 * 8 + z * (c1 % 4294967296 * 16 + z * d1 // 1024) // 1024) // 1024
    p1 = (lastPiece(i + 5) % 34359738368 + z * (lastPiece(i + 6) % 35184372088832 + z * e1 // 1024) // 1024 + bias) // 8
    return (p0 + g % 4294967296) % 4294967296 + 4294967296 * ((p1 + g // 4294967296) % 4294967296)
def uhalf(k: Nat) -> Nat:
    y = (4 * k + 3591744046) % 3591744056
    return upoly(y, ugather0(0, y // 14336, (y % 14336 * 1073741824 + 7168) // 14336))
def ufull(k: Nat) -> Nat:
    y = (2 * k + 3591744053) % 3591744056
    return ugather0(1, y // 14336, (y % 14336 * 1073741824 + 7168) // 14336)
def uwhole(y: Nat) -> Nat:
    z = (y % 14336 * 1073741824 + 7168) // 14336
    return upoly(y, ugather0(0, y // 14336, z) + ugather0(1, y // 14336, z))
def uedge(k: Nat) -> Nat:
    t0 = uwhole((2 * k + 3591744053) % 3591744056)
    t1 = uwhole((2 * k + 3591744055) % 3591744056)
    t2 = uwhole(2 * k + 1)
    def sharp(c: Nat) -> Nat:
        return (ulane(t1, c) + 4563402752 - (19327352836 + ulane(t0, c) + ulane(t2, c) - 2 * ulane(t1, c)) % 4294967296 // 8) % 4294967296
    return sharp(0) + 4294967296 * sharp(1)
# Both coefficients, modulo 1073741824.
def umix(k: Nat, h0: Nat, h1: Nat, h2: Nat, h3: Nat, h4: Nat, h5: Nat, e0: Nat, e1: Nat, e2: Nat) -> Nat:
    a00 = h0 % 4294967296
    a01 = h1 % 4294967296
    a02 = h2 % 4294967296
    a03 = h3 % 4294967296
    a04 = h4 % 4294967296
    a05 = h5 % 4294967296
    b00 = e0 % 4294967296
    b01 = e1 % 4294967296
    b02 = e2 % 4294967296
    d00 = (19327352832 + a00 + a02 - 2 * a01) % 4294967296
    d01 = (19327352832 + a01 + a03 - 2 * a02) % 4294967296
    d02 = (19327352832 + a02 + a04 - 2 * a03) % 4294967296
    d03 = (19327352832 + a03 + a05 - 2 * a04) % 4294967296
    a10 = h0 // 4294967296
    a11 = h1 // 4294967296
    a12 = h2 // 4294967296
    a13 = h3 // 4294967296
    a14 = h4 // 4294967296
    a15 = h5 // 4294967296
    b10 = e0 // 4294967296
    b11 = e1 // 4294967296
    b12 = e2 // 4294967296
    d10 = (19327352832 + a10 + a12 - 2 * a11) % 4294967296
    d11 = (19327352832 + a11 + a13 - 2 * a12) % 4294967296
    d12 = (19327352832 + a12 + a14 - 2 * a13) % 4294967296
    d13 = (19327352832 + a13 + a15 - 2 * a14) % 4294967296
    return uedge(k) if (k + 8) % 3670016 < 16 or 1795872020 < k else (a02 + ((72339062572711936 + 27224 * d00 + 19143 * d03 - (114610 * d01 + 62826 * d02) if k % 2 == 0 else 72339062572711936 + 19143 * d00 + 27224 * d03 - (62826 * d01 + 114610 * d02)) + (4294967296 + a03 - a02) * (262144 + k % 2 * 524288) + 1310720 * b01 - 131072 * (b00 + b02)) // 1048576) % 4294967296 + 4294967296 * ((a12 + ((72339062572711936 + 27224 * d10 + 19143 * d13 - (114610 * d11 + 62826 * d12) if k % 2 == 0 else 72339062572711936 + 19143 * d10 + 27224 * d13 - (62826 * d11 + 114610 * d12)) + (4294967296 + a13 - a12) * (262144 + k % 2 * 524288) + 1310720 * b11 - 131072 * (b10 + b12)) // 1048576) % 4294967296)
# Their higher bits, by linear interpolation.
@table(7015128)
def highNode(e: Nat) -> Nat:
    return (anchor(e) + (ulane(uwhole(e // 2 * 1024), e % 2) + 6442450944 - anchor(e) % 16777216 * 256) % 4294967296 // 256 + 17169645568 - (anchor(e + 2) + 17592186044416 - anchor(e)) // 1024) // 262144
@table(7015126)
def highPiece(e: Nat) -> Nat:
    return highNode(e) * 8388608 + (highNode(e + 2) + 4194304 - highNode(e))
def uhigh(c: Nat, k: Nat) -> Nat:
    w = highPiece(k // 512 * 2 + c % 2)
    return w // 8388608 + w % 8388608 * (k % 512) // 512 - k % 512 * 8192
def ulow(c: Nat, h: Nat, f: Nat) -> Nat:
    return ((f % 4294967296 if c == 0 else f // 4294967296) + h % 16 * 1006632960) % 1073741824
def ulevel(c: Nat, k: Nat, f: Nat) -> Nat:
    n = max(wid0(), wid1()) * 17179869184 // min(uplace(1795873052 - k) - uplace(1795872028 - k), 17179869184)
    e = min(max((k + n // 2 + 256) // 512, 1), 3507563) * 2 + c
    sag = (67108864 + 2 * anchor(e) - anchor(e - 2) - anchor(e + 2)) * n * n // 13000
    return uhigh(c, k) + (ulow(c, uhigh(c, k), f) + sag + 2147483648 + 33554432 - 67108864 * n * n // 13000) // 67108864 - 67108864 - 32 - XM() // 134217728
def utrend(c: Nat, b: Nat, n: Nat, f0: Nat, f1: Nat) -> Nat:
    h0 = uhigh(c, b % 1795872028)
    h1 = uhigh(c, (b + n) % 1795872028)
    return ((h1 + 16384 * n - h0) * 67108864 + ulow(c, h1, f1) - ulow(c, h0, f0)) // n
# The two constants that centre the residuals, from a sample of points.
def ucoefficient(c: Nat, k: Nat) -> Real:
    return real(uhigh(c, k % 1795872028)) * 67108864 + ulow(c, uhigh(c, k % 1795872028), uedge(k % 1795872028))
def uspline(c: Nat, x: Real) -> Real:
    y = x * 1795872028 / (2 * pi) + 3591744056
    k = ugrow(y, 4294967296, 1)
    middle = ucoefficient(c, k + 1)
    return middle + (ucoefficient(c, k) - middle) * (k + 1 - y) ** 2 / 2 + (ucoefficient(c, k + 2) - middle) * (y - k) ** 2 / 2
def uconstant(c: Nat, x: Real) -> Real:
    return pB * (lg(mB, mB * sin(x + fB)) if c == 0 else ang(mB * sin(x + fB), mB * cos(x + fB))) + unit * (pA * uspline(c, x + 2 * fA) + pB * uspline(c, gmap(mB, fB, x)) - uspline(c, x))
shift0 = sum(uconstant(0, (i + 0.5) / 8000) for i in range(50265)) / 50265
shift1 = sum(uconstant(1, (i + 0.5) / 8000) for i in range(50265)) / 50265

# ---- From here on, the proof follows every step.
sig = 2 * pi / LL()
eps = 2 * fA / sig + LL() - sh()
kappa = kappa0 + 8008 * edge0 * (omg * mm() * abs(eps))
edge = 1.001 * edge0
assert 0 < wave and 0 < scale and 0 < pA and 0 < pB and ea(0) != 0 and ea(stren) != 0 and abs(mA) < 1 and abs(mB) < 1
assert 0 < unit and 0 < kappa0 and kappa + 2 * edge < 1 and 0 < omg and 0 < mu and 0 < big and 0 < tick and 1 / 8 + 1 / (omg * omg) <= beta() / 12
assert 0 < LH() and 0 < mm() and 0 < NG() and OE() <= 4194304 and XM() <= 1073741824 and pB * 10000 <= pa() + 1 and 0 < edge0 and 2 * edge < pA and abs(eps) < 1 and ep() + em() <= 1073741824

# ---- The spectral gap, by a Schur test with the weight wf.  It leaves the part 2 edge of the rotation's probability unused.
def wc(k: Nat) -> Real: ...
def wf(x: Real) -> Real:
    return sum(wc(k) * cos(k * x) for k in range(NW()))
wlip = sum(abs(wc(k)) * k for k in range(NW()))
dx = pi / NG()
def schur(m: Real, f: Real, x: Real) -> Real:
    lam = (1 - m * m) / max(1 + 2 * (m * sin(x + f)) + m * m - 2 * abs(m) * dx, (1 - abs(m)) ** 2)
    return sqrt(lam) * (wf(gmap(m, f, x)) + wlip * (lam * dx))
def slack(x: Real) -> Real:
    low = wf(x) - wlip * dx
    return min(low, 2 * (1 - 2 * edge - kappa) * low - (pA - 2 * edge) * (schur(mA, fA, x) + schur(mA, fA, -x)) - pB * (schur(mB, fB, x) + schur(mB, fB, -x)))
assert all(0 < slack((2 * j + 1) * dx) for j in range(NG()))

# ---- Taylor models on a block.  dlg and dang are the k-th derivatives of lg and ang.
def za(m: Real, s: Real) -> Real:
    return (s + m * m) / (1 + 2 * s + m * m)
def zb(m: Real, s: Real, c: Real) -> Real:
    return c / (1 + 2 * s + m * m)
def dlg(k: Nat, a: Real, b: Real) -> Real:
    return b if k == 1 else a * (a - 1) - b * b if k == 2 else b * (6 * a * (1 - a) + 2 * b * b - 1) if k == 3 else a * (1 + a * (a * (12 - 6 * a) - 7)) + b * b * (7 + 36 * a * (a - 1) - 6 * b * b)
def dang(k: Nat, a: Real, b: Real) -> Real:
    return -a if k == 1 else b * (2 * a - 1) if k == 2 else (1 - 2 * a) * (a * (1 - a) + 3 * b * b) if k == 3 else b * (1 - 2 * a) * (1 - 12 * (a * (1 - a) + b * b))
def fifth(m: Real) -> Real:
    r = abs(m) / (1 - abs(m))
    return r + 15 * r ** 2 + 50 * r ** 3 + 60 * r ** 4 + 24 * r ** 5
k5 = fifth(mB)
epsW = real(XM()) * (4 * WL()) * (mm() * k5 * (sig * (4 * WL())) ** 4 / 12)
def mulErr(p: Real, a: Nat, b: Nat) -> Real:
    return 562949953421312 * abs(p - (a + b / 34359738368) / 10000) + (b / 32768 + 1) / 10000
weight = mm() * omg / 4
flat = pi / (LL() * unit)
lift = 1073742848 - pB * 4202496
errY = (mulErr(pA, qa(), qb()) + 1.0001) / 65536 + abs((real(ep()) - em()) / 687194767360000 - pA * eps) * 4194304 + abs(eps) * 16384
errN = abs(eps) * 32768 + (2 * pB + mulErr(pB, pa(), pb()) + 6) / 65536
errC = abs(eps) * 16384 + pB * 0.0002 + (mulErr(pB, pa(), pb()) + 524290 + abs(pB * 140737488355328 + 70368744177664 / (mm() * mm()) - 2199023255552 - cs())) / 2147483648

def posBound(n: Real, e: Real, p0: Nat, p1: Nat, p2: Nat, p3: Nat, a0: Real, a1: Real, a2: Real, a3: Real, a4: Real) -> Real:
    return abs(a0 - p0 / 9007199254740992) + abs(a1 - a3 / 2 - p1 * n / 9007199254740992) + abs(a2 + 3 * a3 / 2 - (real(p2) - p3) * n * n / 9007199254740992) + abs(a3) / 8 + abs(a4) + e
def oscBound(n: Real, a2: Real, a3: Real, a4: Real, e: Real) -> Real:
    return ((2 * abs(a2) + 6 * abs(a3) + 12 * abs(a4)) / n + 10 * e) / n

# The integral up to y, which lies in cell k, of a spline times a cubic.  n0 to n3 are the moments of its coefficients below k.
def prim(w0: Real, w1: Real, w2: Real, w3: Real, y: Real, k: Real, c0: Real, c1: Real, c2: Real, n0: Real, n1: Real, n2: Real, n3: Real) -> Real:
    f = y - k
    a = (c0 + c1) / 2
    e = f * (c1 - c0)
    d = f * f * (c0 + c2 - 2 * c1)
    return (w0 + (w2 - w1 - w3) / 2) * n0 + (w1 - w2 + 1.5 * w3) * n1 + (w2 - 1.5 * w3) * n2 + w3 * n3 + (w0 + k * (w1 + k * (w2 + k * w3))) * ((5 * c0 + c1) / 6 + f * (a + e / 2 + d / 6)) + (w1 + k * (2 * w2 + 3 * k * w3)) * (f * f * (a / 2 + e / 3 + d / 8) - (13 * c0 + c1) / 24) + (w2 + 3 * k * w3) * ((29 * c0 + c1) / 60 + f * f * f * (a / 3 + e / 4 + d / 10)) + w3 * (f * f * f * f * (a / 4 + e / 5 + d / 12) - (61 * c0 + c1) / 120)

# A function returns one number, so a value and its error share one.  -1 marks a failed check.
def pack(v: Real, e: Real) -> Real:
    k = uceil(e / tick)
    return v + big * (8 * k + 1) if abs(v) < big and e <= tick * k else -1


# ---- A Kalman filter along the orbit, with gains ka / 256 and weights ku, dominates the inverse of kappa0 - edge0 (second difference).
def ka(i: Nat) -> Nat:
    return 256 if i == 0 else 132 if i == 1 else 94 if i == 2 else 77 if i == 3 else 68 if i == 4 else 63 if i == 5 else 60 if i == 6 else 58 if i == 7 else 57 if i == 8 else 56 if i == 9 else 55 if i == 10 else 54 if i == 11 else 53 if i == 12 else 52 if i == 13 else 51 if i == 14 else 51 if i == 15 else 51 if i == 16 else 51 if i == 17 else 51 if i == 18 else 51 if i == 19 else 51 if i == 20 else 51 if i == 21 else 51 if i == 22 else 51 if i == 23 else 51 if i == 24 else 51 if i == 25 else 51 if i == 26 else 51 if i == 27 else 51 if i == 28 else 51 if i == 29 else 51 if i == 30 else 51
def ku(i: Nat) -> Nat:
    return 6 if i == 0 else 18 if i == 1 else 35 if i == 2 else 50 if i == 3 else 63 if i == 4 else 72 if i == 5 else 79 if i == 6 else 83 if i == 7 else 87 if i == 8 else 90 if i == 9 else 94 if i == 10 else 98 if i == 11 else 102 if i == 12 else 107 if i == 13 else 109 if i == 14 else 109 if i == 15 else 109 if i == 16 else 109 if i == 17 else 109 if i == 18 else 109 if i == 19 else 109 if i == 20 else 109 if i == 21 else 109 if i == 22 else 109 if i == 23 else 109 if i == 24 else 109 if i == 25 else 109 if i == 26 else 109 if i == 27 else 109 if i == 28 else 109 if i == 29 else 109 if i == 30 else 510
def ks(i: Nat) -> Real:
    return 256 / ka(i)
def kg(i: Nat) -> Real:
    return (ks(i + 1) - 1) / ks(i)
def kh(i: Nat) -> Real:
    return kappa0 if i == 0 else kappa0 + edge0 * (1 - kg(i - 1))
assert ka(0) == 256 and all(32 <= ka(i) and ka(i) <= 256 for i in range(32)) and all(0 < kg(i) and ks(i) ** 2 * kg(i) / edge0 <= ku(i) and edge0 * (1 / kg(i) - 1) <= kh(i) for i in range(31)) and 0 < kh(31) and ks(31) ** 2 / kh(31) <= ku(31)
noise = sum(ku(i) for i in range(32)) * (251 * (1 + beta() / 3) * (EN + 1 / 2048 + (ED + 1 / 512)) ** 2)
def form28(r27: Nat, s27: Nat, c27: Nat, q27: Nat, t27: Nat, x28: Nat, y28: Nat, x29: Nat, y29: Nat, x30: Nat, y30: Nat, x31: Nat, y31: Nat) -> Nat:
    r28 = (51 * (x28 % 33554432) + (256 - 51) * r27) // 256 + 0
    s28 = (51 * (y28 % 33554432) + (256 - 51) * s27) // 256 + 0
    c28 = (51 * (x28 // 33554432 % 8388608) + (256 - 51) * c27) // 256 + 0
    q28 = (51 * (x28 // 281474976710656 * 64) + (256 - 51) * q27) // 256 + 1
    a28 = 3 * (r28 + s28) + 4 * (8388608 - c28)
    u28 = a28 + 117440512 - 2 * min(a28, 117440512)
    v28 = s28 + r28 - 2 * min(s28, r28)
    w28 = c28 + 4194304 - 2 * min(c28, 4194304)
    t28 = t27 + 109 * (u28 * u28 + beta() * (3 * (v28 * v28) + 16 * (w28 * w28 + q28 * q28)))
    r29 = (51 * (x29 % 33554432) + (256 - 51) * r28) // 256 + 0
    s29 = (51 * (y29 % 33554432) + (256 - 51) * s28) // 256 + 0
    c29 = (51 * (x29 // 33554432 % 8388608) + (256 - 51) * c28) // 256 + 0
    q29 = (51 * (x29 // 281474976710656 * 64) + (256 - 51) * q28) // 256 + 1
    a29 = 3 * (r29 + s29) + 4 * (8388608 - c29)
    u29 = a29 + 117440512 - 2 * min(a29, 117440512)
    v29 = s29 + r29 - 2 * min(s29, r29)
    w29 = c29 + 4194304 - 2 * min(c29, 4194304)
    t29 = t28 + 109 * (u29 * u29 + beta() * (3 * (v29 * v29) + 16 * (w29 * w29 + q29 * q29)))
    r30 = (51 * (x30 % 33554432) + (256 - 51) * r29) // 256 + 0
    s30 = (51 * (y30 % 33554432) + (256 - 51) * s29) // 256 + 0
    c30 = (51 * (x30 // 33554432 % 8388608) + (256 - 51) * c29) // 256 + 0
    q30 = (51 * (x30 // 281474976710656 * 64) + (256 - 51) * q29) // 256 + 1
    a30 = 3 * (r30 + s30) + 4 * (8388608 - c30)
    u30 = a30 + 117440512 - 2 * min(a30, 117440512)
    v30 = s30 + r30 - 2 * min(s30, r30)
    w30 = c30 + 4194304 - 2 * min(c30, 4194304)
    t30 = t29 + 109 * (u30 * u30 + beta() * (3 * (v30 * v30) + 16 * (w30 * w30 + q30 * q30)))
    r31 = (51 * (x31 % 33554432) + (256 - 51) * r30) // 256 + 0
    s31 = (51 * (y31 % 33554432) + (256 - 51) * s30) // 256 + 0
    c31 = (51 * (x31 // 33554432 % 8388608) + (256 - 51) * c30) // 256 + 0
    q31 = (51 * (x31 // 281474976710656 * 64) + (256 - 51) * q30) // 256 + 1
    a31 = 3 * (r31 + s31) + 4 * (8388608 - c31)
    u31 = a31 + 117440512 - 2 * min(a31, 117440512)
    v31 = s31 + r31 - 2 * min(s31, r31)
    w31 = c31 + 4194304 - 2 * min(c31, 4194304)
    t31 = t30 + 510 * (u31 * u31 + beta() * (3 * (v31 * v31) + 16 * (w31 * w31 + q31 * q31)))
    return t31
# Left out here: 228 repetitive lines, which define form24, form20, form16, form12, form8, form4.

def form(x0: Nat, y0: Nat, x1: Nat, y1: Nat, x2: Nat, y2: Nat, x3: Nat, y3: Nat, x4: Nat, y4: Nat, x5: Nat, y5: Nat, x6: Nat, y6: Nat, x7: Nat, y7: Nat, x8: Nat, y8: Nat, x9: Nat, y9: Nat, x10: Nat, y10: Nat, x11: Nat, y11: Nat, x12: Nat, y12: Nat, x13: Nat, y13: Nat, x14: Nat, y14: Nat, x15: Nat, y15: Nat, x16: Nat, y16: Nat, x17: Nat, y17: Nat, x18: Nat, y18: Nat, x19: Nat, y19: Nat, x20: Nat, y20: Nat, x21: Nat, y21: Nat, x22: Nat, y22: Nat, x23: Nat, y23: Nat, x24: Nat, y24: Nat, x25: Nat, y25: Nat, x26: Nat, y26: Nat, x27: Nat, y27: Nat, x28: Nat, y28: Nat, x29: Nat, y29: Nat, x30: Nat, y30: Nat, x31: Nat, y31: Nat) -> Nat:
    r0 = x0 % 33554432
    s0 = y0 % 33554432
    c0 = x0 // 33554432 % 8388608
    q0 = x0 // 281474976710656 * 64
    a0 = 3 * (r0 + s0) + 4 * (8388608 - c0)
    u0 = a0 + 117440512 - 2 * min(a0, 117440512)
    v0 = s0 + r0 - 2 * min(s0, r0)
    w0 = c0 + 4194304 - 2 * min(c0, 4194304)
    t0 = 0 + 6 * (u0 * u0 + beta() * (3 * (v0 * v0) + 16 * (w0 * w0 + q0 * q0)))
    r1 = (132 * (x1 % 33554432) + (256 - 132) * r0) // 256 + 0
    s1 = (132 * (y1 % 33554432) + (256 - 132) * s0) // 256 + 0
    c1 = (132 * (x1 // 33554432 % 8388608) + (256 - 132) * c0) // 256 + 0
    q1 = (132 * (x1 // 281474976710656 * 64) + (256 - 132) * q0) // 256 + 1
    a1 = 3 * (r1 + s1) + 4 * (8388608 - c1)
    u1 = a1 + 117440512 - 2 * min(a1, 117440512)
    v1 = s1 + r1 - 2 * min(s1, r1)
    w1 = c1 + 4194304 - 2 * min(c1, 4194304)
    t1 = t0 + 18 * (u1 * u1 + beta() * (3 * (v1 * v1) + 16 * (w1 * w1 + q1 * q1)))
    r2 = (94 * (x2 % 33554432) + (256 - 94) * r1) // 256 + 0
    s2 = (94 * (y2 % 33554432) + (256 - 94) * s1) // 256 + 0
    c2 = (94 * (x2 // 33554432 % 8388608) + (256 - 94) * c1) // 256 + 0
    q2 = (94 * (x2 // 281474976710656 * 64) + (256 - 94) * q1) // 256 + 1
    a2 = 3 * (r2 + s2) + 4 * (8388608 - c2)
    u2 = a2 + 117440512 - 2 * min(a2, 117440512)
    v2 = s2 + r2 - 2 * min(s2, r2)
    w2 = c2 + 4194304 - 2 * min(c2, 4194304)
    t2 = t1 + 35 * (u2 * u2 + beta() * (3 * (v2 * v2) + 16 * (w2 * w2 + q2 * q2)))
    r3 = (77 * (x3 % 33554432) + (256 - 77) * r2) // 256 + 0
    s3 = (77 * (y3 % 33554432) + (256 - 77) * s2) // 256 + 0
    c3 = (77 * (x3 // 33554432 % 8388608) + (256 - 77) * c2) // 256 + 0
    q3 = (77 * (x3 // 281474976710656 * 64) + (256 - 77) * q2) // 256 + 1
    a3 = 3 * (r3 + s3) + 4 * (8388608 - c3)
    u3 = a3 + 117440512 - 2 * min(a3, 117440512)
    v3 = s3 + r3 - 2 * min(s3, r3)
    w3 = c3 + 4194304 - 2 * min(c3, 4194304)
    t3 = t2 + 50 * (u3 * u3 + beta() * (3 * (v3 * v3) + 16 * (w3 * w3 + q3 * q3)))
    return form4(r3, s3, c3, q3, t3, x4, y4, x5, y5, x6, y6, x7, y7, x8, y8, x9, y9, x10, y10, x11, y11, x12, y12, x13, y13, x14, y14, x15, y15, x16, y16, x17, y17, x18, y18, x19, y19, x20, y20, x21, y21, x22, y22, x23, y23, x24, y24, x25, y25, x26, y26, x27, y27, x28, y28, x29, y29, x30, y30, x31, y31)

def tame(c0: Nat, c1: Nat, c2: Nat, c3: Nat, c4: Nat, c5: Nat) -> Nat:
    return 1 if (0 < c0 and c0 <= XM()) and (0 < c1 and c1 <= XM()) and (0 < c2 and c2 <= XM()) and (0 < c3 and c3 <= XM()) and (0 < c4 and c4 <= XM()) and (0 < c5 and c5 <= XM()) and (c1 <= OE() + c0 and c0 <= OE() + c1) and (c2 <= OE() + c1 and c1 <= OE() + c2) and (c3 <= OE() + c2 and c2 <= OE() + c3) and (c4 <= OE() + c3 and c3 <= OE() + c4) and (c5 <= OE() + c4 and c4 <= OE() + c5) and (c0 + c2 <= 16384 + 2 * c1 and 2 * c1 <= 16384 + (c0 + c2)) and (c1 + c3 <= 16384 + 2 * c2 and 2 * c2 <= 16384 + (c1 + c3)) and (c2 + c4 <= 16384 + 2 * c3 and 2 * c3 <= 16384 + (c2 + c4)) and (c3 + c5 <= 16384 + 2 * c4 and 2 * c4 <= 16384 + (c3 + c5)) else 0

# The blocks of nc cells that start at s + i sh, and their mirror images.  If one is 0, the first block counts 32 times instead.
def group(nc: Nat, s: Nat, one: Nat) -> Real:
    nn = nc * mm()
    rn = real(nn)
    lI = (nc + 9) // 4
    @table(6)
    def pw(k: Nat) -> Real:
        return (sig * nc) ** k / factorial(k)
    epsT = k5 * pw(5)
    epsG = 2 / sig * epsT
    def start(r: Nat) -> Nat:
        return (s + r * sh() if r < 33 else LL() - (s + 31 * sh() + nc) % LL() + (r - 33) * sh()) % LL()
    @table(66)
    def infI(r: Nat) -> Nat:
        return 1024 * (start(r) + LL() - 1) + lI
    @table(66 * SI())
    def HI(e: Nat) -> Nat:
        z = infI(e // SI())
        return uhalf((z // 1024 // 2 + e % SI()) % LH()) if e % SI() < 2 * (z % 1024) + 7 else 0
    @table(66 * (2 * SI()))
    def EI(e: Nat) -> Nat:
        z = infI(e // (2 * SI()))
        return ufull((z // 1024 + e % (2 * SI())) % LL()) if e % (2 * SI()) < 4 * (z % 1024) + 4 else 0
    def fineI(r: Nat, b: Nat, i: Nat) -> Nat:
        oh = r * SI()
        oe = r * (2 * SI())
        ih = (b % 2 + i) // 2
        return umix((b + i) % LL(), HI(oh + (ih + 0)), HI(oh + (ih + 1)), HI(oh + (ih + 2)), HI(oh + (ih + 3)), HI(oh + (ih + 4)), HI(oh + (ih + 5)), EI(oe + (i + 0)), EI(oe + (i + 1)), EI(oe + (i + 2)))
    @table(132)
    def levelI(e: Nat) -> Nat:
        b = infI(e // 2) // 1024
        return ulevel(e % 2, b % LL(), fineI(e // 2, b, 0))
    @table(132)
    def trendI(e: Nat) -> Nat:
        b = infI(e // 2) // 1024
        n = 4 * (infI(e // 2) % 1024)
        return utrend(e % 2, b, n, fineI(e // 2, b, 0), fineI(e // 2, b, n))
    @table(66 * (2 * SI()))
    def WI(e: Nat) -> Nat:
        r = e // (2 * SI())
        z = infI(r)
        def both(i: Nat) -> Nat:
            f = fineI(r, z // 1024, i)
            k = (z // 1024 + i) % LL()
            h0 = uhigh(0, k)
            h1 = uhigh(1, k)
            return min((h0 - levelI(2 * r + 0)) * 67108864 + ulow(0, h0, f) % 4294967296 + 1099511627776 * i - (4503599627370496 + trendI(2 * r + 0) * i), 4294967295) + 4294967296 * min((h1 - levelI(2 * r + 1)) * 67108864 + ulow(1, h1, f) % 4294967296 + 1099511627776 * i - (4503599627370496 + trendI(2 * r + 1) * i), 4294967295)
        return both(e % (2 * SI())) if e % (2 * SI()) < 4 * (z % 1024) + 2 else 0
    def rowI(r: Nat) -> Nat:
        o = r * (2 * SI())
        def ok(k: Nat) -> Nat:
            z0 = WI(o + (k + 0))
            c00 = z0 % 4294967296
            c10 = z0 // 4294967296
            z1 = WI(o + (k + 1))
            c01 = z1 % 4294967296
            c11 = z1 // 4294967296
            z2 = WI(o + (k + 2))
            c02 = z2 % 4294967296
            c12 = z2 // 4294967296
            z3 = WI(o + (k + 3))
            c03 = z3 % 4294967296
            c13 = z3 // 4294967296
            z4 = WI(o + (k + 4))
            c04 = z4 % 4294967296
            c14 = z4 // 4294967296
            z5 = WI(o + (k + 5))
            c05 = z5 % 4294967296
            c15 = z5 // 4294967296
            return 1 if tame(c00, c01, c02, c03, c04, c05) == 1 and tame(c10, c11, c12, c13, c14, c15) == 1 else 0
        return 1 if 2 * (infI(r) % 1024) + 7 <= SI() and all(ok(4 * i) == 1 for i in range(infI(r) % 1024)) else 0
    def half(first: Nat, mirror: Nat, pick: Nat) -> Real:
        @table(32)
        def infB(r: Nat) -> Nat:
            return uinfo(start(first + r), nc)
        @table(32 * SB())
        def HB(e: Nat) -> Nat:
            z = infB(e // SB())
            return uhalf((z // 1024 // 2 + e % SB()) % LH()) if e % SB() < 2 * (z % 1024) + 7 else 0
        @table(32 * (2 * SB()))
        def EB(e: Nat) -> Nat:
            z = infB(e // (2 * SB()))
            return ufull((z // 1024 + e % (2 * SB())) % LL()) if e % (2 * SB()) < 4 * (z % 1024) + 4 else 0
        def fineB(r: Nat, b: Nat, i: Nat) -> Nat:
            oh = r * SB()
            oe = r * (2 * SB())
            ih = (b % 2 + i) // 2
            return umix((b + i) % LL(), HB(oh + (ih + 0)), HB(oh + (ih + 1)), HB(oh + (ih + 2)), HB(oh + (ih + 3)), HB(oh + (ih + 4)), HB(oh + (ih + 5)), EB(oe + (i + 0)), EB(oe + (i + 1)), EB(oe + (i + 2)))
        @table(64)
        def levelB(e: Nat) -> Nat:
            b = infB(e // 2) // 1024
            return ulevel(e % 2, b % LL(), fineB(e // 2, b, 0))
        @table(64)
        def trendB(e: Nat) -> Nat:
            b = infB(e // 2) // 1024
            n = 4 * (infB(e // 2) % 1024)
            return utrend(e % 2, b, n, fineB(e // 2, b, 0), fineB(e // 2, b, n))
        @table(32 * (2 * SB()))
        def WB(e: Nat) -> Nat:
            r = e // (2 * SB())
            z = infB(r)
            def both(i: Nat) -> Nat:
                f = fineB(r, z // 1024, i)
                k = (z // 1024 + i) % LL()
                h0 = uhigh(0, k)
                h1 = uhigh(1, k)
                return min((h0 - levelB(2 * r + 0)) * 67108864 + ulow(0, h0, f) % 4294967296 + 1099511627776 * i - (4503599627370496 + trendB(2 * r + 0) * i), 4294967295) + 4294967296 * min((h1 - levelB(2 * r + 1)) * 67108864 + ulow(1, h1, f) % 4294967296 + 1099511627776 * i - (4503599627370496 + trendB(2 * r + 1) * i), 4294967295)
            return both(e % (2 * SB())) if e % (2 * SB()) < 4 * (z % 1024) + 2 else 0
        def rowB(r: Nat) -> Nat:
            o = r * (2 * SB())
            def ok(k: Nat) -> Nat:
                z0 = WB(o + (k + 0))
                c00 = z0 % 4294967296
                c10 = z0 // 4294967296
                z1 = WB(o + (k + 1))
                c01 = z1 % 4294967296
                c11 = z1 // 4294967296
                z2 = WB(o + (k + 2))
                c02 = z2 % 4294967296
                c12 = z2 // 4294967296
                z3 = WB(o + (k + 3))
                c03 = z3 % 4294967296
                c13 = z3 // 4294967296
                z4 = WB(o + (k + 4))
                c04 = z4 % 4294967296
                c14 = z4 // 4294967296
                z5 = WB(o + (k + 5))
                c05 = z5 % 4294967296
                c15 = z5 // 4294967296
                return 1 if tame(c00, c01, c02, c03, c04, c05) == 1 and tame(c10, c11, c12, c13, c14, c15) == 1 else 0
            return 1 if 2 * (infB(r) % 1024) + 7 <= SB() and all(ok(4 * i) == 1 for i in range(infB(r) % 1024)) else 0
        @table(32)
        def sn(r: Nat) -> Real:
            return mB * sin(sig * start(first + r) + fB)
        @table(32)
        def cn(r: Nat) -> Real:
            return mB * cos(sig * start(first + r) + fB)
        @table(32)
        def zaB(r: Nat) -> Real:
            return za(mB, sn(r))
        @table(32)
        def zbB(r: Nat) -> Real:
            return zb(mB, sn(r), cn(r))
        @table(32, 5)
        def an(r: Nat, k: Nat) -> Real:
            return ang(sn(r), cn(r)) if k == 0 else dang(k, zaB(r), zbB(r)) * pw(k)
        @table(32, 5)
        def g(r: Nat, k: Nat) -> Real:
            return 2 / sig * an(r, k) + ((sig * start(first + r) + 2 * fB) / sig + 2 * LL() - infB(r) // 1024 if k == 0 else nc if k == 1 else 0)
        @table(32)
        def pos0(r: Nat) -> Nat:
            return upos0(start(first + r), nn, g(r, 0), g(r, 2), g(r, 3))
        @table(32)
        def pos1(r: Nat) -> Nat:
            return upos1(start(first + r), nn, g(r, 1), g(r, 3))
        @table(32)
        def dl(r: Nat) -> Real:
            return posBound(rn, epsG, 9007199254740992 + pos0(r) // 1073741824 * 524288, pos1(r), pos0(r) % 1073741824, 536870912, g(r, 0), g(r, 1), g(r, 2), g(r, 3), g(r, 4))
        @table(32)
        def om(r: Nat) -> Real:
            return oscBound(rn, g(r, 2), g(r, 3), g(r, 4), epsG)
        def top(r: Nat) -> Nat:
            return (9007199254740992 + pos0(r) // 1073741824 * 524288 + nn * (pos1(r) + pos0(r) % 1073741824 * nn - 536870912 * nn)) // 9007199254740992
        @table(32)
        def yB(r: Nat) -> Real:
            return gmap(mB, fB, sig * start(first + r) + sig * nc) / sig + 2 * LL() - infB(r) // 1024
        @table(32)
        def jB(r: Nat) -> Nat:
            return ufloor(g(r, 0), 1)
        @table(32)
        def kB(r: Nat) -> Nat:
            return ufloor(yB(r), top(r))
        def comp0(idle: Nat) -> Real:
            def oI(r: Nat) -> Real:
                return real(levelI(2 * r + 0)) * 67108864 + 4503599627370496
            def tI(r: Nat) -> Real:
                return real(trendI(2 * r + 0)) - 1099511627776
            def tB(r: Nat) -> Real:
                return real(trendB(2 * r + 0)) - 1099511627776
            # The Taylor coefficients of the residual's smooth part, and the same cubic as a spline's coefficients.
            @table(32, 5)
            def sm(r: Nat, k: Nat) -> Real:
                return pB * ((lg(mB, sn(r)) if k == 0 else dlg(k, zaB(r), zbB(r)) * pw(k)) / unit + tB(r) * g(r, k)) + (pA * (oI(first + (r + 1)) + tI(first + (r + 1)) * (1.5 + eps)) + pB * (real(levelB(2 * r + 0)) * 67108864 + 4503599627370496 + tB(r) / 2) - (oI(first + r) + 1.5 * tI(first + r)) - shift0 / unit if k == 0 else (pA * tI(first + (r + 1)) - tI(first + r)) * nc if k == 1 else 0)
            @table(32, 4)
            def per(r: Nat, k: Nat) -> Real:
                return sm(r, k) / nc ** k
            @table(32, 4)
            def want(r: Nat, k: Nat) -> Real:
                return (per(r, 0) - 1.5 * per(r, 1) + 2 * per(r, 2) - 2.25 * per(r, 3) + lift) * 655360000 - 1099511627776 if k == 0 else (per(r, 1) - 3 * per(r, 2) + 6 * per(r, 3)) * 655360000 + 2251799813685248 if k == 1 else (per(r, 2) - 4.5 * per(r, 3)) * 2684354560000 + 9007199254740992 if k == 2 else per(r, 3) * 5497558138880000 + 70368744177664
            @table(32)
            def a0(r: Nat) -> Nat:
                return usmooth(0, want(r, 0))
            @table(32)
            def a1(r: Nat) -> Nat:
                return usmooth(1, want(r, 1))
            @table(32)
            def a2(r: Nat) -> Nat:
                return usmooth(2, want(r, 2))
            @table(32)
            def a3(r: Nat) -> Nat:
                return usmooth(3, want(r, 3))
            @table(32)
            def ey(r: Nat) -> Real:
                return (abs(want(r, 0) - a0(r)) + (nc + 3) * (abs(want(r, 1) - a1(r)) + 1 + (nc + 3) * (abs(want(r, 2) - a2(r)) + 1 + (nc + 3) * abs(want(r, 3) - a3(r)) / 2048) / 4096)) / 655360000 + errY
            @table(32)
            def en(r: Nat) -> Real:
                return ey(r) + abs(sm(r, 4)) + pB * (epsT / unit + abs(tB(r)) * epsG) + abs(per(r, 3)) + pB * (OE() * dl(r)) + errN
            @table(32)
            def ed(r: Nat) -> Real:
                return oscBound(rn, 0, sm(r, 3), sm(r, 4), pB * (epsT / unit + abs(tB(r)) * epsG)) + (2 * ey(r) + 3 * abs(per(r, 3)) * nc) / (mm() * mm()) + pB * ((OE() + 98304) * om(r) + 147456 * dl(r)) + errC
            # The spline that is the whole residual, except for the impurity's term.
            @table(32 * (2 * SI()))
            def Y(e: Nat) -> Nat:
                r = e // (2 * SI())
                def entry(k: Nat) -> Nat:
                    o = (first + (r + 1)) * (2 * SI())
                    c0 = WI(o + k) % 4294967296
                    c1 = WI(o + (k + 1)) % 4294967296
                    return (a0(r) + k * (a1(r) + k * (a2(r) + k * a3(r) // 2048) // 4096) + (c0 * 65536 * qa() + c0 * 65536 // 1048576 * qb() // 32768) + (1152921504606846976 + (ep() * c1 + em() * c0) - (ep() * c0 + em() * c1)) // 1048576 - (0 + k * (2251799813685248 + k * (9007199254740992 + k * 70368744177664 // 2048) // 4096) + 655360000 * (WI((first + r) * (2 * SI()) + k) % 4294967296))) // 10000
                return entry(e % (2 * SI())) if e % (2 * SI()) < nc + 4 else 0
            # The residual at node j, and on the next cell its mean curvature and the size of its kink.
            @table(32 * SC())
            def cell(e: Nat) -> Nat:
                r = e // SC()
                def entry(j: Nat) -> Nat:
                    z = pos0(r)
                    p0 = 9007199254740992 + z // 1073741824 * 524288
                    p1 = pos1(r)
                    P = p0 + j * (p1 + z % 1073741824 * j - 536870912 * j)
                    i = P // 9007199254740992
                    o = r * (2 * SB())
                    c0 = WB(o + i) % 4294967296
                    c1 = WB(o + (i + 1)) % 4294967296
                    c2 = WB(o + (i + 2)) % 4294967296
                    c3 = WB(o + (i + 3)) % 4294967296
                    oy = r * (2 * SI())
                    y0 = Y(oy + (j // mm() + 1))
                    y1 = Y(oy + (j // mm() + 2))
                    y2 = Y(oy + (j // mm() + 3))
                    f = j % mm()
                    D = 16384 + (c0 + c2) - 2 * c1
                    J = 16384 + (c1 + c3) - 2 * c2
                    u = P % 9007199254740992 // 8192
                    v = u // 256 * (u // 256) // 33554432
                    N = (c0 + c1) * 32768 + (4620693217682128896 - (u * 4194304 + v * 16384) + u * (4194304 + c1 - c0) + v * D) // 16777216
                    L = (p0 + (j + 1) * (p1 + z % 1073741824 * (j + 1) - 536870912 * (j + 1))) // 8388608 - P // 8388608
                    S = P // 8388608 % 1073741824 + L - 1073741824
                    Q = L * L // 1073741824
                    T = S * S // 1073741824
                    W = 3 * T - 2 * (T * S // L)
                    B = 140737488355328 + Q * D + W * J - (Q * 16384 + W * D)
                    R = ((N * pa() + N // 1048576 * pb() // 32768) // 10000 + (y0 * ((mm() - f) * (mm() - f)) + y1 * (mm() * mm() + 2 * f * (mm() - f)) + y2 * (f * f)) // (2 * (mm() * mm())) - 70368744177664) // 4
                    C = ((B * pa() + B // 1048576 * pb() // 32768) // 10000 + (4294967296 + (y0 + y2) - 2 * y1) * 16384 // (mm() * mm()) - cs()) // 524288
                    K = (J + D - 2 * min(J, D)) * (S * (L - S) // 1073741824 + 1) * (pa() + 1) // 335544320000 + 1
                    return R + 33554432 * (C + 8388608 * K) if 0 < R and R < 33554432 and 0 < C and C < 8388608 and 0 < y0 and 0 < y1 and 0 < y2 and 2 * y1 <= 4294967296 + (y0 + y2) else 0
                return entry(e % SC()) if e % SC() < nn + 1 else 1
            def column(j: Nat) -> Nat:
                o = pick * SC() + j
                d = one * SC()
                return form(cell(o + 0 * d), cell(o + 0 * d + 1), cell(o + 1 * d), cell(o + 1 * d + 1), cell(o + 2 * d), cell(o + 2 * d + 1), cell(o + 3 * d), cell(o + 3 * d + 1), cell(o + 4 * d), cell(o + 4 * d + 1), cell(o + 5 * d), cell(o + 5 * d + 1), cell(o + 6 * d), cell(o + 6 * d + 1), cell(o + 7 * d), cell(o + 7 * d + 1), cell(o + 8 * d), cell(o + 8 * d + 1), cell(o + 9 * d), cell(o + 9 * d + 1), cell(o + 10 * d), cell(o + 10 * d + 1), cell(o + 11 * d), cell(o + 11 * d + 1), cell(o + 12 * d), cell(o + 12 * d + 1), cell(o + 13 * d), cell(o + 13 * d + 1), cell(o + 14 * d), cell(o + 14 * d + 1), cell(o + 15 * d), cell(o + 15 * d + 1), cell(o + 16 * d), cell(o + 16 * d + 1), cell(o + 17 * d), cell(o + 17 * d + 1), cell(o + 18 * d), cell(o + 18 * d + 1), cell(o + 19 * d), cell(o + 19 * d + 1), cell(o + 20 * d), cell(o + 20 * d + 1), cell(o + 21 * d), cell(o + 21 * d + 1), cell(o + 22 * d), cell(o + 22 * d + 1), cell(o + 23 * d), cell(o + 23 * d + 1), cell(o + 24 * d), cell(o + 24 * d + 1), cell(o + 25 * d), cell(o + 25 * d + 1), cell(o + 26 * d), cell(o + 26 * d + 1), cell(o + 27 * d), cell(o + 27 * d + 1), cell(o + 28 * d), cell(o + 28 * d + 1), cell(o + 29 * d), cell(o + 29 * d + 1), cell(o + 30 * d), cell(o + 30 * d + 1), cell(o + 31 * d), cell(o + 31 * d + 1)) // 1048576 + 1
            nrm = 1.004 * sum(column(j) for j in range(nn)) / 9216 + rn * noise
            @table(32)
            def si(r: Nat) -> Real:
                return mB * sin(fB - sig * (infB(r) // 1024))
            @table(32)
            def ia(r: Nat) -> Real:
                return za(mB, si(r))
            @table(32)
            def ib(r: Nat) -> Real:
                return zb(mB, si(r), mB * cos(fB - sig * (infB(r) // 1024)))
            @table(32)
            def w3(r: Nat) -> Real:
                return -(mm() * (sig * sig * sig * dang(4, ia(r), ib(r)) / 3))
            def primI(o: Nat, k: Nat) -> Real:
                return sum(WI(o + i) % 4294967296 for i in range(k)) + (5 * (WI(o + k) % 4294967296) + WI(o + (k + 1)) % 4294967296) / 6
            def knot(o: Nat, k: Nat) -> Real:
                return (WI(o + k) % 4294967296 + WI(o + (k + 1)) % 4294967296) / 2
            @table(33)
            def area(r: Nat) -> Real:
                return primI((first + r) * (2 * SI()), nc + 1) - primI((first + r) * (2 * SI()), 1)
            # The integral of the residual against the trial density, and a bound on its error.
            def val(r: Nat) -> Real:
                o = r * (2 * SB())
                oc = r * SC()
                ov = (mirror - r) * (2 * SI())
                def product(j: Nat) -> Nat:
                    z = cell(oc + j)
                    r0 = z % 33554432
                    r1 = cell(oc + (j + 1)) % 33554432
                    av = 3 * (r0 + r1) + 4 * (8388608 - z // 33554432 % 8388608)
                    k = (nn - 1 - j) // mm()
                    f = 2 * ((nn - 1 - j) % mm()) + 1
                    c0 = WI(ov + (k + 1)) // 4294967296
                    c1 = WI(ov + (k + 2)) // 4294967296
                    c2 = WI(ov + (k + 3)) // 4294967296
                    w = (4194304 + c1 - c0) * (2 * mm() - f) + (4194304 + c2 - c1) * f
                    d = 16384 + (c0 + c2) - 2 * c1
                    return (2251799813685248 * mm() + av * w + (d * r0 + 16384 * r1) - (av * (8388608 * mm()) + 117440512 * w + (d * r1 + 16384 * r0))) // mm()
                w0 = mm() * (1 + 2 * dang(1, ia(r), ib(r)))
                w1 = -(mm() * (2 * sig * dang(2, ia(r), ib(r))))
                w2 = mm() * (sig * sig * dang(3, ia(r), ib(r)))
                def primB(y: Real, k: Nat) -> Real:
                    return prim(w0, w1, w2, w3(r), y, k, (WB(o + k) % 4294967296), (WB(o + (k + 1)) % 4294967296), (WB(o + (k + 2)) % 4294967296), sum((WB(o + i) % 4294967296) for i in range(k)), sum((WB(o + i) % 4294967296) * i for i in range(k)), sum((WB(o + i) % 4294967296) * i * i for i in range(k)), 1024 * real(sum((WB(o + i) % 4294967296) * (i * i * i // 1024) for i in range(k))))
                oa = (first + (r + 1)) * (2 * SI())
                mean = rn * (sm(r, 0) + sm(r, 1) / 2 + sm(r, 2) / 3 + sm(r, 3) / 4 + sm(r, 4) / 5) + pB * (primB(yB(r), kB(r)) - primB(g(r, 0), jB(r))) + mm() * (pA * (area(r + 1) + eps * (knot(oa, nc + 1) - knot(oa, 1))) - area(r))
                return (flat + (real(trendI(2 * (mirror - r) + 1)) - 1099511627776)) * mean + (sum(product(j) for j in range(nn)) - rn * 1266637395197952) / 196608
            def err(r: Nat) -> Real:
                oc = r * SC()
                ov = (mirror - r) * (2 * SI())
                def slope(k: Nat) -> Nat:
                    c0 = WI(ov + (k + 1)) // 4294967296
                    c1 = WI(ov + (k + 2)) // 4294967296
                    c2 = WI(ov + (k + 3)) // 4294967296
                    return max(c1 + c0 - 2 * min(c1, c0), c2 + c1 - 2 * min(c2, c1))
                def bend(k: Nat) -> Nat:
                    c0 = WI(ov + (k + 1)) // 4294967296
                    c1 = WI(ov + (k + 2)) // 4294967296
                    c2 = WI(ov + (k + 3)) // 4294967296
                    d = c0 + c2 + 2 * c1 - 2 * min(c0 + c2, 2 * c1)
                    return d * d
                def kink(j: Nat) -> Nat:
                    d = cell(oc + j) // 281474976710656
                    return d * d
                return abs(flat + (real(trendI(2 * (mirror - r) + 1)) - 1099511627776)) * (rn * (pB * (epsT / unit + abs(tB(r)) * epsG)) / 6 + pB * (epsW + real(XM()) * (4 * WL()) * 2048 * abs(w3(r))) + pA * (2 * mm() * (OE() * eps ** 2))) + (rn * (1 / 196608 + 16384 / mm() * (en(r) / 6 + ed(r) / 12)) + (en(r) + ed(r) / 3) * (mm() * sum(slope(k) for k in range(nc))) + mu * sum(bend(k) for k in range(nc)) / (24 * mm()) + sum(kink(j) for j in range(nn)) / (1474560 * mu))
            return pack(sum(val(pick + i * one) for i in range(32)), sum(err(pick + i * one) for i in range(32)) + weight * nrm) if all(0 < cell(e) for e in range(32 * SC())) and all(en(r) <= EN and ed(r) <= ED for r in range(32)) else -1
        def comp1(idle: Nat) -> Real:
            def oI(r: Nat) -> Real:
                return real(levelI(2 * r + 1)) * 67108864 + 4503599627370496
            def tI(r: Nat) -> Real:
                return real(trendI(2 * r + 1)) - 1099511627776
            def tB(r: Nat) -> Real:
                return real(trendB(2 * r + 1)) - 1099511627776
            # The Taylor coefficients of the residual's smooth part, and the same cubic as a spline's coefficients.
            @table(32, 5)
            def sm(r: Nat, k: Nat) -> Real:
                return pB * (an(r, k) / unit + tB(r) * g(r, k)) + (pA * (oI(first + (r + 1)) + tI(first + (r + 1)) * (1.5 + eps)) + pB * (real(levelB(2 * r + 1)) * 67108864 + 4503599627370496 + tB(r) / 2) - (oI(first + r) + 1.5 * tI(first + r)) - shift1 / unit if k == 0 else (pA * tI(first + (r + 1)) - tI(first + r)) * nc if k == 1 else 0)
            @table(32, 4)
            def per(r: Nat, k: Nat) -> Real:
                return sm(r, k) / nc ** k
            @table(32, 4)
            def want(r: Nat, k: Nat) -> Real:
                return (per(r, 0) - 1.5 * per(r, 1) + 2 * per(r, 2) - 2.25 * per(r, 3) + lift) * 655360000 - 1099511627776 if k == 0 else (per(r, 1) - 3 * per(r, 2) + 6 * per(r, 3)) * 655360000 + 2251799813685248 if k == 1 else (per(r, 2) - 4.5 * per(r, 3)) * 2684354560000 + 9007199254740992 if k == 2 else per(r, 3) * 5497558138880000 + 70368744177664
            @table(32)
            def a0(r: Nat) -> Nat:
                return usmooth(0, want(r, 0))
            @table(32)
            def a1(r: Nat) -> Nat:
                return usmooth(1, want(r, 1))
            @table(32)
            def a2(r: Nat) -> Nat:
                return usmooth(2, want(r, 2))
            @table(32)
            def a3(r: Nat) -> Nat:
                return usmooth(3, want(r, 3))
            @table(32)
            def ey(r: Nat) -> Real:
                return (abs(want(r, 0) - a0(r)) + (nc + 3) * (abs(want(r, 1) - a1(r)) + 1 + (nc + 3) * (abs(want(r, 2) - a2(r)) + 1 + (nc + 3) * abs(want(r, 3) - a3(r)) / 2048) / 4096)) / 655360000 + errY
            @table(32)
            def en(r: Nat) -> Real:
                return ey(r) + abs(sm(r, 4)) + pB * (epsT / unit + abs(tB(r)) * epsG) + abs(per(r, 3)) + pB * (OE() * dl(r)) + errN
            @table(32)
            def ed(r: Nat) -> Real:
                return oscBound(rn, 0, sm(r, 3), sm(r, 4), pB * (epsT / unit + abs(tB(r)) * epsG)) + (2 * ey(r) + 3 * abs(per(r, 3)) * nc) / (mm() * mm()) + pB * ((OE() + 98304) * om(r) + 147456 * dl(r)) + errC
            # The spline that is the whole residual, except for the impurity's term.
            @table(32 * (2 * SI()))
            def Y(e: Nat) -> Nat:
                r = e // (2 * SI())
                def entry(k: Nat) -> Nat:
                    o = (first + (r + 1)) * (2 * SI())
                    c0 = WI(o + k) // 4294967296
                    c1 = WI(o + (k + 1)) // 4294967296
                    return (a0(r) + k * (a1(r) + k * (a2(r) + k * a3(r) // 2048) // 4096) + (c0 * 65536 * qa() + c0 * 65536 // 1048576 * qb() // 32768) + (1152921504606846976 + (ep() * c1 + em() * c0) - (ep() * c0 + em() * c1)) // 1048576 - (0 + k * (2251799813685248 + k * (9007199254740992 + k * 70368744177664 // 2048) // 4096) + 655360000 * (WI((first + r) * (2 * SI()) + k) // 4294967296))) // 10000
                return entry(e % (2 * SI())) if e % (2 * SI()) < nc + 4 else 0
            # The residual at node j, and on the next cell its mean curvature and the size of its kink.
            @table(32 * SC())
            def cell(e: Nat) -> Nat:
                r = e // SC()
                def entry(j: Nat) -> Nat:
                    z = pos0(r)
                    p0 = 9007199254740992 + z // 1073741824 * 524288
                    p1 = pos1(r)
                    P = p0 + j * (p1 + z % 1073741824 * j - 536870912 * j)
                    i = P // 9007199254740992
                    o = r * (2 * SB())
                    c0 = WB(o + i) // 4294967296
                    c1 = WB(o + (i + 1)) // 4294967296
                    c2 = WB(o + (i + 2)) // 4294967296
                    c3 = WB(o + (i + 3)) // 4294967296
                    oy = r * (2 * SI())
                    y0 = Y(oy + (j // mm() + 1))
                    y1 = Y(oy + (j // mm() + 2))
                    y2 = Y(oy + (j // mm() + 3))
                    f = j % mm()
                    D = 16384 + (c0 + c2) - 2 * c1
                    J = 16384 + (c1 + c3) - 2 * c2
                    u = P % 9007199254740992 // 8192
                    v = u // 256 * (u // 256) // 33554432
                    N = (c0 + c1) * 32768 + (4620693217682128896 - (u * 4194304 + v * 16384) + u * (4194304 + c1 - c0) + v * D) // 16777216
                    L = (p0 + (j + 1) * (p1 + z % 1073741824 * (j + 1) - 536870912 * (j + 1))) // 8388608 - P // 8388608
                    S = P // 8388608 % 1073741824 + L - 1073741824
                    Q = L * L // 1073741824
                    T = S * S // 1073741824
                    W = 3 * T - 2 * (T * S // L)
                    B = 140737488355328 + Q * D + W * J - (Q * 16384 + W * D)
                    R = ((N * pa() + N // 1048576 * pb() // 32768) // 10000 + (y0 * ((mm() - f) * (mm() - f)) + y1 * (mm() * mm() + 2 * f * (mm() - f)) + y2 * (f * f)) // (2 * (mm() * mm())) - 70368744177664) // 4
                    C = ((B * pa() + B // 1048576 * pb() // 32768) // 10000 + (4294967296 + (y0 + y2) - 2 * y1) * 16384 // (mm() * mm()) - cs()) // 524288
                    K = (J + D - 2 * min(J, D)) * (S * (L - S) // 1073741824 + 1) * (pa() + 1) // 335544320000 + 1
                    return R + 33554432 * (C + 8388608 * K) if 0 < R and R < 33554432 and 0 < C and C < 8388608 and 0 < y0 and 0 < y1 and 0 < y2 and 2 * y1 <= 4294967296 + (y0 + y2) else 0
                return entry(e % SC()) if e % SC() < nn + 1 else 1
            def column(j: Nat) -> Nat:
                o = pick * SC() + j
                d = one * SC()
                return form(cell(o + 0 * d), cell(o + 0 * d + 1), cell(o + 1 * d), cell(o + 1 * d + 1), cell(o + 2 * d), cell(o + 2 * d + 1), cell(o + 3 * d), cell(o + 3 * d + 1), cell(o + 4 * d), cell(o + 4 * d + 1), cell(o + 5 * d), cell(o + 5 * d + 1), cell(o + 6 * d), cell(o + 6 * d + 1), cell(o + 7 * d), cell(o + 7 * d + 1), cell(o + 8 * d), cell(o + 8 * d + 1), cell(o + 9 * d), cell(o + 9 * d + 1), cell(o + 10 * d), cell(o + 10 * d + 1), cell(o + 11 * d), cell(o + 11 * d + 1), cell(o + 12 * d), cell(o + 12 * d + 1), cell(o + 13 * d), cell(o + 13 * d + 1), cell(o + 14 * d), cell(o + 14 * d + 1), cell(o + 15 * d), cell(o + 15 * d + 1), cell(o + 16 * d), cell(o + 16 * d + 1), cell(o + 17 * d), cell(o + 17 * d + 1), cell(o + 18 * d), cell(o + 18 * d + 1), cell(o + 19 * d), cell(o + 19 * d + 1), cell(o + 20 * d), cell(o + 20 * d + 1), cell(o + 21 * d), cell(o + 21 * d + 1), cell(o + 22 * d), cell(o + 22 * d + 1), cell(o + 23 * d), cell(o + 23 * d + 1), cell(o + 24 * d), cell(o + 24 * d + 1), cell(o + 25 * d), cell(o + 25 * d + 1), cell(o + 26 * d), cell(o + 26 * d + 1), cell(o + 27 * d), cell(o + 27 * d + 1), cell(o + 28 * d), cell(o + 28 * d + 1), cell(o + 29 * d), cell(o + 29 * d + 1), cell(o + 30 * d), cell(o + 30 * d + 1), cell(o + 31 * d), cell(o + 31 * d + 1)) // 1048576 + 1
            nrm = 1.004 * sum(column(j) for j in range(nn)) / 9216 + rn * noise
            return pack(0, weight * nrm) if all(0 < cell(e) for e in range(32 * SC())) and all(en(r) <= EN and ed(r) <= ED for r in range(32)) else -1
        hu = comp0(0)
        hv = comp1(0)
        return hu + hv if 0 < hu and 0 < hv and all(rowB(r) == 1 and 2 * om(r) + 3 * dl(r) <= 0.5 and (2 * nn * 536870912 <= pos1(r) and pos1(r) + 2 * nn * (pos0(r) % 1073741824) <= 9007199254740992 and top(r) + 3 <= 4 * (infB(r) % 1024) and infB(r) % 1024 <= WL() and jB(r) <= g(r, 0) and g(r, 0) <= jB(r) + 1 and kB(r) <= yB(r) and yB(r) <= kB(r) + 1 and kB(r) < 4 * (infB(r) % 1024) and jB(r) < 4 * (infB(r) % 1024)) for r in range(32)) else -1
    hs = half(0, 64, 0)
    hm = half(33, 31, 31 - 31 * one)
    return hs + hm if 0 < hs and 0 < hm and lI < 1024 and nn < SC() and all(rowI(r) == 1 for r in range(66)) else -1

# ---- The two towers.
def job(w: Nat, h: Nat, z: Nat, b: Nat) -> Real:
    return group(w, z + 32 * b * sh(), 1) if b < h // 64 else group(w, z + (31 * (h // 64) + b) * sh(), 0)
def jobs(h: Nat) -> Nat:
    return h // 64 + h % 64
def share(h: Nat, b: Nat) -> Real:
    return 1 if b < h // 64 else 1 / 64
assert 0 < wid0() and 0 < wid1() and hgt0() * wid0() + hgt1() * wid1() == LL() and hgt1() * sh() % LL() == wid0() and (hgt0() * sh() + wid1()) % LL() == 0 and (2 * foot() + (hgt0() + hgt1()) * sh()) % LL() == sh() % LL()

@table(jobs(hgt0()))
def packed0(b: Nat) -> Real:
    return job(wid0(), hgt0(), foot(), b)
@table(jobs(hgt0()))
def ticks0(b: Nat) -> Nat:
    return uceil(packed0(b) / (8 * big)) - 1
assert all(big * (8 * ticks0(b)) < packed0(b) and packed0(b) < big * (8 * ticks0(b) + 8) for b in range(jobs(hgt0())))
value0 = sum(share(hgt0(), b) * (packed0(b) - big * (8 * ticks0(b) + 4)) for b in range(jobs(hgt0())))
error0 = sum(share(hgt0(), b) * (tick * ticks0(b)) for b in range(jobs(hgt0())))
@table(jobs(hgt1()))
def packed1(b: Nat) -> Real:
    return job(wid1(), hgt1(), foot() + hgt0() * sh(), b)
@table(jobs(hgt1()))
def ticks1(b: Nat) -> Nat:
    return uceil(packed1(b) / (8 * big)) - 1
assert all(big * (8 * ticks1(b)) < packed1(b) and packed1(b) < big * (8 * ticks1(b) + 8) for b in range(jobs(hgt1())))
value1 = sum(share(hgt1(), b) * (packed1(b) - big * (8 * ticks1(b) + 4)) for b in range(jobs(hgt1())))
error1 = sum(share(hgt1(), b) * (tick * ticks1(b)) for b in range(jobs(hgt1())))
centre = drift + shift0 + unit * unit / (pi * mm()) * (value0 + value1)
spread = unit * unit / (pi * mm()) * (error0 + error1)
assert 0.03965256693821589162936596201597 < centre - spread and centre + spread < 0.03965256693821589162936596218123
```

The certificate's arrays, by value or by size: coarse: 2 × 1081344; words: 2560; owner: 13266; chance: 13266; image: 132660; oneStep: 5120; turns: 512; zone: 128; zoneAt: 321136; coarseMatrix: 280; sampleMatrix: 256; sweepMatrix: 100; lastMatrix: 64; unbias: 1024; node7 = [630, 5522, 14563, 26375, 39161, 50973, 60014, 64906]; node9 = [403, 3571, 9598, 17892, 27642, 37894, 47644, 55938, 61965, 65133]; wc: 48.

## Proof

Comments that start with `-->` or `/->` are Lean's own output: what is new in the first goal and its hypotheses before the next tactic, apart from very long entries. In them, … is a subterm that hasn't changed since that goal or hypothesis was last shown.

```lean
noncomputable section
namespace KP
open Real MeasureTheory Set Function

/-! ## The circle maps -/

def dn (m t : ℝ) : ℝ := 1 + 2 * (m * sin t) + m * m
def lgf (m t : ℝ) : ℝ := log (dn m t) / 2
def anf (m t : ℝ) : ℝ := arctan (m * cos t / (1 + m * sin t))
def gm (m f x : ℝ) : ℝ := x + 2 * f + 2 * anf m (x + f)
def gd (m f x : ℝ) : ℝ := (1 - m * m) / dn m (x + f)

section maps
variable {m : ℝ} (hm : |m| < 1)

lemma abs_msin (m t : ℝ) : |m * sin t| ≤ |m| := by
  rw [abs_mul]; /-> ⊢ |m| * |sin t| ≤ |m| -/ exact mul_le_of_le_one_right (abs_nonneg _) (abs_sin_le_one t)

lemma dn_ge (m t : ℝ) : (1 - |m|) ^ 2 ≤ dn m t := by
  have := abs_le.1 (abs_msin m t); have := abs_mul_abs_self m; unfold dn; /-> this✝ : -|m| ≤ m * sin t ∧ m * sin t ≤ |m|;  this : |m| * |m| = m * m  ⊢ (1 - |m|) ^ 2 ≤ 1 + 2 * (m * sin t) + m * m -/ nlinarith

lemma dn_eq (m t : ℝ) : dn m t = (1 + m * sin t) ^ 2 + (m * cos t) ^ 2 := by
  unfold dn; /-> ⊢ 1 + 2 * (m * sin t) + m * m = (1 + m * sin t) ^ 2 + (m * cos t) ^ 2 -/ linear_combination (-m ^ 2) * sin_sq_add_cos_sq t

include hm

lemma den_pos (t : ℝ) : 0 < 1 + m * sin t := by
  have := abs_le.1 (abs_msin m t); /-> this : -|m| ≤ m * sin t ∧ m * sin t ≤ |m| -/ linarith

lemma dn_pos (t : ℝ) : 0 < dn m t := lt_of_lt_of_le (pow_pos (by linarith) 2) (dn_ge m t)

lemma mm_pos : 0 < 1 - m * m := by have := abs_lt.1 hm; /-> this : -1 < m ∧ m < 1 -/ nlinarith

lemma gd_pos (f x : ℝ) : 0 < gd m f x := div_pos (mm_pos hm) (dn_pos hm _)

lemma anf_deriv (t : ℝ) : HasDerivAt (anf m) (-((m * sin t + m * m) / dn m t)) t := by
  have h1 := den_pos hm t
  --> h1 : 0 < 1 + m * sin t
  have h2 := dn_pos hm t
  --> h2 : 0 < dn m t
  have := (((hasDerivAt_cos t).const_mul m).fun_div (((hasDerivAt_sin t).const_mul m).const_add 1) h1.ne').arctan
  --> this : HasDerivAt (fun x => arctan (m * cos x / (1 + m * sin x))) (1 / (1 + (m * cos t / (1 + m * sin t)) ^ 2) * ((m * -sin t * (1 + m * sin t) - m * cos t * (m * cos t)) / (1 + m * sin t) ^ 2)) t
  refine this.congr_deriv ?_
  --> ⊢ 1 / (1 + (m * cos t / (1 + m * sin t)) ^ 2) * ((m * -sin t * (1 + m * sin t) - m * cos t * (m * cos t)) / (1 + m * sin t) ^ 2) = -((m * sin t + m * m) / dn m t)
  rw [dn_eq] at h2 ⊢
  --> h2 : 0 < (1 + m * sin t) ^ 2 + (m * cos t) ^ 2
  --> ⊢ … = -((m * sin t + m * m) / ((1 + m * sin t) ^ 2 + (m * cos t) ^ 2))
  have h3 : 1 + (m * cos t / (1 + m * sin t)) ^ 2 = ((1 + m * sin t) ^ 2 + (m * cos t) ^ 2) / (1 + m * sin t) ^ 2 := by
    field_simp
  rw [h3]
  --> ⊢ 1 / (… / (1 + m * sin t) ^ 2) * ((m * -sin t * (1 + m * sin t) - m * cos t * (m * cos t)) / (1 + m * sin t) ^ 2) = -((m * sin t + m * m) / ((1 + m * sin t) ^ 2 + (m * cos t) ^ 2))
  generalize (1 + m * sin t) ^ 2 + (m * cos t) ^ 2 = D at *
  --> D : ℝ;  h2 : 0 < D;  h3 : 1 + (m * cos t / (1 + m * sin t)) ^ 2 = D / (1 + m * sin t) ^ 2
  --> ⊢ 1 / (D / (1 + m * sin t) ^ 2) * … = -((m * sin t + m * m) / D)
  field_simp
  --> ⊢ m * (-(sin t * (1 + m * sin t)) - m * cos t ^ 2) = -(m * (sin t + m))
  linear_combination (-m ^ 2) * sin_sq_add_cos_sq t

lemma lgf_deriv (t : ℝ) : HasDerivAt (lgf m) (m * cos t / dn m t) t := by
  have h2 := dn_pos hm t
  --> h2 : 0 < dn m t
  have : HasDerivAt (dn m) _ t := ((((hasDerivAt_sin t).const_mul m).const_mul 2).const_add 1).add_const (m * m)
  --> this : HasDerivAt (dn m) (2 * (m * cos t)) t
  refine ((this.log h2.ne').div_const 2).congr_deriv ?_
  --> ⊢ 2 * (m * cos t) / dn m t / 2 = m * cos t / dn m t
  field_simp

lemma anf_cd : ContDiff ℝ 1 (anf m) :=
  ContDiff.arctan (ContDiff.div (by fun_prop) (by fun_prop) fun t => (den_pos hm t).ne')

lemma lgf_cd : ContDiff ℝ 1 (lgf m) :=
  (ContDiff.log (by unfold dn; fun_prop) fun t => (dn_pos hm t).ne').div_const 2

lemma gm_cd (f : ℝ) : ContDiff ℝ 1 (gm m f) := by
  have := anf_cd hm; unfold gm; /-> this : ContDiff ℝ 1 (anf m)  ⊢ ContDiff ℝ 1 fun x => x + 2 * f + 2 * anf m (x + f) -/ fun_prop

lemma gd_cont (f : ℝ) : Continuous (gd m f) :=
  continuous_const.div (by unfold dn; fun_prop) fun t => (dn_pos hm _).ne'

lemma anf_deriv' (f x : ℝ) : HasDerivAt (fun x => anf m (x + f)) ((gd m f x - 1) / 2) x := by
  refine ((anf_deriv hm (x + f)).comp_add_const x f).congr_deriv ?_
  --> ⊢ -((m * sin (x + f) + m * m) / dn m (x + f)) = (gd m f x - 1) / 2
  have := dn_pos hm (x + f)
  --> this : 0 < dn m (x + f)
  unfold gd; field_simp; unfold dn; /-> ⊢ -(m * (sin (x + f) + m) * 2) = 1 - m ^ 2 - (1 + 2 * (m * sin (x + f)) + m * m) -/ ring

lemma gm_deriv (f x : ℝ) : HasDerivAt (gm m f) (gd m f x) x :=
  (((hasDerivAt_id' x).add_const (2 * f)).fun_add ((anf_deriv' hm f x).const_mul 2)).congr_deriv (by ring)

lemma polar (t : ℝ) : √(dn m t) * cos (anf m t) = 1 + m * sin t ∧ √(dn m t) * sin (anf m t) = m * cos t := by
  have h1 := den_pos hm t
  --> h1 : 0 < 1 + m * sin t
  have h2 := sqrt_pos.2 (dn_pos hm t)
  --> h2 : 0 < √(dn m t)
  have : √(1 + (m * cos t / (1 + m * sin t)) ^ 2) = √(dn m t) / (1 + m * sin t) := by
    rw [sqrt_eq_iff_eq_sq (by positivity) (by positivity), div_pow √_, sq_sqrt (dn_pos hm t).le, dn_eq]
    --> ⊢ 1 + (m * cos t / (1 + m * sin t)) ^ 2 = ((1 + m * sin t) ^ 2 + (m * cos t) ^ 2) / (1 + m * sin t) ^ 2
    field_simp
  rw [anf, cos_arctan, sin_arctan, this]
  --> ⊢ √(dn m t) * (1 / (√(dn m t) / (1 + m * sin t))) = 1 + m * sin t ∧ √(dn m t) * (m * cos t / (1 + m * sin t) / (√(dn m t) / (1 + m * sin t))) = m * cos t
  constructor <;> field_simp

lemma action (f x : ℝ) : √(dn m (x + f)) * cos (gm m f x / 2) = cos (x / 2 + f) + m * sin (x / 2) ∧
    √(dn m (x + f)) * sin (gm m f x / 2) = sin (x / 2 + f) + m * cos (x / 2) := by
  obtain ⟨h1, h2⟩ := polar hm (x + f)
  --> h1 : √(dn m (x + f)) * cos (anf m (x + f)) = 1 + m * sin (x + f)
  --> h2 : √(dn m (x + f)) * sin (anf m (x + f)) = m * cos (x + f)
  have h3 := sin_sub (x + f) (x / 2 + f)
  --> h3 : sin (x + f - (x / 2 + f)) = sin (x + f) * cos (x / 2 + f) - cos (x + f) * sin (x / 2 + f)
  have h4 := cos_sub (x + f) (x / 2 + f)
  --> h4 : cos (x + f - (x / 2 + f)) = cos (x + f) * cos (x / 2 + f) + sin (x + f) * sin (x / 2 + f)
  rw [show x + f - (x / 2 + f) = x / 2 by ring] at h3 h4
  --> h3 : sin (x / 2) = sin (x + f) * cos (x / 2 + f) - cos (x + f) * sin (x / 2 + f)
  --> h4 : cos (x / 2) = cos (x + f) * cos (x / 2 + f) + sin (x + f) * sin (x / 2 + f)
  rw [show gm m f x / 2 = (x / 2 + f) + anf m (x + f) by unfold gm; ring, cos_add _ (anf _ _), sin_add _ (anf _ _), h3, h4]
  --> ⊢ √(dn m (x + f)) * (cos (x / 2 + f) * cos (anf m (x + f)) - sin (x / 2 + f) * sin (anf m (x + f))) = cos (x / 2 + f) + m * (sin (x + f) * cos (x / 2 + f) - cos (x + f) * sin (x / 2 + f)) ∧ √(dn m (x + f)) * (sin (x / 2 + f) * cos (anf m (x + f)) + cos (x / 2 + f) * sin (anf m (x + f))) = sin (x / 2 + f) + m * (cos (x + f) * cos (x / 2 + f) + sin (x + f) * sin (x / 2 + f))
  constructor
  --> ⊢ √(dn m (x + f)) * (cos (x / 2 + f) * cos (anf m (x + f)) - sin (x / 2 + f) * sin (anf m (x + f))) = cos (x / 2 + f) + m * (sin (x + f) * cos (x / 2 + f) - cos (x + f) * sin (x / 2 + f))
  · linear_combination cos (x / 2 + f) * h1 - sin (x / 2 + f) * h2
  --> ⊢ √(dn m (x + f)) * (sin (x / 2 + f) * cos (anf m (x + f)) + cos (x / 2 + f) * sin (anf m (x + f))) = sin (x / 2 + f) + m * (cos (x + f) * cos (x / 2 + f) + sin (x + f) * sin (x / 2 + f))
  · linear_combination sin (x / 2 + f) * h1 + cos (x / 2 + f) * h2

lemma chord (f x y : ℝ) : sin ((gm m f x - gm m f y) / 2) ^ 2 = gd m f x * gd m f y * sin ((x - y) / 2) ^ 2 := by
  obtain ⟨h1, h2⟩ := action hm f x
  --> h1 : √(dn m (x + f)) * cos (gm m f x / 2) = cos (x / 2 + f) + m * sin (x / 2)
  --> h2 : √(dn m (x + f)) * sin (gm m f x / 2) = sin (x / 2 + f) + m * cos (x / 2)
  obtain ⟨h3, h4⟩ := action hm f y
  --> h3 : √(dn m (y + f)) * cos (gm m f y / 2) = cos (y / 2 + f) + m * sin (y / 2)
  --> h4 : √(dn m (y + f)) * sin (gm m f y / 2) = sin (y / 2 + f) + m * cos (y / 2)
  have hx := dn_pos hm (x + f)
  --> hx : 0 < dn m (x + f)
  have hy := dn_pos hm (y + f)
  --> hy : 0 < dn m (y + f)
  have : √(dn m (x + f)) * √(dn m (y + f)) * sin ((gm m f x - gm m f y) / 2) = (1 - m * m) * sin ((x - y) / 2) := by
    calc _ = (√(dn m (x + f)) * sin (gm m f x / 2)) * (√(dn m (y + f)) * cos (gm m f y / 2)) -
          (√(dn m (x + f)) * cos (gm m f x / 2)) * (√(dn m (y + f)) * sin (gm m f y / 2)) := by
            rw [sub_div, sin_sub]; /-> ⊢ √(dn m (x + f)) * √(dn m (y + f)) * (sin (gm m f x / 2) * cos (gm m f y / 2) - cos (gm m f x / 2) * sin (gm m f y / 2)) = … -/ ring
      _ = _ := by
        rw [h1, h2, h3, h4]; simp only [sub_div, sin_sub, sin_add, cos_add]
        --> ⊢ (sin (x / 2) * cos f + cos (x / 2) * sin f + m * cos (x / 2)) * (cos (y / 2) * cos f - sin (y / 2) * sin f + m * sin (y / 2)) - (cos (x / 2) * cos f - sin (x / 2) * sin f + m * sin (x / 2)) * (sin (y / 2) * cos f + cos (y / 2) * sin f + m * cos (y / 2)) = (1 - m * m) * (sin (x / 2) * cos (y / 2) - cos (x / 2) * sin (y / 2))
        linear_combination (sin (x / 2) * cos (y / 2) - cos (x / 2) * sin (y / 2)) * sin_sq_add_cos_sq f
  have := congrArg (· ^ 2) this
  --> this : (√(dn m (x + f)) * √(dn m (y + f)) * sin ((gm m f x - gm m f y) / 2)) ^ 2 = ((1 - m * m) * sin ((x - y) / 2)) ^ 2
  simp only [mul_pow, sq_sqrt hx.le, sq_sqrt hy.le] at this
  --> this : dn m (x + f) * dn m (y + f) * sin ((gm m f x - gm m f y) / 2) ^ 2 = (1 - m * m) ^ 2 * sin ((x - y) / 2) ^ 2
  unfold gd; field_simp; /-> ⊢ sin ((gm m f x - gm m f y) / 2) ^ 2 * dn m (x + f) * dn m (y + f) = (1 - m ^ 2) ^ 2 * sin ((x - y) / 2) ^ 2 -/ linear_combination this

lemma gm_inv (f x : ℝ) : gm m f (-gm m f x) = -x := by
  have key : ∀ t, anf m (-(t + 2 * anf m t)) = anf m t := by
    intro t
    --> t : ℝ
    obtain ⟨h1, h2⟩ := polar hm t
    --> h1 : √(dn m t) * cos (anf m t) = 1 + m * sin t;  h2 : √(dn m t) * sin (anf m t) = m * cos t
    have h0 := sqrt_pos.2 (dn_pos hm t)
    --> h0 : 0 < √(dn m t)
    rw [anf]
    --> ⊢ arctan (m * cos (-(t + 2 * anf m t)) / (1 + m * sin (-(t + 2 * anf m t)))) = anf m t
    conv_rhs => rw [anf]
    --> ⊢ … = arctan (m * cos t / (1 + m * sin t))
    congr 1
    --> ⊢ m * cos (-(t + 2 * anf m t)) / (1 + m * sin (-(t + 2 * anf m t))) = m * cos t / (1 + m * sin t)
    rw [div_eq_div_iff (den_pos hm _).ne' (den_pos hm _).ne']
    --> ⊢ m * cos (-(t + 2 * anf m t)) * (1 + m * sin t) = m * cos t * (1 + m * sin (-(t + 2 * anf m t)))
    generalize anf m t = a at *
    --> a : ℝ;  h1 : √(dn m t) * cos a = 1 + m * sin t;  h2 : √(dn m t) * sin a = m * cos t
    --> ⊢ m * cos (-(t + 2 * a)) * (1 + m * sin t) = m * cos t * (1 + m * sin (-(t + 2 * a)))
    have h3 : sin a * (1 + m * sin t) = cos a * (m * cos t) := by rw [← h1, ← h2]; /-> ⊢ sin a * (√(dn m t) * cos a) = cos a * (√(dn m t) * sin a) -/ ring
    have h4 := cos_sub (t + 2 * a) a
    --> h4 : cos (t + 2 * a - a) = cos (t + 2 * a) * cos a + sin (t + 2 * a) * sin a
    rw [show t + 2 * a - a = t + a by ring, cos_add t a] at h4
    --> h4 : cos t * cos a - sin t * sin a = cos (t + 2 * a) * cos a + sin (t + 2 * a) * sin a
    rw [← h1, ← h2, cos_neg, sin_neg]
    --> ⊢ m * cos (t + 2 * a) * (√(dn m t) * cos a) = √(dn m t) * sin a * (1 + m * -sin (t + 2 * a))
    linear_combination -√(dn m t) * (h3 + m * h4)
  rw [gm, show -gm m f x + f = -((x + f) + 2 * anf m (x + f)) by unfold gm; ring, key, gm]; /-> ⊢ -(x + 2 * f + 2 * anf m (x + f)) + 2 * f + 2 * anf m (x + f) = -x -/ ring

lemma gd_inv (f x : ℝ) : gd m f (-gm m f x) * gd m f x = 1 := by
  have h := (gm_deriv hm f (-gm m f x)).comp x (gm_deriv hm f x).fun_neg
  --> h : HasDerivAt (gm m f ∘ fun i => -gm m f i) (gd m f (-gm m f x) * -gd m f x) x
  simp only [comp_def, gm_inv hm] at h
  --> h : HasDerivAt (fun x => -x) (gd m f (-gm m f x) * -gd m f x) x
  linear_combination -(h.unique (hasDerivAt_neg' x))

omit hm in
lemma anf_per (t : ℝ) : anf m (t + 2 * π) = anf m t := by simp [anf]
omit hm in
lemma dn_per (t : ℝ) : dn m (t + 2 * π) = dn m t := by simp [dn]
omit hm in
lemma gm_per (f x : ℝ) : gm m f (x + 2 * π) = gm m f x + 2 * π := by
  rw [gm, add_right_comm x _ f, anf_per, gm]; /-> ⊢ x + 2 * π + 2 * f + 2 * anf m (x + f) = x + 2 * f + 2 * anf m (x + f) + 2 * π -/ ring
omit hm in
lemma gd_per (f : ℝ) : Periodic (gd m f) (2 * π) := fun x => by
  --> ⊢ gd m f (x + 2 * π) = gd m f x
  rw [gd, add_right_comm x _ f, dn_per, gd]

lemma cov (f : ℝ) {F : ℝ → ℝ} (hF : Periodic F (2 * π)) :
    ∫ x in 0..2 * π, F (gm m f x) * gd m f x = ∫ x in 0..2 * π, F x := by
  have := intervalIntegral.integral_comp_mul_deriv_of_deriv_nonneg (a := 0) (b := 2 * π) (g := F)
    (gm_cd hm f).continuous.continuousOn (fun x _ => gm_deriv hm f x) (fun x _ => (gd_pos hm f x).le)
  --> this : ∫ (x : ℝ) in 0..2 * π, (F ∘ gm m f) x * gd m f x = ∫ (u : ℝ) in gm m f 0..gm m f (2 * π), F u
  have h := gm_per (m := m) f 0
  --> h : gm m f (0 + 2 * π) = gm m f 0 + 2 * π
  rw [zero_add] at h
  --> h : gm m f (2 * π) = gm m f 0 + 2 * π
  rw [h, hF.intervalIntegral_add_eq _ 0, zero_add] at this
  --> this : ∫ (x : ℝ) in 0..2 * π, (F ∘ gm m f) x * gd m f x = ∫ (x : ℝ) in 0..2 * π, F x
  exact this

end maps

/-! ## The Möbius-invariant norm `H^{1/2}` -/

def Nice (f : ℝ → ℝ) : Prop := ContDiff ℝ 1 f ∧ Periodic f (2 * π)

lemma per_bdd {f : ℝ → ℝ} (h : Continuous f) (hp : Periodic f (2 * π)) : ∃ C, 0 ≤ C ∧ ∀ x, |f x| ≤ C := by
  obtain ⟨C, h0, hC⟩ := (hp.isBounded_of_continuous two_pi_pos.ne' h).exists_pos_norm_le
  --> C : ℝ;  h0 : C > 0;  hC : ∀ x ∈ range f, ‖x‖ ≤ C
  exact ⟨C, h0.le, fun x => hC _ ⟨x, rfl⟩⟩

namespace Nice
variable {f h : ℝ → ℝ}
lemma cont (hf : Nice f) : Continuous f := hf.1.continuous
lemma dcont (hf : Nice f) : Continuous (deriv f) := hf.1.continuous_deriv le_rfl
lemma hd (hf : Nice f) (x : ℝ) : HasDerivAt f (deriv f x) x := (hf.1.differentiable one_ne_zero x).hasDerivAt
lemma dper (hf : Nice f) : Periodic (deriv f) (2 * π) := fun x => by
  --> ⊢ deriv f (x + 2 * π) = deriv f x
  rw [← deriv_comp_add_const, funext hf.2]
lemma const (c : ℝ) : Nice fun _ => c := ⟨contDiff_const, fun _ => rfl⟩
lemma add (hf : Nice f) (hh : Nice h) : Nice fun x => f x + h x := ⟨hf.1.add hh.1, hf.2.add hh.2⟩
lemma sub (hf : Nice f) (hh : Nice h) : Nice fun x => f x - h x := ⟨hf.1.sub hh.1, hf.2.sub hh.2⟩
lemma smul (hf : Nice f) (c : ℝ) : Nice fun x => c * f x := ⟨contDiff_const.mul hf.1, fun x => by simp [hf.2 x]⟩
lemma comp (hf : Nice f) {m : ℝ} (hm : |m| < 1) (φ : ℝ) : Nice fun x => f (gm m φ x) :=
  ⟨hf.1.comp (gm_cd hm φ), fun x => by simp only [gm_per, hf.2 _]⟩
end Nice

def μ1 : Measure ℝ := volume.restrict (Ioc 0 (2 * π))
instance : IsFiniteMeasure μ1 := by unfold μ1; /-> ⊢ IsFiniteMeasure (volume.restrict (Ioc 0 (2 * π))) -/ infer_instance
def ker (f : ℝ → ℝ) (z : ℝ × ℝ) : ℝ := (f z.1 - f z.2) ^ 2 / sin ((z.1 - z.2) / 2) ^ 2
def QQ (f : ℝ → ℝ) : ℝ := ∫ z, ker f z ∂μ1.prod μ1

lemma ker_nonneg (f z) : 0 ≤ ker f z := by unfold ker; /-> ⊢ 0 ≤ (f z.1 - f z.2) ^ 2 / sin ((z.1 - z.2) / 2) ^ 2 -/ positivity
lemma QQ_nonneg (f) : 0 ≤ QQ f := integral_nonneg (ker_nonneg f)
lemma int_μ1 (F : ℝ → ℝ) : ∫ x, F x ∂μ1 = ∫ x in 0..2 * π, F x := (intervalIntegral.integral_of_le two_pi_pos.le).symm

lemma ker_bdd {f} (hf : Nice f) : ∃ C, ∀ z, ‖ker f z‖ ≤ C := by
  obtain ⟨C, h0, hC⟩ := per_bdd hf.dcont hf.dper
  --> C : ℝ;  h0 : 0 ≤ C;  hC : ∀ (x : ℝ), |deriv f x| ≤ C
  refine ⟨(C * π) ^ 2, fun ⟨x, y⟩ => ?_⟩
  --> x✝ : ℝ × ℝ;  x y : ℝ  ⊢ ‖ker f (x, y)‖ ≤ (C * π) ^ 2
  rw [norm_of_nonneg (ker_nonneg _ _)]
  --> ⊢ ker f (x, y) ≤ (C * π) ^ 2
  refine div_le_of_le_mul₀ (by positivity) (by positivity) ?_
  --> ⊢ (f (x, y).1 - f (x, y).2) ^ 2 ≤ (C * π) ^ 2 * sin (((x, y).1 - (x, y).2) / 2) ^ 2
  obtain ⟨k, hk, -⟩ := existsUnique_sub_zsmul_mem_Ico two_pi_pos (x - y) (-π)
  --> k : ℤ;  hk : x - y - k • (2 * π) ∈ Ico (-π) (-π + 2 * π)
  simp only [zsmul_eq_mul, mem_Ico] at hk
  --> hk : -π ≤ x - y - ↑k * (2 * π) ∧ x - y - ↑k * (2 * π) < -π + 2 * π
  have h1 : |f (x - k * (2 * π)) - f y| ≤ C * |x - k * (2 * π) - y| :=
    Convex.norm_image_sub_le_of_norm_deriv_le (f := f) (s := univ) (fun x _ => (hf.hd x).differentiableAt) (fun x _ => hC x) convex_univ trivial trivial
  rw [hf.2.sub_int_mul_eq] at h1
  --> h1 : |f x - f y| ≤ C * |x - ↑k * (2 * π) - y|
  have h2 := mul_abs_le_abs_sin (x := (x - y) / 2 - k * π) (abs_le.2 ⟨by linarith, by linarith⟩)
  --> h2 : 2 / π * |(x - y) / 2 - ↑k * π| ≤ |sin ((x - y) / 2 - ↑k * π)|
  rw [sin_sub_int_mul_pi, abs_mul, abs_neg_one_zpow, one_mul, div_mul_eq_mul_div, div_le_iff₀ pi_pos] at h2
  --> h2 : 2 * |(x - y) / 2 - ↑k * π| ≤ |sin ((x - y) / 2)| * π
  rw [show x - k * (2 * π) - y = 2 * ((x - y) / 2 - k * π) by ring, abs_mul, abs_two] at h1
  --> h1 : |f x - f y| ≤ C * (2 * |(x - y) / 2 - ↑k * π|)
  rw [← mul_pow, sq_le_sq, abs_mul, abs_of_nonneg (by positivity : 0 ≤ C * π)]
  --> ⊢ |f (x, y).1 - f (x, y).2| ≤ C * π * |sin (((x, y).1 - (x, y).2) / 2)|
  dsimp only; /-> ⊢ |f x - f y| ≤ C * π * |sin ((x - y) / 2)| -/ nlinarith

lemma ker_meas {f} (hf : Nice f) : Measurable (ker f) := by
  have := hf.cont.measurable; unfold ker; /-> this : Measurable f  ⊢ Measurable fun z => (f z.1 - f z.2) ^ 2 / sin ((z.1 - z.2) / 2) ^ 2 -/ fun_prop

lemma ker_int {f} (hf : Nice f) : Integrable (ker f) (μ1.prod μ1) := by
  obtain ⟨C, hC⟩ := ker_bdd hf
  --> C : ℝ;  hC : ∀ (z : ℝ × ℝ), ‖ker f z‖ ≤ C
  exact Integrable.of_bound (ker_meas hf).aestronglyMeasurable C (.of_forall hC)

lemma ker_int' {f w : ℝ → ℝ} (hf : Nice f) (hw : Continuous w) (hp : Periodic w (2 * π)) :
    Integrable (fun z => ker f z * w z.1) (μ1.prod μ1) := by
  obtain ⟨C, -, hC⟩ := per_bdd hw hp
  --> C : ℝ;  hC : ∀ (x : ℝ), |w x| ≤ C
  exact (ker_int hf).mul_bdd (hw.comp continuous_fst).aestronglyMeasurable (.of_forall fun z => hC z.1)

lemma ker_inv {f w : ℝ → ℝ} (hf : Nice f) (hw : Continuous w) (hp : Periodic w (2 * π)) {m : ℝ} (hm : |m| < 1) (φ : ℝ) :
    Integrable (fun z => ker (fun x => f (gm m φ x)) z * w (gm m φ z.1)) (μ1.prod μ1) ∧
    ∫ z, ker (fun x => f (gm m φ x)) z * w (gm m φ z.1) ∂μ1.prod μ1 = ∫ z, ker f z * w z.1 ∂μ1.prod μ1 := by
  have hi := ker_int' (w := fun x => w (gm m φ x)) (hf.comp hm φ) (hw.comp (gm_cd hm φ).continuous) (fun x => by simp only [gm_per, hp _])
  --> hi : Integrable (fun z => ker (fun x => f (gm m φ x)) z * w (gm m φ z.1)) (μ1.prod μ1)
  refine ⟨hi, ?_⟩
  --> ⊢ ∫ (z : ℝ × ℝ), ker (fun x => f (gm m φ x)) z * w (gm m φ z.1) ∂μ1.prod μ1 = ∫ (z : ℝ × ℝ), ker f z * w z.1 ∂μ1.prod μ1
  rw [integral_prod _ hi, integral_prod _ (ker_int' hf hw hp)]
  --> ⊢ ∫ (x : ℝ), ∫ (y : ℝ), ker (fun x => f (gm m φ x)) (x, y) * w (gm m φ (x, y).1) ∂μ1 ∂μ1 = ∫ (x : ℝ), ∫ (y : ℝ), ker f (x, y) * w (x, y).1 ∂μ1 ∂μ1
  simp only [int_μ1]
  --> ⊢ ∫ (x : ℝ) (y : ℝ) in 0..2 * π, ker (fun x => f (gm m φ x)) (x, y) * w (gm m φ x) = ∫ (x : ℝ) (y : ℝ) in 0..2 * π, ker f (x, y) * w x
  have hs : ∀ t, sin ((t + 2 * π) / 2) ^ 2 = sin (t / 2) ^ 2 := fun t => by
    --> t : ℝ  ⊢ sin ((t + 2 * π) / 2) ^ 2 = sin (t / 2) ^ 2
    rw [show (t + 2 * π) / 2 = t / 2 + π by ring]; /-> ⊢ sin (t / 2 + π) ^ 2 = sin (t / 2) ^ 2 -/ simp
  rw [← cov hm φ (F := fun x => ∫ y in 0..2 * π, ker f (x, y) * w x) (fun x => by
    --> x : ℝ
    --> ⊢ (fun x => ∫ (y : ℝ) in 0..2 * π, ker f (x, y) * w x) (x + 2 * π) = (fun x => ∫ (y : ℝ) in 0..2 * π, ker f (x, y) * w x) x
    simp only [ker, hf.2 x, hp x, add_sub_right_comm x, hs])]
  --> ⊢ … = ∫ (x : ℝ) in 0..2 * π, (∫ (y : ℝ) in 0..2 * π, ker f (gm m φ x, y) * w (gm m φ x)) * gd m φ x
  congr 1; ext x
  --> x : ℝ  ⊢ ∫ (y : ℝ) in 0..2 * π, … = …
  rw [← cov hm φ (F := fun y => ker f (gm m φ x, y) * w (gm m φ x)) (fun y => by
    --> y : ℝ
    --> ⊢ (fun y => ker f (gm m φ x, y) * w (gm m φ x)) (y + 2 * π) = (fun y => ker f (gm m φ x, y) * w (gm m φ x)) y
    simp only [ker, hf.2 y]; rw [← hs]; congr 5; ring), ← intervalIntegral.integral_mul_const]
  --> ⊢ … = ∫ (x_1 : ℝ) in 0..2 * π, ker f (gm m φ x, gm m φ x_1) * w (gm m φ x) * gd m φ x_1 * gd m φ x
  congr 1; ext y
  --> y : ℝ  ⊢ … = ker f (gm m φ x, gm m φ y) * w (gm m φ x) * gd m φ y * gd m φ x
  have := gd_pos hm φ x
  --> this : 0 < gd m φ x
  have := gd_pos hm φ y
  --> this : 0 < gd m φ y
  simp only [ker, chord hm]
  --> ⊢ (f (gm m φ x) - f (gm m φ y)) ^ 2 / sin ((x - y) / 2) ^ 2 * w (gm m φ x) = (f (gm m φ x) - f (gm m φ y)) ^ 2 / (gd m φ x * gd m φ y * sin ((x - y) / 2) ^ 2) * w (gm m φ x) * gd m φ y * gd m φ x
  field_simp

lemma QQ_comp {f : ℝ → ℝ} (hf : Nice f) {m : ℝ} (hm : |m| < 1) (φ : ℝ) : QQ (fun x => f (gm m φ x)) = QQ f := by
  simpa [QQ] using (ker_inv (w := fun _ => 1) hf continuous_const (fun _ => rfl) hm φ).2

def wav (n : ℤ) (x : ℝ) : ℂ := Complex.exp (-(Complex.I * n) * x)
def co (f : ℝ → ℝ) (n : ℤ) : ℂ := ∫ x in 0..2 * π, wav n x * f x

@[fun_prop] lemma wav_cont (n) : Continuous (wav n) := by unfold wav; /-> ⊢ Continuous fun x => Complex.exp (-(Complex.I * ↑n) * ↑x) -/ fun_prop
lemma wav_add (n x y) : wav n (x + y) = wav n x * wav n y := by simp [wav, ← Complex.exp_add, mul_add]
lemma wav_two_pi (n) : wav n (2 * π) = 1 := by
  rw [← Complex.exp_int_mul_two_pi_mul_I (-n), wav]; congr 1; push_cast; /-> ⊢ -(Complex.I * ↑n) * (2 * ↑π) = -↑n * (2 * ↑π * Complex.I) -/ ring

lemma fourier_wav (n : ℤ) (x T : ℝ) (hT : T = 2 * π) : fourier (-n) (x : AddCircle T) = wav n x := by
  have := Complex.ofReal_ne_zero.2 pi_ne_zero
  --> this : ↑π ≠ 0
  rw [fourier_coe_apply, wav, hT]; congr 1; push_cast; /-> ⊢ 2 * ↑π * Complex.I * -↑n * ↑x / (2 * ↑π) = -(Complex.I * ↑n) * ↑x -/ field_simp

lemma hasSum_of {f g : ℤ → ℝ} {a b : ℝ} (h : HasSum f a) (h1 : ∀ n, g n = f n) (h2 : b = a) : HasSum g b := h2 ▸ h.congr_fun h1

lemma parseval {f : ℝ → ℝ} (hf : Continuous f) : HasSum (fun n => ‖co f n‖ ^ 2) (2 * π * ∫ x in 0..2 * π, f x ^ 2) := by
  have hc : Continuous fun x => (f x : ℂ) := by fun_prop
  have := (hasSum_sq_fourierCoeffOn two_pi_pos (f := fun x => (f x : ℂ))
    ((memLp_two_iff_integrable_sq_norm hc.aestronglyMeasurable).2 (Continuous.integrableOn_Ioc (by fun_prop)))).mul_left ((2 * π) ^ 2)
  --> this : HasSum (fun i => (2 * π) ^ 2 * ‖fourierCoeffOn two_pi_pos (fun x => ↑(f x)) i‖ ^ 2) ((2 * π) ^ 2 * (2 * π - 0)⁻¹ • ∫ (x : ℝ) in 0..2 * π, ‖↑(f x)‖ ^ 2)
  simp only [fourierCoeffOn_eq_integral, fourier_wav _ _ _ (sub_zero _), smul_eq_mul, norm_smul, Complex.norm_real, norm_eq_abs, sq_abs, mul_pow _ ‖_‖] at this
  --> this : HasSum (fun i => (2 * π) ^ 2 * ((1 / (2 * π - 0)) ^ 2 * ‖∫ (x : ℝ) in 0..2 * π, wav i x * ↑(f x)‖ ^ 2)) ((2 * π) ^ 2 * ((2 * π - 0)⁻¹ * ∫ (x : ℝ) in 0..2 * π, f x ^ 2))
  simp only [sub_zero] at this
  --> this : HasSum (fun i => (2 * π) ^ 2 * ((1 / (2 * π)) ^ 2 * …)) ((2 * π) ^ 2 * ((2 * π)⁻¹ * ∫ (x : ℝ) in 0..2 * π, f x ^ 2))
  have := pi_pos
  --> this : 0 < π
  refine hasSum_of ‹HasSum _ _› (fun n => ?_) ?_
  --> n : ℤ
  --> ⊢ ‖co f n‖ ^ 2 = (2 * π) ^ 2 * ((1 / (2 * π)) ^ 2 * ‖∫ (x : ℝ) in 0..2 * π, wav n x * ↑(f x)‖ ^ 2)
  · unfold co; /-> ⊢ … = (2 * π) ^ 2 * ((1 / (2 * π)) ^ 2 * ‖∫ (x : ℝ) in 0..2 * π, wav n x * ↑(f x)‖ ^ 2) -/ field_simp
  --> ⊢ 2 * π * ∫ (x : ℝ) in 0..2 * π, f x ^ 2 = (2 * π) ^ 2 * ((2 * π)⁻¹ * ∫ (x : ℝ) in 0..2 * π, f x ^ 2)
  · field_simp

lemma co_lin {f h : ℝ → ℝ} (hf : Continuous f) (hh : Continuous h) (c : ℝ) (n) : co (fun x => f x + c * h x) n = co f n + c * co h n := by
  unfold co
  --> ⊢ ∫ (x : ℝ) in 0..2 * π, wav n x * ↑((fun x => f x + c * h x) x) = (∫ (x : ℝ) in 0..2 * π, wav n x * ↑(f x)) + ↑c * ∫ (x : ℝ) in 0..2 * π, wav n x * ↑(h x)
  rw [← intervalIntegral.integral_const_mul, ← intervalIntegral.integral_add (Continuous.intervalIntegrable (by fun_prop) _ _) (Continuous.intervalIntegrable (by fun_prop) _ _)]
  --> ⊢ … = ∫ (x : ℝ) in 0..2 * π, wav n x * ↑(f x) + ↑c * (wav n x * ↑(h x))
  congr 1; ext x; push_cast; /-> x : ℝ  ⊢ wav n x * (↑(f x) + ↑c * ↑(h x)) = wav n x * ↑(f x) + ↑c * (wav n x * ↑(h x)) -/ ring

lemma co_deriv {f} (hf : Nice f) (n : ℤ) : ‖co (deriv f) n‖ = |(n : ℝ)| * ‖co f n‖ := by
  have := hf.dcont
  --> this : Continuous (deriv f)
  have hw : ∀ x, HasDerivAt (wav n) (-(Complex.I * n) * wav n x) x := fun x =>
    ((((hasDerivAt_id' x).ofReal_comp).const_mul (-(Complex.I * n))).cexp).congr_deriv (by simp [wav, mul_comm])
  have h := intervalIntegral.integral_mul_deriv_eq_deriv_mul (a := 0) (b := 2 * π) (fun x _ => hw x) (fun x _ => (hf.hd x).ofReal_comp)
    (Continuous.intervalIntegrable (by fun_prop) _ _) (Continuous.intervalIntegrable (by fun_prop) _ _)
  --> h : ∫ (x : ℝ) in 0..2 * π, wav n x * ↑(deriv f x) = wav n (2 * π) * ↑(f (2 * π)) - wav n 0 * ↑(f 0) - ∫ (x : ℝ) in 0..2 * π, -(Complex.I * ↑n) * wav n x * ↑(f x)
  simp only [mul_assoc, intervalIntegral.integral_const_mul] at h
  --> h : … = … - -(Complex.I * ↑n) * ∫ (x : ℝ) in 0..2 * π, wav n x * ↑(f x)
  rw [co, h, wav_two_pi, hf.2.eq, ← co]
  --> ⊢ ‖1 * ↑(f 0) - wav n 0 * ↑(f 0) - -(Complex.I * ↑n) * co f n‖ = |↑n| * ‖co f n‖
  simp [wav]

lemma co_shift {f} (hf : Nice f) (n : ℤ) (t : ℝ) : ‖co (fun x => f x + -1 * f (x - t)) n‖ ^ 2 = 4 * sin (n * t / 2) ^ 2 * ‖co f n‖ ^ 2 := by
  have := hf.cont
  --> this : Continuous f
  have h : co (fun x => f (x - t)) n = wav n t * co f n := by
    have hp : Periodic (fun x => wav n x * f x) (2 * π) := fun x => by simp only [wav_add, wav_two_pi, hf.2 x, mul_one]
    have := hp.intervalIntegral_add_eq 0 (0 - t)
    --> this : ∫ (x : ℝ) in 0..0 + 2 * π, wav n x * ↑(f x) = ∫ (x : ℝ) in 0 - t..0 - t + 2 * π, wav n x * ↑(f x)
    rw [zero_add, show 0 - t + 2 * π = 2 * π - t by ring, ← intervalIntegral.integral_comp_sub_right (fun x => wav n x * f x) t] at this
    --> this : ∫ (x : ℝ) in 0..2 * π, wav n x * ↑(f x) = ∫ (x : ℝ) in 0..2 * π, wav n (x - t) * ↑(f (x - t))
    rw [co, co, this, ← intervalIntegral.integral_const_mul]
    --> ⊢ ∫ (x : ℝ) in 0..2 * π, wav n x * ↑(f (x - t)) = ∫ (x : ℝ) in 0..2 * π, wav n t * (wav n (x - t) * ↑(f (x - t)))
    congr 1; ext x; /-> x : ℝ  ⊢ wav n x * ↑(f (x - t)) = wav n t * (wav n (x - t) * ↑(f (x - t))) -/ rw [← mul_assoc, ← wav_add, add_sub_cancel]
  have h2 := Complex.norm_exp_I_mul_ofReal_sub_one (-(n * t))
  --> h2 : ‖Complex.exp (Complex.I * ↑(-(↑n * t))) - 1‖ = ‖2 * sin (-(↑n * t) / 2)‖
  rw [show Complex.exp (Complex.I * ((-(n * t) : ℝ) : ℂ)) = wav n t by unfold wav; congr 1; push_cast; ring] at h2
  --> h2 : ‖wav n t - 1‖ = ‖2 * sin (-(↑n * t) / 2)‖
  rw [co_lin this (by fun_prop), h, show co f n + ((-1 : ℝ) : ℂ) * (wav n t * co f n) = -((wav n t - 1) * co f n) by push_cast; /-> ⊢ co f n + -1 * (wav n t * co f n) = -((wav n t - 1) * co f n) -/ ring,
    norm_neg, norm_mul, h2, mul_pow, norm_eq_abs, sq_abs, neg_div, sin_neg]
  --> ⊢ (2 * -sin (↑n * t / 2)) ^ 2 * ‖co f n‖ ^ 2 = 4 * sin (↑n * t / 2) ^ 2 * ‖co f n‖ ^ 2
  ring

lemma fejer_nat (n : ℕ) : ∃ P : ℝ → ℝ, Continuous P ∧ (∀ t, sin (n * t / 2) ^ 2 = P t * sin (t / 2) ^ 2) ∧ ∫ t in 0..2 * π, P t = 2 * π * n := by
  induction n using Nat.twoStepInduction with
  --> ⊢ ∃ P, Continuous P ∧ (∀ (t : ℝ), sin (↑0 * t / 2) ^ 2 = P t * sin (t / 2) ^ 2) ∧ ∫ (t : ℝ) in 0..2 * π, P t = 2 * π * ↑0
  | zero => exact ⟨fun _ => 0, continuous_const, by simp, by simp⟩
  --> ⊢ ∃ P, Continuous P ∧ (∀ (t : ℝ), sin (↑1 * t / 2) ^ 2 = P t * sin (t / 2) ^ 2) ∧ ∫ (t : ℝ) in 0..2 * π, P t = 2 * π * ↑1
  | one => exact ⟨fun _ => 1, continuous_const, by simp, by simp⟩
  | more n h0 h1 =>
    --> h0 : ∃ P, Continuous P ∧ (∀ (t : ℝ), sin (↑n * t / 2) ^ 2 = P t * sin (t / 2) ^ 2) ∧ ∫ (t : ℝ) in 0..2 * π, P t = 2 * π * ↑n
    --> h1 : ∃ P, Continuous P ∧ (∀ (t : ℝ), sin (↑(n + 1) * t / 2) ^ 2 = P t * sin (t / 2) ^ 2) ∧ ∫ (t : ℝ) in 0..2 * π, P t = 2 * π * ↑(n + 1)
    --> ⊢ ∃ P, Continuous P ∧ (∀ (t : ℝ), sin (↑(n + 2) * t / 2) ^ 2 = P t * sin (t / 2) ^ 2) ∧ ∫ (t : ℝ) in 0..2 * π, P t = 2 * π * ↑(n + 2)
    obtain ⟨P, cP, hP, iP⟩ := h0
    --> P : ℝ → ℝ;  cP : Continuous P;  hP : ∀ (t : ℝ), sin (↑n * t / 2) ^ 2 = P t * sin (t / 2) ^ 2
    --> iP : ∫ (t : ℝ) in 0..2 * π, P t = 2 * π * ↑n
    obtain ⟨R, cR, hR, iR⟩ := h1
    --> R : ℝ → ℝ;  cR : Continuous R;  hR : ∀ (t : ℝ), sin (↑(n + 1) * t / 2) ^ 2 = R t * sin (t / 2) ^ 2
    --> iR : ∫ (t : ℝ) in 0..2 * π, R t = 2 * π * ↑(n + 1)
    refine ⟨fun t => 2 * R t - P t + 2 * cos ((n + 1 : ℕ) * t), by fun_prop, fun t => ?_, ?_⟩
    --> t : ℝ
    --> ⊢ sin (↑(n + 2) * t / 2) ^ 2 = (fun t => 2 * R t - P t + 2 * cos (↑(n + 1) * t)) t * sin (t / 2) ^ 2
    · have e : ∀ x, sin (x / 2) ^ 2 = (1 - cos x) / 2 := fun x => by
        --> x : ℝ  ⊢ sin (x / 2) ^ 2 = (1 - cos x) / 2
        rw [sin_sq, cos_sq, mul_div_cancel₀ _ two_ne_zero]; /-> ⊢ 1 - (1 / 2 + cos x / 2) = (1 - cos x) / 2 -/ ring
      have a := hP t
      --> a : sin (↑n * t / 2) ^ 2 = P t * sin (t / 2) ^ 2
      have b := hR t
      --> b : sin (↑(n + 1) * t / 2) ^ 2 = R t * sin (t / 2) ^ 2
      have c := cos_add ((n + 1 : ℕ) * t) t
      --> c : cos (↑(n + 1) * t + t) = cos (↑(n + 1) * t) * cos t - sin (↑(n + 1) * t) * sin t
      have d := cos_sub ((n + 1 : ℕ) * t) t
      --> d : cos (↑(n + 1) * t - t) = cos (↑(n + 1) * t) * cos t + sin (↑(n + 1) * t) * sin t
      rw [show ((n + 1 : ℕ) : ℝ) * t + t = (n + 2 : ℕ) * t by push_cast; ring] at c
      --> c : cos (↑(n + 2) * t) = cos (↑(n + 1) * t) * cos t - sin (↑(n + 1) * t) * sin t
      rw [show ((n + 1 : ℕ) : ℝ) * t - t = n * t by push_cast; ring] at d
      --> d : cos (↑n * t) = cos (↑(n + 1) * t) * cos t + sin (↑(n + 1) * t) * sin t
      simp only [e] at a b ⊢
      --> a : (1 - cos (↑n * t)) / 2 = P t * ((1 - cos t) / 2)
      --> b : (1 - cos (↑(n + 1) * t)) / 2 = R t * ((1 - cos t) / 2)
      --> ⊢ (1 - cos (↑(n + 2) * t)) / 2 = (2 * R t - P t + 2 * cos (↑(n + 1) * t)) * ((1 - cos t) / 2)
      linear_combination 2 * b - a - (c + d) / 2
    --> ⊢ ∫ (t : ℝ) in 0..2 * π, (fun t => 2 * R t - P t + 2 * cos (↑(n + 1) * t)) t = 2 * π * ↑(n + 2)
    · rw [intervalIntegral.integral_add, intervalIntegral.integral_sub, intervalIntegral.integral_const_mul, intervalIntegral.integral_const_mul, iP, iR,
        intervalIntegral.integral_comp_mul_left cos (by positivity), integral_cos, sin_periodic.nat_mul_eq]
      --> ⊢ 2 * (2 * π * ↑(n + 1)) - 2 * π * ↑n + 2 * (↑(n + 1))⁻¹ • (sin 0 - sin (↑(n + 1) * 0)) = 2 * π * ↑(n + 2)
      · simp; /-> ⊢ 2 * (2 * π * (↑n + 1)) - 2 * π * ↑n = 2 * π * (↑n + 2) -/ ring
      --> ⊢ IntervalIntegrable (fun x => 2 * R x) volume 0 (2 * π)
      all_goals exact Continuous.intervalIntegrable (by fun_prop) _ _

lemma fejer (n : ℤ) : Integrable (fun t => sin (n * t / 2) ^ 2 / sin (t / 2) ^ 2) μ1 ∧
    ∫ t, sin (n * t / 2) ^ 2 / sin (t / 2) ^ 2 ∂μ1 = 2 * π * |(n : ℝ)| := by
  obtain ⟨P, cP, hP, iP⟩ := fejer_nat n.natAbs
  --> P : ℝ → ℝ;  cP : Continuous P;  hP : ∀ (t : ℝ), sin (↑n.natAbs * t / 2) ^ 2 = P t * sin (t / 2) ^ 2
  --> iP : ∫ (t : ℝ) in 0..2 * π, P t = 2 * π * ↑n.natAbs
  rw [Nat.cast_natAbs, Int.cast_abs] at hP iP
  --> hP : ∀ (t : ℝ), sin (|↑n| * t / 2) ^ 2 = P t * sin (t / 2) ^ 2
  --> iP : ∫ (t : ℝ) in 0..2 * π, P t = 2 * π * |↑n|
  have : P =ᵐ[μ1] fun t => sin (n * t / 2) ^ 2 / sin (t / 2) ^ 2 := by
    rw [μ1, ← Measure.restrict_congr_set Ioo_ae_eq_Ioc]
    --> ⊢ P =ᵐ[volume.restrict (Ioo 0 (2 * π))] fun t => sin (↑n * t / 2) ^ 2 / sin (t / 2) ^ 2
    filter_upwards [ae_restrict_mem measurableSet_Ioo] with t ht
    --> t : ℝ;  ht : t ∈ Ioo 0 (2 * π)  ⊢ P t = sin (↑n * t / 2) ^ 2 / sin (t / 2) ^ 2
    have : 0 < sin (t / 2) := sin_pos_of_pos_of_lt_pi (by linarith [ht.1]) (by linarith [ht.2])
    rw [eq_div_iff (by positivity), ← hP]
    --> ⊢ sin (|↑n| * t / 2) ^ 2 = sin (↑n * t / 2) ^ 2
    rcases abs_choice (n : ℝ) with h | h <;> simp [h, neg_div]
  exact ⟨Integrable.congr cP.integrableOn_Ioc this, by rw [← integral_congr_ae this, int_μ1, iP]⟩

lemma int_abs_le_sq (n : ℤ) : |(n : ℝ)| ≤ |(n : ℝ)| ^ 2 := by exact_mod_cast Int.le_self_sq |n|

lemma douglas {f} (hf : Nice f) : HasSum (fun n : ℤ => |(n : ℝ)| * ‖co f n‖ ^ 2) (QQ f / 4) := by
  have hc := hf.cont
  --> hc : Continuous f
  have hπ := pi_pos
  --> hπ : 0 < π
  have hs : Summable fun n : ℤ => |(n : ℝ)| * ‖co f n‖ ^ 2 :=
    (parseval hf.dcont).summable.of_nonneg_of_le (fun n => by positivity) fun n => by
      --> n : ℤ  ⊢ |↑n| * ‖co f n‖ ^ 2 ≤ ‖co (deriv f) n‖ ^ 2
      rw [co_deriv hf, mul_pow]; gcongr; /-> ⊢ |↑n| ≤ |↑n| ^ 2 -/ exact int_abs_le_sq n
  have e : ∀ n : ℤ, ∫ t, ‖co f n‖ ^ 2 / (2 * π) * (sin (n * t / 2) ^ 2 / sin (t / 2) ^ 2) ∂μ1 = |(n : ℝ)| * ‖co f n‖ ^ 2 := fun n => by
    --> n : ℤ
    --> ⊢ ∫ (t : ℝ), ‖co f n‖ ^ 2 / (2 * π) * (sin (↑n * t / 2) ^ 2 / sin (t / 2) ^ 2) ∂μ1 = |↑n| * ‖co f n‖ ^ 2
    rw [integral_const_mul, (fejer n).2]; /-> ⊢ ‖co f n‖ ^ 2 / (2 * π) * (2 * π * |↑n|) = |↑n| * ‖co f n‖ ^ 2 -/ field_simp
  have := hasSum_integral_of_summable_integral_norm (fun n => (fejer n).1.const_mul (‖co f n‖ ^ 2 / (2 * π)))
    (hs.congr fun n => by rw [← e]; congr 1; ext t; /-> n : ℤ;  t : ℝ  ⊢ ‖co f n‖ ^ 2 / (2 * π) * (sin (↑n * t / 2) ^ 2 / sin (t / 2) ^ 2) = ‖‖co f n‖ ^ 2 / (2 * π) * (sin (↑n * t / 2) ^ 2 / sin (t / 2) ^ 2)‖ -/ rw [norm_of_nonneg (by positivity)])
  --> this : HasSum (fun x => ∫ (a : ℝ), ‖co f x‖ ^ 2 / (2 * π) * (sin (↑x * a / 2) ^ 2 / sin (a / 2) ^ 2) ∂μ1) (∫ (a : ℝ), ∑' (i : ℤ), ‖co f i‖ ^ 2 / (2 * π) * (sin (↑i * a / 2) ^ 2 / sin (a / 2) ^ 2) ∂μ1)
  simp only [e] at this
  --> this : HasSum (fun x => |↑x| * ‖co f x‖ ^ 2) …
  refine hasSum_of this (fun _ => rfl) ?_
  --> ⊢ QQ f / 4 = ∫ (a : ℝ), ∑' (i : ℤ), ‖co f i‖ ^ 2 / (2 * π) * (sin (↑i * a / 2) ^ 2 / sin (a / 2) ^ 2) ∂μ1
  have h1 : QQ f = ∫ x, ∫ t, ker f (x, x - t) ∂μ1 ∂μ1 := by
    rw [QQ, integral_prod _ (ker_int hf)]
    --> ⊢ ∫ (x : ℝ), ∫ (y : ℝ), ker f (x, y) ∂μ1 ∂μ1 = ∫ (x : ℝ), ∫ (t : ℝ), ker f (x, x - t) ∂μ1 ∂μ1
    congr 1; ext x
    --> x : ℝ  ⊢ ∫ (y : ℝ), ker f (x, y) ∂μ1 = ∫ (t : ℝ), ker f (x, x - t) ∂μ1
    have hp : Periodic (fun y => ker f (x, y)) (2 * π) := fun y => by
      --> y : ℝ  ⊢ (fun y => ker f (x, y)) (y + 2 * π) = (fun y => ker f (x, y)) y
      simp only [ker, hf.2 y]; rw [show (x - (y + 2 * π)) / 2 = (x - y) / 2 - π by ring]; /-> ⊢ (f x - f y) ^ 2 / sin ((x - y) / 2 - π) ^ 2 = (f x - f y) ^ 2 / sin ((x - y) / 2) ^ 2 -/ simp
    rw [int_μ1, int_μ1, intervalIntegral.integral_comp_sub_left (fun y => ker f (x, y))]
    --> ⊢ ∫ (x_1 : ℝ) in 0..2 * π, ker f (x, x_1) = ∫ (x_1 : ℝ) in x - 2 * π..x - 0, ker f (x, x_1)
    simpa using hp.intervalIntegral_add_eq 0 (x - 2 * π)
  obtain ⟨C, hC⟩ := ker_bdd hf
  --> C : ℝ;  hC : ∀ (z : ℝ × ℝ), ‖ker f z‖ ≤ C
  rw [h1, integral_integral_swap (f := fun x t => ker f (x, x - t))
    (Integrable.of_bound ((ker_meas hf).comp (by fun_prop : Measurable fun z : ℝ × ℝ => (z.1, z.1 - z.2))).aestronglyMeasurable C (.of_forall fun z => hC _)), ← integral_div]
  --> ⊢ ∫ (a : ℝ), (∫ (x : ℝ), ker f (x, x - a) ∂μ1) / 4 ∂μ1 = …
  congr 1; ext t
  --> t : ℝ
  --> ⊢ (∫ (x : ℝ), ker f (x, x - t) ∂μ1) / 4 = ∑' (i : ℤ), ‖co f i‖ ^ 2 / (2 * π) * (sin (↑i * t / 2) ^ 2 / sin (t / 2) ^ 2)
  have := (parseval (f := fun x => f x + -1 * f (x - t)) (by fun_prop)).mul_right ((8 * π)⁻¹ / sin (t / 2) ^ 2)
  --> this : HasSum (fun i => ‖co (fun x => f x + -1 * f (x - t)) i‖ ^ 2 * ((8 * π)⁻¹ / sin (t / 2) ^ 2)) ((2 * π * ∫ (x : ℝ) in 0..2 * π, (f x + -1 * f (x - t)) ^ 2) * ((8 * π)⁻¹ / sin (t / 2) ^ 2))
  simp only [co_shift hf] at this
  --> this : HasSum (fun i => 4 * sin (↑i * t / 2) ^ 2 * ‖co f i‖ ^ 2 * ((8 * π)⁻¹ / sin (t / 2) ^ 2)) …
  symm
  --> ⊢ … = (∫ (x : ℝ), ker f (x, x - t) ∂μ1) / 4
  convert this.tsum_eq using 1
  --> ⊢ … = ∑' (b : ℤ), 4 * sin (↑b * t / 2) ^ 2 * ‖co f b‖ ^ 2 * ((8 * π)⁻¹ / sin (t / 2) ^ 2)
  · congr 1; ext n; /-> n : ℤ  ⊢ ‖co f n‖ ^ 2 / (2 * π) * (sin (↑n * t / 2) ^ 2 / sin (t / 2) ^ 2) = 4 * sin (↑n * t / 2) ^ 2 * ‖co f n‖ ^ 2 * ((8 * π)⁻¹ / sin (t / 2) ^ 2) -/ ring
  --> ⊢ … = (2 * π * ∫ (x : ℝ) in 0..2 * π, (f x + -1 * f (x - t)) ^ 2) * ((8 * π)⁻¹ / sin (t / 2) ^ 2)
  · simp only [ker, sub_sub_cancel, int_μ1, intervalIntegral.integral_div, neg_one_mul, ← sub_eq_add_neg]
    --> ⊢ (∫ (x : ℝ) in 0..2 * π, (f x - f (x - t)) ^ 2) / sin (t / 2) ^ 2 / 4 = (2 * π * ∫ (x : ℝ) in 0..2 * π, (f x - f (x - t)) ^ 2) * ((8 * π)⁻¹ / sin (t / 2) ^ 2)
    field_simp; /-> ⊢ … * 8 / sin (t / 2) ^ 2 = (2 * …) * 4 / sin (t / 2) ^ 2 -/ ring

lemma QQ_le {f} (hf : Nice f) {w : ℝ} (hw : 0 < w) :
    QQ f ≤ 4 * π * (w * (∫ x in 0..2 * π, f x ^ 2) + (∫ x in 0..2 * π, deriv f x ^ 2) / w) := by
  have := hasSum_le (fun n => ?_) ((douglas hf).mul_left 2) (((parseval hf.cont).mul_left w).add ((parseval hf.dcont).div_const w))
  --> this : 2 * (QQ f / 4) ≤ w * (2 * π * ∫ (x : ℝ) in 0..2 * π, f x ^ 2) + (2 * π * ∫ (x : ℝ) in 0..2 * π, deriv f x ^ 2) / w
  · linear_combination 2 * this
  --> n : ℤ  ⊢ 2 * (|↑n| * ‖co f n‖ ^ 2) ≤ w * ‖co f n‖ ^ 2 + ‖co (deriv f) n‖ ^ 2 / w
  · rw [co_deriv hf, ← sub_le_iff_le_add', le_div_iff₀ hw]
    --> ⊢ (2 * (|↑n| * ‖co f n‖ ^ 2) - w * ‖co f n‖ ^ 2) * w ≤ (|↑n| * ‖co f n‖) ^ 2
    nlinarith [sq_nonneg ((|(n : ℝ)| - w) * ‖co f n‖)]

lemma cs_aux {X A B : ℝ} (hA : 0 ≤ A) (h : ∀ a, 2 * a * X ≤ a ^ 2 * A + B) : |X| ≤ √A * √B := by
  have := discrim_le_zero (a := A) (b := -2 * X) (c := B) (fun a => by nlinarith [h a])
  --> this : discrim A (-2 * X) B ≤ 0
  rw [← sqrt_mul hA]; apply abs_le_sqrt; unfold discrim at this; /-> this : (-2 * X) ^ 2 - 4 * A * B ≤ 0  ⊢ X ^ 2 ≤ A * B -/ nlinarith

def nr (f : ℝ → ℝ) : ℝ := √(QQ f)
def bb (f h : ℝ → ℝ) : ℝ := ∫ x in 0..2 * π, f x * deriv h (-x)

lemma bb_le {f h} (hf : Nice f) (hh : Nice h) : |bb f h| ≤ nr f * nr h / (8 * π) := by
  have cf := hf.cont
  --> cf : Continuous f
  have ch : Continuous fun x => deriv h (-x) := hh.dcont.comp continuous_neg
  have hr : ∀ n, ‖co (fun x => deriv h (-x)) n‖ = |(n : ℝ)| * ‖co h (-n)‖ := fun n => by
    --> n : ℤ  ⊢ ‖co (fun x => deriv h (-x)) n‖ = |↑n| * ‖co h (-n)‖
    have hp : Periodic (fun x => wav (-n) x * ((deriv h x : ℝ) : ℂ)) (2 * π) := fun x => by simp only [wav_add, wav_two_pi, hh.dper x, mul_one]
    have := hp.intervalIntegral_add_eq 0 (-(2 * π))
    --> this : ∫ (x : ℝ) in 0..0 + 2 * π, wav (-n) x * ↑(deriv h x) = ∫ (x : ℝ) in -(2 * π)..-(2 * π) + 2 * π, wav (-n) x * ↑(deriv h x)
    rw [zero_add, show -(2 * π) + 2 * π = -0 by ring, ← intervalIntegral.integral_comp_neg] at this
    --> this : ∫ (x : ℝ) in 0..2 * π, wav (-n) x * ↑(deriv h x) = ∫ (x : ℝ) in 0..2 * π, wav (-n) (-x) * ↑(deriv h (-x))
    rw [← abs_neg, ← Int.cast_neg, ← co_deriv hh, co, co, this]; /-> ⊢ ‖∫ (x : ℝ) in 0..2 * π, wav n x * ↑(deriv h (-x))‖ = ‖∫ (x : ℝ) in 0..2 * π, wav (-n) (-x) * ↑(deriv h (-x))‖ -/ simp [wav]
  rw [le_div_iff₀ (by positivity), ← abs_of_pos (by positivity : 0 < 8 * π), ← abs_mul]
  --> ⊢ |bb f h * (8 * π)| ≤ nr f * nr h
  refine cs_aux (QQ_nonneg f) fun a => ?_
  --> a : ℝ  ⊢ 2 * a * (bb f h * (8 * π)) ≤ a ^ 2 * QQ f + QQ h
  have p1 := parseval (f := fun x => deriv h (-x) + a * f x) (by fun_prop)
  --> p1 : HasSum (fun n => ‖co (fun x => deriv h (-x) + a * f x) n‖ ^ 2) (2 * π * ∫ (x : ℝ) in 0..2 * π, (deriv h (-x) + a * f x) ^ 2)
  have p2 := parseval (f := fun x => deriv h (-x) + -a * f x) (by fun_prop)
  --> p2 : HasSum (fun n => ‖co (fun x => deriv h (-x) + -a * f x) n‖ ^ 2) (2 * π * ∫ (x : ℝ) in 0..2 * π, (deriv h (-x) + -a * f x) ^ 2)
  have := hasSum_le (fun n => ?_) (p1.sub p2) ((((douglas hf).mul_left (a ^ 2)).add ((Equiv.neg ℤ).hasSum_iff.2 (douglas hh))).mul_left 2)
  --> this : (2 * π * ∫ (x : ℝ) in 0..2 * π, (deriv h (-x) + a * f x) ^ 2) - 2 * π * ∫ (x : ℝ) in 0..2 * π, (deriv h (-x) + -a * f x) ^ 2 ≤ 2 * (a ^ 2 * (QQ f / 4) + QQ h / 4)
  · rw [← mul_sub, ← intervalIntegral.integral_sub (Continuous.intervalIntegrable (by fun_prop) _ _) (Continuous.intervalIntegrable (by fun_prop) _ _)] at this
    --> this : 2 * π * ∫ (x : ℝ) in 0..2 * π, (deriv h (-x) + a * f x) ^ 2 - (deriv h (-x) + -a * f x) ^ 2 ≤ 2 * (a ^ 2 * (QQ f / 4) + QQ h / 4)
    simp only [show ∀ u v : ℝ, (u + a * v) ^ 2 - (u + -a * v) ^ 2 = 4 * a * (v * u) by intros; ring, intervalIntegral.integral_const_mul] at this
    --> this : 2 * π * (4 * a * ∫ (x : ℝ) in 0..2 * π, f x * deriv h (-x)) ≤ 2 * (a ^ 2 * (QQ f / 4) + QQ h / 4)
    unfold bb; /-> ⊢ 2 * a * ((∫ (x : ℝ) in 0..2 * π, f x * deriv h (-x)) * (8 * π)) ≤ a ^ 2 * QQ f + QQ h -/ linarith
  --> n : ℤ
  --> ⊢ ‖co (fun x => deriv h (-x) + a * f x) n‖ ^ 2 - ‖co (fun x => deriv h (-x) + -a * f x) n‖ ^ 2 ≤ 2 * (a ^ 2 * (|↑n| * ‖co f n‖ ^ 2) + ((fun n => |↑n| * ‖co h n‖ ^ 2) ∘ ⇑(Equiv.neg ℤ)) n)
  · simp only [co_lin ch cf, comp_apply, Equiv.neg_apply, Int.cast_neg, abs_neg, Complex.ofReal_neg, neg_mul (a : ℂ), ← sub_eq_add_neg]
    --> ⊢ ‖co (fun x => deriv h (-x)) n + ↑a * co f n‖ ^ 2 - ‖co (fun x => deriv h (-x)) n - ↑a * co f n‖ ^ 2 ≤ 2 * (a ^ 2 * (|↑n| * ‖co f n‖ ^ 2) + |↑n| * ‖co h (-n)‖ ^ 2)
    rw [norm_add_sq_real, norm_sub_sq_real]
    --> ⊢ ‖co (fun x => deriv h (-x)) n‖ ^ 2 + 2 * inner ℝ (co (fun x => deriv h (-x)) n) (↑a * co f n) + ‖↑a * co f n‖ ^ 2 - (‖co (fun x => deriv h (-x)) n‖ ^ 2 - 2 * inner ℝ (co (fun x => deriv h (-x)) n) (↑a * co f n) + ‖↑a * co f n‖ ^ 2) ≤ …
    have := real_inner_le_norm (co (fun x => deriv h (-x)) n) (a * co f n)
    --> this : inner ℝ (co (fun x => deriv h (-x)) n) (↑a * co f n) ≤ ‖co (fun x => deriv h (-x)) n‖ * ‖↑a * co f n‖
    rw [hr, norm_mul, Complex.norm_real, norm_eq_abs] at this
    --> this : inner ℝ (co (fun x => deriv h (-x)) n) (↑a * co f n) ≤ |↑n| * ‖co h (-n)‖ * (|a| * ‖co f n‖)
    rw [← sq_abs a]
    --> ⊢ … ≤ 2 * (|a| ^ 2 * (|↑n| * ‖co f n‖ ^ 2) + |↑n| * ‖co h (-n)‖ ^ 2)
    nlinarith [mul_nonneg (abs_nonneg (n : ℝ)) (sq_nonneg (|a| * ‖co f n‖ - ‖co h (-n)‖))]

lemma nr_smul (f : ℝ → ℝ) (c : ℝ) : nr (fun x => c * f x) = |c| * nr f := by
  have : ker (fun x => c * f x) = fun z => c ^ 2 * ker f z := by ext z; unfold ker; /-> z : ℝ × ℝ  ⊢ ((fun x => c * f x) z.1 - (fun x => c * f x) z.2) ^ 2 / sin ((z.1 - z.2) / 2) ^ 2 = c ^ 2 * ((f z.1 - f z.2) ^ 2 / sin ((z.1 - z.2) / 2) ^ 2) -/ ring
  rw [nr, QQ, this, integral_const_mul, sqrt_mul (sq_nonneg c), sqrt_sq_eq_abs]; /-> ⊢ |c| * √(∫ (a : ℝ × ℝ), ker f a ∂μ1.prod μ1) = |c| * nr f -/ rfl

lemma nr_add {f h} (hf : Nice f) (hh : Nice h) : nr (fun x => f x + h x) ≤ nr f + nr h := by
  have i1 := ker_int hf
  --> i1 : Integrable (ker f) (μ1.prod μ1)
  have i2 := ker_int hh
  --> i2 : Integrable (ker h) (μ1.prod μ1)
  have := cs_aux (X := (QQ (fun x => f x + h x) - QQ f - QQ h) / 2) (B := QQ h) (QQ_nonneg f) fun a => by
    --> a : ℝ  ⊢ 2 * a * (((QQ fun x => f x + h x) - QQ f - QQ h) / 2) ≤ a ^ 2 * QQ f + QQ h
    have := integral_mono ((ker_int (hf.add hh)).const_mul a) ((i1.const_mul (a ^ 2 + a)).add (i2.const_mul (1 + a))) fun z => by
      --> z : ℝ × ℝ
      --> ⊢ a * ker (fun x => f x + h x) z ≤ ((fun x => (a ^ 2 + a) * ker f x) + fun x => (1 + a) * ker h x) z
      have := ker_nonneg (fun x => a * f x - h x) z
      --> this : 0 ≤ ker (fun x => a * f x - h x) z
      simp only [ker, Pi.add_apply] at this ⊢; /-> this : 0 ≤ (a * f z.1 - h z.1 - (a * f z.2 - h z.2)) ^ 2 / sin ((z.1 - z.2) / 2) ^ 2  ⊢ a * ((f z.1 + h z.1 - (f z.2 + h z.2)) ^ 2 / sin ((z.1 - z.2) / 2) ^ 2) ≤ (a ^ 2 + a) * ((f z.1 - f z.2) ^ 2 / sin ((z.1 - z.2) / 2) ^ 2) + (1 + a) * ((h z.1 - h z.2) ^ 2 / sin ((z.1 - z.2) / 2) ^ 2) -/ linear_combination this
    --> this : ∫ (x : ℝ × ℝ), a * ker (fun x => f x + h x) x ∂μ1.prod μ1 ≤ ∫ (x : ℝ × ℝ), ((fun x => (a ^ 2 + a) * ker f x) + fun x => (1 + a) * ker h x) x ∂μ1.prod μ1
    rw [integral_add' (i1.const_mul _) (i2.const_mul _)] at this
    --> this : … ≤ ∫ (a_1 : ℝ × ℝ), (a ^ 2 + a) * ker f a_1 ∂μ1.prod μ1 + ∫ (a_1 : ℝ × ℝ), (1 + a) * ker h a_1 ∂μ1.prod μ1
    simp only [integral_const_mul] at this
    --> this : a * ∫ (a : ℝ × ℝ), ker (fun x => f x + h x) a ∂μ1.prod μ1 ≤ (a ^ 2 + a) * ∫ (a : ℝ × ℝ), ker f a ∂μ1.prod μ1 + (1 + a) * ∫ (a : ℝ × ℝ), ker h a ∂μ1.prod μ1
    unfold QQ; /-> ⊢ 2 * a * ((∫ (z : ℝ × ℝ), ker (fun x => f x + h x) z ∂μ1.prod μ1 - ∫ (z : ℝ × ℝ), ker f z ∂μ1.prod μ1 - ∫ (z : ℝ × ℝ), ker h z ∂μ1.prod μ1) / 2) ≤ a ^ 2 * ∫ (z : ℝ × ℝ), ker f z ∂μ1.prod μ1 + ∫ (z : ℝ × ℝ), ker h z ∂μ1.prod μ1 -/ linarith
  --> this : |((QQ fun x => f x + h x) - QQ f - QQ h) / 2| ≤ √(QQ f) * √(QQ h)
  refine sqrt_le_iff.2 ⟨by unfold nr; positivity, ?_⟩
  --> ⊢ (QQ fun x => f x + h x) ≤ (nr f + nr h) ^ 2
  unfold nr; /-> ⊢ (QQ fun x => f x + h x) ≤ (√(QQ f) + √(QQ h)) ^ 2 -/ nlinarith [le_of_abs_le this, sq_sqrt (QQ_nonneg f), sq_sqrt (QQ_nonneg h)]

lemma nr_lin {f h} (hf : Nice f) (hh : Nice h) (a b : ℝ) {g : ℝ → ℝ} (hg : ∀ x, g x = a * f x + b * h x) : nr g ≤ |a| * nr f + |b| * nr h := by
  rw [funext hg, ← nr_smul, ← nr_smul]; /-> ⊢ (nr fun x => a * f x + b * h x) ≤ (nr fun x => a * f x) + nr fun x => b * h x -/ exact nr_add (hf.smul a) (hh.smul b)

lemma log_sum {M : ℝ} (hM : 0 < M) : ∃ s ≤ 4 * log (1 + M), HasSum (fun n : ℤ => 1 / (|(n : ℝ)| + |(n : ℝ)| ^ 2 / M)) s := by
  have h : ∀ N, ∑ n ∈ Finset.range N, 1 / (((n : ℝ) + 1) + ((n : ℝ) + 1) ^ 2 / M) ≤ 2 * log (1 + M) - 2 * log (1 + M / (N + 1)) := by
    intro N
    --> N : ℕ
    induction N with
    --> ⊢ ∑ n ∈ Finset.range 0, 1 / (↑n + 1 + (↑n + 1) ^ 2 / M) ≤ 2 * log (1 + M) - 2 * log (1 + M / (↑0 + 1))
    | zero => simp
    | succ N ih =>
      --> ih : ∑ n ∈ Finset.range N, 1 / (↑n + 1 + (↑n + 1) ^ 2 / M) ≤ 2 * log (1 + M) - 2 * log (1 + M / (↑N + 1))
      --> ⊢ ∑ n ∈ Finset.range (N + 1), 1 / (↑n + 1 + (↑n + 1) ^ 2 / M) ≤ 2 * log (1 + M) - 2 * log (1 + M / (↑(N + 1) + 1))
      rw [Finset.sum_range_succ]; push_cast
      --> ⊢ ∑ x ∈ Finset.range N, 1 / (↑x + 1 + (↑x + 1) ^ 2 / M) + 1 / (↑N + 1 + (↑N + 1) ^ 2 / M) ≤ 2 * log (1 + M) - 2 * log (1 + M / (↑N + 1 + 1))
      have hx : (1 : ℝ) ≤ N + 1 := by simp
      generalize (N : ℝ) + 1 = x at *
      --> x : ℝ
      --> ih : ∑ n ∈ Finset.range N, 1 / (↑n + 1 + (↑n + 1) ^ 2 / M) ≤ 2 * log (1 + M) - 2 * log (1 + M / x)
      --> hx : 1 ≤ x  ⊢ … + 1 / (x + x ^ 2 / M) ≤ 2 * log (1 + M) - 2 * log (1 + M / (x + 1))
      have h1 := one_sub_inv_le_log_of_pos (x := (1 + M / x) / (1 + M / (x + 1))) (by positivity)
      --> h1 : 1 - ((1 + M / x) / (1 + M / (x + 1)))⁻¹ ≤ log ((1 + M / x) / (1 + M / (x + 1)))
      rw [log_div (by positivity) (by positivity)] at h1
      --> h1 : 1 - ((1 + M / x) / (1 + M / (x + 1)))⁻¹ ≤ log (1 + M / x) - log (1 + M / (x + 1))
      have h2 : 1 / (x + x ^ 2 / M) ≤ 2 * (1 - ((1 + M / x) / (1 + M / (x + 1)))⁻¹) := by
        rw [show 2 * (1 - ((1 + M / x) / (1 + M / (x + 1)))⁻¹) = 1 / (x + x ^ 2 / M) * (2 * x / (x + 1)) by field_simp; /-> ⊢ ((x + M) * (x + 1) - x * (x + 1 + M)) * (M + x) = M * (x + M) -/ ring]
        --> ⊢ 1 / (x + x ^ 2 / M) ≤ 1 / (x + x ^ 2 / M) * (2 * x / (x + 1))
        exact le_mul_of_one_le_right (by positivity) ((one_le_div (by positivity)).2 (by linarith))
      linarith
  have h' : ∀ N, ∑ n ∈ Finset.range N, 1 / (((n : ℝ) + 1) + ((n : ℝ) + 1) ^ 2 / M) ≤ 2 * log (1 + M) := fun N => by
    --> N : ℕ  ⊢ ∑ n ∈ Finset.range N, 1 / (↑n + 1 + (↑n + 1) ^ 2 / M) ≤ 2 * log (1 + M)
    have : 0 ≤ log (1 + M / (N + 1)) := log_nonneg (le_add_of_nonneg_right (by positivity))
    linarith [h N]
  have hs := (summable_of_sum_range_le (fun n => by positivity) h').hasSum
  --> hs : HasSum (fun i => 1 / (↑i + 1 + (↑i + 1) ^ 2 / M)) (∑' (b : ℕ), 1 / (↑b + 1 + (↑b + 1) ^ 2 / M))
  have ht := Real.tsum_le_of_sum_range_le (fun n => by positivity) h'
  --> ht : ∑' (n : ℕ), 1 / (↑n + 1 + (↑n + 1) ^ 2 / M) ≤ 2 * log (1 + M)
  refine ⟨_, ?_, HasSum.of_add_one_of_neg_add_one (hs.congr_fun fun n => ?_) (hs.congr_fun fun n => ?_)⟩
  --> ⊢ ∑' (b : ℕ), 1 / (↑b + 1 + (↑b + 1) ^ 2 / M) + 1 / (|↑0| + |↑0| ^ 2 / M) + ∑' (b : ℕ), 1 / (↑b + 1 + (↑b + 1) ^ 2 / M) ≤ 4 * log (1 + M)
  · simp only [Int.cast_zero, abs_zero]; norm_num at ht ⊢; /-> ht : ∑' (n : ℕ), (↑n + 1 + (↑n + 1) ^ 2 / M)⁻¹ ≤ 2 * log (1 + M)  ⊢ ∑' (b : ℕ), (↑b + 1 + (↑b + 1) ^ 2 / M)⁻¹ + ∑' (b : ℕ), (↑b + 1 + (↑b + 1) ^ 2 / M)⁻¹ ≤ 4 * log (1 + M) -/ linarith
  --> n : ℕ  ⊢ 1 / (|↑(↑n + 1)| + |↑(↑n + 1)| ^ 2 / M) = 1 / (↑n + 1 + (↑n + 1) ^ 2 / M)
  · push_cast; /-> ⊢ 1 / (|↑n + 1| + |↑n + 1| ^ 2 / M) = 1 / (↑n + 1 + (↑n + 1) ^ 2 / M) -/ rw [abs_of_pos (by positivity)]
  --> n : ℕ  ⊢ 1 / (|↑(-(↑n + 1))| + |↑(-(↑n + 1))| ^ 2 / M) = 1 / (↑n + 1 + (↑n + 1) ^ 2 / M)
  · push_cast; /-> ⊢ 1 / (|(-(↑n + 1))| + |(-(↑n + 1))| ^ 2 / M) = 1 / (↑n + 1 + (↑n + 1) ^ 2 / M) -/ rw [abs_neg, abs_of_pos (by positivity)]

/-- The inequality of Brezis and Gallouet. -/
lemma sup_le {f} (hf : Nice f) {a M : ℝ} (ha : 0 < a) (hM : 0 < M) (x : ℝ) :
    |2 * π * f x - ∫ x in 0..2 * π, f x| ≤ a * (QQ f / 4 + 2 * π * (∫ x in 0..2 * π, deriv f x ^ 2) / M) + log (1 + M) / a := by
  have : Fact (0 < 2 * π) := ⟨two_pi_pos⟩
  obtain ⟨s, hs, hS⟩ := log_sum hM
  --> s : ℝ;  hs : s ≤ 4 * log (1 + M);  hS : HasSum (fun n => 1 / (|↑n| + |↑n| ^ 2 / M)) s
  have hB := (((douglas hf).add ((parseval hf.dcont).div_const M)).mul_left a).add (hS.div_const (4 * a))
  --> hB : HasSum (fun b => a * (|↑b| * ‖co f b‖ ^ 2 + ‖co (deriv f) b‖ ^ 2 / M) + 1 / (|↑b| + |↑b| ^ 2 / M) / (4 * a)) (a * (QQ f / 4 + (2 * π * ∫ (x : ℝ) in 0..2 * π, deriv f x ^ 2) / M) + s / (4 * a))
  have hle : ∀ n : ℤ, n ≠ 0 → ‖co f n‖ ≤ a * (|(n : ℝ)| * ‖co f n‖ ^ 2 + ‖co (deriv f) n‖ ^ 2 / M) + 1 / (|(n : ℝ)| + |(n : ℝ)| ^ 2 / M) / (4 * a) := by
    intro n hn
    --> n : ℤ;  hn : n ≠ 0
    have hw : 0 < |(n : ℝ)| + |(n : ℝ)| ^ 2 / M := by positivity
    rw [co_deriv hf, show |(n : ℝ)| * ‖co f n‖ ^ 2 + (|(n : ℝ)| * ‖co f n‖) ^ 2 / M = (|(n : ℝ)| + |(n : ℝ)| ^ 2 / M) * ‖co f n‖ ^ 2 by ring]
    --> ⊢ ‖co f n‖ ≤ a * ((|↑n| + |↑n| ^ 2 / M) * ‖co f n‖ ^ 2) + 1 / (|↑n| + |↑n| ^ 2 / M) / (4 * a)
    generalize |(n : ℝ)| + |(n : ℝ)| ^ 2 / M = w at *
    --> w : ℝ;  hw : 0 < w  ⊢ ‖co f n‖ ≤ a * (w * ‖co f n‖ ^ 2) + 1 / w / (4 * a)
    rw [div_div, ← sub_le_iff_le_add', le_div_iff₀ (by positivity)]
    --> ⊢ (‖co f n‖ - a * (w * ‖co f n‖ ^ 2)) * (w * (4 * a)) ≤ 1
    nlinarith [sq_nonneg (2 * a * w * ‖co f n‖ - 1)]
  have hp : Periodic (fun x => ((2 * π * f x : ℝ) : ℂ)) (2 * π) := fun x => by simp only [hf.2 x]
  have hc := hf.cont
  --> hc : Continuous f
  let F : C(AddCircle (2 * π), ℂ) := ⟨hp.lift, continuous_coinduced_dom.2 (show Continuous fun x => ((2 * π * f x : ℝ) : ℂ) by fun_prop)⟩
  have hFx : ∀ x : ℝ, F x = ((2 * π * f x : ℝ) : ℂ) := fun x => rfl
  have hF : fourierCoeff F = co f := by
    ext n
    --> n : ℤ  ⊢ fourierCoeff (⇑F) n = co f n
    rw [fourierCoeff_eq_intervalIntegral _ _ 0, zero_add, ← intervalIntegral.integral_smul, co]
    --> ⊢ ∫ (x : ℝ) in 0..2 * π, (1 / (2 * π)) • (fourier (-n)) ↑x • F ↑x = ∫ (x : ℝ) in 0..2 * π, wav n x * ↑(f x)
    congr 1; ext x
    --> ⊢ (1 / (2 * π)) • (fourier (-n)) ↑x • F ↑x = wav n x * ↑(f x)
    have := Complex.ofReal_ne_zero.2 pi_ne_zero
    --> this : ↑π ≠ 0
    rw [fourier_wav _ _ _ rfl, hFx, Complex.real_smul, smul_eq_mul]; push_cast; /-> ⊢ 1 / (2 * ↑π) * (wav n x * (2 * ↑π * ↑(f x))) = wav n x * ↑(f x) -/ field_simp
  have h1 := has_pointwise_sum_fourier_series_of_summable (f := F)
    (hF ▸ hB.summable.of_norm_bounded_eventually ((Filter.eventually_cofinite_ne 0).mono hle)) x
  --> h1 : HasSum (fun i => fourierCoeff (⇑F) i • (fourier i) ↑x) (F ↑x)
  rw [hF] at h1
  --> h1 : HasSum (fun i => co f i • (fourier i) ↑x) (F ↑x)
  have h2 := (h1.update 0 0).norm_le_of_bounded hB fun n => by
    --> n : ℤ
    --> ⊢ ‖update (fun i => co f i • (fourier i) ↑x) 0 0 n‖ ≤ a * (|↑n| * ‖co f n‖ ^ 2 + ‖co (deriv f) n‖ ^ 2 / M) + 1 / (|↑n| + |↑n| ^ 2 / M) / (4 * a)
    by_cases hn : n = 0
    --> hn : n = 0
    · rw [hn, update_self, norm_zero]; /-> ⊢ 0 ≤ a * (|↑0| * ‖co f 0‖ ^ 2 + ‖co (deriv f) 0‖ ^ 2 / M) + 1 / (|↑0| + |↑0| ^ 2 / M) / (4 * a) -/ positivity
    --> hn : ¬n = 0
    · rw [update_of_ne hn, norm_smul, fourier_apply, Circle.norm_coe, mul_one]; /-> ⊢ ‖co f n‖ ≤ a * (|↑n| * ‖co f n‖ ^ 2 + ‖co (deriv f) n‖ ^ 2 / M) + 1 / (|↑n| + |↑n| ^ 2 / M) / (4 * a) -/ exact hle n hn
  --> h2 : ‖0 - co f 0 • (fourier 0) ↑x + F ↑x‖ ≤ a * (QQ f / 4 + (2 * π * ∫ (x : ℝ) in 0..2 * π, deriv f x ^ 2) / M) + s / (4 * a)
  have h3 : co f 0 = ((∫ x in 0..2 * π, f x : ℝ) : ℂ) := by simp [co, wav, intervalIntegral.integral_ofReal]
  rw [h3, fourier_zero, hFx, smul_eq_mul, mul_one, zero_sub, neg_add_eq_sub, ← Complex.ofReal_sub, Complex.norm_real] at h2
  --> h2 : ‖2 * π * f x - ∫ (x : ℝ) in 0..2 * π, f x‖ ≤ …
  refine h2.trans (add_le_add le_rfl ?_)
  --> ⊢ s / (4 * a) ≤ log (1 + M) / a
  rw [← div_div]; gcongr; /-> ⊢ s / 4 ≤ log (1 + M) -/ linarith

/-! ## The Markov operator, its spectral gap, and the second-order estimate -/

structure Sys where
  (q p mA fA mB fB : ℝ)
  (hq : 0 < q) (hp : 0 < p) (h1 : q = 1 - p) (hA : |mA| < 1) (hB : |mB| < 1)

lemma schur_one {f w : ℝ → ℝ} (hf : Nice f) (hw : Continuous w) (hp : Periodic w (2 * π)) (h0 : ∀ x, 0 < w x)
    (he : ∀ x, w (-x) = w x) {m : ℝ} (hm : |m| < 1) (φ : ℝ) :
    ∃ Z : ℝ × ℝ → ℝ, Integrable Z (μ1.prod μ1) ∧ ∫ z, Z z ∂μ1.prod μ1 = 0 ∧ ∀ z,
      2 * ((f z.1 - f z.2) * (f (gm m φ z.1) - f (gm m φ z.2))) / sin ((z.1 - z.2) / 2) ^ 2 ≤
      Z z + ker f z * ((√(gd m φ z.1) * w (gm m φ z.1) + √(gd m φ (-z.1)) * w (gm m φ (-z.1))) / w z.1) := by
  have c1 := gd_cont hm φ
  --> c1 : Continuous (gd m φ)
  have c2 := (gm_cd hm φ).continuous
  --> c2 : Continuous (gm m φ)
  let τ := fun x => √(gd m φ x) * w (gm m φ x) / w x
  have c3 : Continuous τ := Continuous.div (by fun_prop) hw fun x => (h0 x).ne'
  have p3 : Periodic τ (2 * π) := fun x => by simp only [τ, gd_per φ x, gm_per, hp _]
  have c4 : Continuous fun x => τ (-x) := c3.comp continuous_neg
  have p4 : Periodic (fun x => τ (-x)) (2 * π) := fun x => by simp only [neg_add', p3.sub_eq]
  obtain ⟨i1, e1⟩ := ker_inv hf c4 p4 hm φ
  --> i1 : Integrable (fun z => ker (fun x => f (gm m φ x)) z * τ (-gm m φ z.1)) (μ1.prod μ1)
  --> e1 : ∫ (z : ℝ × ℝ), ker (fun x => f (gm m φ x)) z * τ (-gm m φ z.1) ∂μ1.prod μ1 = ∫ (z : ℝ × ℝ), ker f z * τ (-z.1) ∂μ1.prod μ1
  have i2 := ker_int' hf c4 p4
  --> i2 : Integrable (fun z => ker f z * τ (-z.1)) (μ1.prod μ1)
  refine ⟨_, i1.sub i2, by rw [integral_sub' i1 i2, e1, sub_self], fun ⟨x, y⟩ => ?_⟩
  --> x✝ : ℝ × ℝ;  x y : ℝ
  --> ⊢ 2 * ((f (x, y).1 - f (x, y).2) * (f (gm m φ (x, y).1) - f (gm m φ (x, y).2))) / sin (((x, y).1 - (x, y).2) / 2) ^ 2 ≤ ((fun z => ker (fun x => f (gm m φ x)) z * τ (-gm m φ z.1)) - fun z => ker f z * τ (-z.1)) (x, y) + ker f (x, y) * ((√(gd m φ (x, y).1) * w (gm m φ (x, y).1) + √(gd m φ (-(x, y).1)) * w (gm m φ (-(x, y).1))) / w (x, y).1)
  have t0 : 0 < τ x := div_pos (mul_pos (sqrt_pos.2 (gd_pos hm φ x)) (h0 _)) (h0 _)
  have t1 : τ (-gm m φ x) = 1 / τ x := by
    have := congrArg sqrt (gd_inv hm φ x)
    --> this : √(gd m φ (-gm m φ x) * gd m φ x) = √1
    rw [sqrt_mul (gd_pos hm _ _).le, sqrt_one] at this
    --> this : √(gd m φ (-gm m φ x)) * √(gd m φ x) = 1
    have a := h0 x
    --> a : 0 < w x
    have b := h0 (gm m φ x)
    --> b : 0 < w (gm m φ x)
    rw [eq_div_iff t0.ne']; simp only [τ, gm_inv hm, he]; field_simp; /-> ⊢ √(gd m φ (-gm m φ x)) * √(gd m φ x) = 1 -/ exact this
  have t2 : (√(gd m φ x) * w (gm m φ x) + √(gd m φ (-x)) * w (gm m φ (-x))) / w x = τ x + τ (-x) := by simp only [τ, he, add_div]
  simp only [Pi.sub_apply, t1, t2, ker]
  --> ⊢ 2 * ((f x - f y) * (f (gm m φ x) - f (gm m φ y))) / sin ((x - y) / 2) ^ 2 ≤ (f (gm m φ x) - f (gm m φ y)) ^ 2 / sin ((x - y) / 2) ^ 2 * (1 / τ x) - (f x - f y) ^ 2 / sin ((x - y) / 2) ^ 2 * τ (-x) + (f x - f y) ^ 2 / sin ((x - y) / 2) ^ 2 * (τ x + τ (-x))
  generalize τ x = t at *
  --> t : ℝ;  t0 : 0 < t;  t1 : τ (-gm m φ x) = 1 / t
  --> t2 : (√(gd m φ x) * w (gm m φ x) + √(gd m φ (-x)) * w (gm m φ (-x))) / w x = t + τ (-x)
  --> ⊢ … ≤ … * (1 / t) - … + … * (t + τ (-x))
  have : 0 ≤ (t * (f x - f y) - (f (gm m φ x) - f (gm m φ y))) ^ 2 / t / sin ((x - y) / 2) ^ 2 := by positivity
  rw [show ∀ a b : ℝ, (t * a - b) ^ 2 / t = t * a ^ 2 - 2 * a * b + b ^ 2 * (1 / t) by intros; field_simp; ring] at this
  --> this : 0 ≤ (t * (f x - f y) ^ 2 - 2 * (f x - f y) * (f (gm m φ x) - f (gm m φ y)) + (f (gm m φ x) - f (gm m φ y)) ^ 2 * (1 / t)) / sin ((x - y) / 2) ^ 2
  linear_combination this

namespace Sys
variable (S : Sys) {f : ℝ → ℝ}

def P (f : ℝ → ℝ) (x : ℝ) : ℝ := S.q * f (gm S.mA S.fA x) + S.p * f (gm S.mB S.fB x)
def gu (x : ℝ) : ℝ := S.q * lgf S.mA (x + S.fA) + S.p * lgf S.mB (x + S.fB)
def gv (x : ℝ) : ℝ := S.q * anf S.mA (x + S.fA) + S.p * anf S.mB (x + S.fB)
def res (g u : ℝ → ℝ) (c x : ℝ) : ℝ := g x + S.P u x - u x - c
def Gap (κ : ℝ) : Prop := ∀ f, Nice f → κ * nr f ≤ nr fun x => f x - S.P f x
def sums (r : ℝ → ℝ) : ℕ → ℝ → ℝ
  | 0 => fun _ => 0
  | n + 1 => fun x => r x + S.P (sums r n) x

lemma P_nice (hf : Nice f) : Nice (S.P f) := ((hf.comp S.hA _).smul _).add ((hf.comp S.hB _).smul _)
lemma gu_nice : Nice S.gu := by
  have := lgf_cd S.hA; have := lgf_cd S.hB
  --> this✝ : ContDiff ℝ 1 (lgf S.mA);  this : ContDiff ℝ 1 (lgf S.mB)
  exact ⟨by unfold gu; fun_prop, fun x => by simp only [gu, lgf, add_right_comm x (2 * π), dn_per]⟩
lemma gv_nice : Nice S.gv := by
  have := anf_cd S.hA; have := anf_cd S.hB
  --> this✝ : ContDiff ℝ 1 (anf S.mA);  this : ContDiff ℝ 1 (anf S.mB)
  exact ⟨by unfold gv; fun_prop, fun x => by simp only [gv, add_right_comm x (2 * π), anf_per]⟩
lemma res_nice {g u} (hg : Nice g) (hu : Nice u) (c) : Nice (S.res g u c) := ((hg.add (S.P_nice hu)).sub hu).sub (.const c)
lemma sums_nice (hf : Nice f) : ∀ n, Nice (S.sums f n)
  | 0 => .const 0
  | n + 1 => hf.add (S.P_nice (sums_nice hf n))

lemma nr_P (hf : Nice f) : nr (S.P f) ≤ nr f := by
  have := nr_lin (hf.comp S.hA S.fA) (hf.comp S.hB S.fB) S.q S.p (g := S.P f) fun _ => rfl
  --> this : nr (S.P f) ≤ (|S.q| * nr fun x => f (gm S.mA S.fA x)) + |S.p| * nr fun x => f (gm S.mB S.fB x)
  simp only [nr, QQ_comp hf S.hA, QQ_comp hf S.hB, abs_of_pos S.hq, abs_of_pos S.hp] at this ⊢
  --> this : √(QQ (S.P f)) ≤ S.q * √(QQ f) + S.p * √(QQ f)  ⊢ √(QQ (S.P f)) ≤ √(QQ f)
  rw [S.h1] at this; /-> this : √(QQ (S.P f)) ≤ (1 - S.p) * √(QQ f) + S.p * √(QQ f) -/ linarith

lemma gap_of {w : ℝ → ℝ} {κ : ℝ} (hκ : 0 < κ) (hw : Continuous w) (hp : Periodic w (2 * π)) (h0 : ∀ x, 0 < w x) (he : ∀ x, w (-x) = w x)
    (h : ∀ x, S.q * (√(gd S.mA S.fA x) * w (gm S.mA S.fA x) + √(gd S.mA S.fA (-x)) * w (gm S.mA S.fA (-x))) +
      S.p * (√(gd S.mB S.fB x) * w (gm S.mB S.fB x) + √(gd S.mB S.fB (-x)) * w (gm S.mB S.fB (-x))) ≤ 2 * (1 - κ) * w x) : S.Gap κ := by
  intro f hf
  --> f : ℝ → ℝ;  hf : Nice f  ⊢ κ * nr f ≤ nr fun x => f x - S.P f x
  obtain ⟨ZA, iA, zA, lA⟩ := schur_one hf hw hp h0 he S.hA S.fA
  --> ZA : ℝ × ℝ → ℝ;  iA : Integrable ZA (μ1.prod μ1);  zA : ∫ (z : ℝ × ℝ), ZA z ∂μ1.prod μ1 = 0
  --> lA : ∀ (z : ℝ × ℝ), 2 * ((f z.1 - f z.2) * (f (gm S.mA S.fA z.1) - f (gm S.mA S.fA z.2))) / sin ((z.1 - z.2) / 2) ^ 2 ≤ ZA z + ker f z * ((√(gd S.mA S.fA z.1) * w (gm S.mA S.fA z.1) + √(gd S.mA S.fA (-z.1)) * w (gm S.mA S.fA (-z.1))) / w z.1)
  obtain ⟨ZB, iB, zB, lB⟩ := schur_one hf hw hp h0 he S.hB S.fB
  --> ZB : ℝ × ℝ → ℝ;  iB : Integrable ZB (μ1.prod μ1);  zB : ∫ (z : ℝ × ℝ), ZB z ∂μ1.prod μ1 = 0
  --> lB : ∀ (z : ℝ × ℝ), 2 * ((f z.1 - f z.2) * (f (gm S.mB S.fB z.1) - f (gm S.mB S.fB z.2))) / sin ((z.1 - z.2) / 2) ^ 2 ≤ ZB z + ker f z * ((√(gd S.mB S.fB z.1) * w (gm S.mB S.fB z.1) + √(gd S.mB S.fB (-z.1)) * w (gm S.mB S.fB (-z.1))) / w z.1)
  have i1 := ker_int (hf.sub (S.P_nice hf))
  --> i1 : Integrable (ker fun x => f x - S.P f x) (μ1.prod μ1)
  have i2 := iA.const_mul (κ * S.q)
  --> i2 : Integrable (fun x => κ * S.q * ZA x) (μ1.prod μ1)
  have i3 := iB.const_mul (κ * S.p)
  --> i3 : Integrable (fun x => κ * S.p * ZB x) (μ1.prod μ1)
  have := integral_mono ((ker_int hf).const_mul (κ ^ 2)) (i1.add (i2.add i3)) fun z => by
    --> z : ℝ × ℝ
    --> ⊢ κ ^ 2 * ker f z ≤ ((ker fun x => f x - S.P f x) + ((fun x => κ * S.q * ZA x) + fun x => κ * S.p * ZB x)) z
    have a := mul_le_mul_of_nonneg_left (lA z) (mul_pos hκ S.hq).le
    --> a : κ * S.q * (2 * ((f z.1 - f z.2) * (f (gm S.mA S.fA z.1) - f (gm S.mA S.fA z.2))) / sin ((z.1 - z.2) / 2) ^ 2) ≤ κ * S.q * (ZA z + ker f z * ((√(gd S.mA S.fA z.1) * w (gm S.mA S.fA z.1) + √(gd S.mA S.fA (-z.1)) * w (gm S.mA S.fA (-z.1))) / w z.1))
    have b := mul_le_mul_of_nonneg_left (lB z) (mul_pos hκ S.hp).le
    --> b : κ * S.p * (2 * ((f z.1 - f z.2) * (f (gm S.mB S.fB z.1) - f (gm S.mB S.fB z.2))) / sin ((z.1 - z.2) / 2) ^ 2) ≤ κ * S.p * (ZB z + ker f z * ((√(gd S.mB S.fB z.1) * w (gm S.mB S.fB z.1) + √(gd S.mB S.fB (-z.1)) * w (gm S.mB S.fB (-z.1))) / w z.1))
    have c := mul_le_mul_of_nonneg_left ((div_le_iff₀ (h0 z.1)).2 (h z.1)) (mul_nonneg hκ.le (ker_nonneg f z))
    --> c : κ * ker f z * ((S.q * (√(gd S.mA S.fA z.1) * w (gm S.mA S.fA z.1) + √(gd S.mA S.fA (-z.1)) * w (gm S.mA S.fA (-z.1))) + S.p * (√(gd S.mB S.fB z.1) * w (gm S.mB S.fB z.1) + √(gd S.mB S.fB (-z.1)) * w (gm S.mB S.fB (-z.1)))) / w z.1) ≤ κ * ker f z * (2 * (1 - κ))
    have d := ker_nonneg (fun x => (1 - κ) * f x - S.P f x) z
    --> d : 0 ≤ ker (fun x => (1 - κ) * f x - S.P f x) z
    simp only [Pi.add_apply, ker, P] at a b c d ⊢
    --> a : … ≤ κ * S.q * (ZA z + (f z.1 - f z.2) ^ 2 / sin ((z.1 - z.2) / 2) ^ 2 * …)
    --> b : … ≤ κ * S.p * (ZB z + (f z.1 - f z.2) ^ 2 / sin ((z.1 - z.2) / 2) ^ 2 * …)
    --> c : κ * ((f z.1 - f z.2) ^ 2 / sin ((z.1 - z.2) / 2) ^ 2) * … ≤ κ * ((f z.1 - f z.2) ^ 2 / sin ((z.1 - z.2) / 2) ^ 2) * (2 * (1 - κ))
    --> d : 0 ≤ ((1 - κ) * f z.1 - (S.q * f (gm S.mA S.fA z.1) + S.p * f (gm S.mB S.fB z.1)) - ((1 - κ) * f z.2 - (S.q * f (gm S.mA S.fA z.2) + S.p * f (gm S.mB S.fB z.2)))) ^ 2 / sin ((z.1 - z.2) / 2) ^ 2
    --> ⊢ κ ^ 2 * ((f z.1 - f z.2) ^ 2 / sin ((z.1 - z.2) / 2) ^ 2) ≤ (f z.1 - (S.q * f (gm S.mA S.fA z.1) + S.p * f (gm S.mB S.fB z.1)) - (f z.2 - (S.q * f (gm S.mA S.fA z.2) + S.p * f (gm S.mB S.fB z.2)))) ^ 2 / sin ((z.1 - z.2) / 2) ^ 2 + (κ * S.q * ZA z + κ * S.p * ZB z)
    linear_combination a + b + c + d
  --> this : ∫ (x : ℝ × ℝ), κ ^ 2 * ker f x ∂μ1.prod μ1 ≤ ∫ (x : ℝ × ℝ), ((ker fun x => f x - S.P f x) + ((fun x => κ * S.q * ZA x) + fun x => κ * S.p * ZB x)) x ∂μ1.prod μ1
  rw [integral_add' i1 (i2.add i3), integral_add' i2 i3] at this
  --> this : … ≤ ∫ (a : ℝ × ℝ), ker (fun x => f x - S.P f x) a ∂μ1.prod μ1 + (∫ (a : ℝ × ℝ), κ * S.q * ZA a ∂μ1.prod μ1 + ∫ (a : ℝ × ℝ), κ * S.p * ZB a ∂μ1.prod μ1)
  simp only [integral_const_mul, zA, zB, mul_zero, add_zero] at this
  --> this : κ ^ 2 * ∫ (a : ℝ × ℝ), ker f a ∂μ1.prod μ1 ≤ ∫ (a : ℝ × ℝ), ker (fun x => f x - S.P f x) a ∂μ1.prod μ1
  have := sqrt_le_sqrt this
  --> this : √(κ ^ 2 * ∫ (a : ℝ × ℝ), ker f a ∂μ1.prod μ1) ≤ √(∫ (a : ℝ × ℝ), ker (fun x => f x - S.P f x) a ∂μ1.prod μ1)
  rwa [sqrt_mul (sq_nonneg κ), sqrt_sq hκ.le] at this

end Sys

/-- The mean against the trial density. -/
def mt (v f : ℝ → ℝ) : ℝ := ∫ x in 0..2 * π, f x * (1 + 2 * deriv v (-x))

lemma int_lin {f g : ℝ → ℝ} (hf : Continuous f) (hg : Continuous g) (a b : ℝ) {h : ℝ → ℝ} (hh : ∀ x, h x = a * f x + b * g x) (s t : ℝ) :
    ∫ x in s..t, h x = a * (∫ x in s..t, f x) + b * ∫ x in s..t, g x := by
  simp only [hh]
  --> ⊢ ∫ (x : ℝ) in s..t, a * f x + b * g x = (a * ∫ (x : ℝ) in s..t, f x) + b * ∫ (x : ℝ) in s..t, g x
  rw [intervalIntegral.integral_add ((hf.intervalIntegrable _ _).const_mul a) ((hg.intervalIntegrable _ _).const_mul b)]
  --> ⊢ (∫ (x : ℝ) in s..t, a * f x) + ∫ (x : ℝ) in s..t, b * g x = …
  simp only [intervalIntegral.integral_const_mul]

lemma mt_comp {v f} (hv : Nice v) (hf : Nice f) {m : ℝ} (hm : |m| < 1) (φ : ℝ) :
    mt v (fun x => f (gm m φ x)) = ∫ x in 0..2 * π, f x * (gd m φ (-x) * (1 + 2 * deriv v (gm m φ (-x)))) := by
  have hp : Periodic (fun x => gd m φ x * (1 + 2 * deriv v (gm m φ x))) (2 * π) := fun x => by simp only [gd_per φ x, gm_per, hv.dper _]
  rw [← cov hm φ (F := fun x => f x * (gd m φ (-x) * (1 + 2 * deriv v (gm m φ (-x))))) fun x => by
    --> x : ℝ
    --> ⊢ (fun x => …) (x + 2 * π) = (fun x => f x * (gd m φ (-x) * (1 + 2 * deriv v (gm m φ (-x))))) x
    simp only [neg_add', hf.2 x, hp.sub_eq (-x)], mt]
  --> ⊢ ∫ (x : ℝ) in 0..2 * π, f (gm m φ x) * (1 + 2 * deriv v (-x)) = ∫ (x : ℝ) in 0..2 * π, f (gm m φ x) * (gd m φ (-gm m φ x) * (1 + 2 * deriv v (gm m φ (-gm m φ x)))) * gd m φ x
  congr 1; ext x
  --> x : ℝ
  --> ⊢ f (gm m φ x) * (1 + 2 * deriv v (-x)) = f (gm m φ x) * (gd m φ (-gm m φ x) * (1 + 2 * deriv v (gm m φ (-gm m φ x)))) * gd m φ x
  rw [gm_inv hm]; /-> ⊢ … = f (gm m φ x) * (gd m φ (-gm m φ x) * (1 + 2 * deriv v (-x))) * gd m φ x -/ linear_combination (-f (gm m φ x) * (1 + 2 * deriv v (-x))) * gd_inv hm φ x

namespace Sys
variable (S : Sys) {f r v : ℝ → ℝ} {κ : ℝ}

lemma P_deriv (hf : Nice f) (x : ℝ) : HasDerivAt (S.P f)
    (S.q * (deriv f (gm S.mA S.fA x) * gd S.mA S.fA x) + S.p * (deriv f (gm S.mB S.fB x) * gd S.mB S.fB x)) x :=
  (((hf.hd _).comp x (gm_deriv S.hA _ x)).const_mul S.q).fun_add (((hf.hd _).comp x (gm_deriv S.hB _ x)).const_mul S.p)

lemma mt_P (hv : Nice v) (hf : Nice f) (c : ℝ) : mt v (S.P f) = mt v f + 2 * bb f (S.res S.gv v c) := by
  have := hf.cont; have := hv.dcont; have := (S.res_nice S.gv_nice hv c).dcont
  --> this✝¹ : Continuous f;  this✝ : Continuous (deriv v);  this : Continuous (deriv (S.res S.gv v c))
  have := (gm_cd S.hA S.fA).continuous; have := (gm_cd S.hB S.fB).continuous
  --> this✝ : Continuous (gm S.mA S.fA);  this : Continuous (gm S.mB S.fB)
  have := gd_cont S.hA S.fA; have := gd_cont S.hB S.fB
  --> this✝ : Continuous (gd S.mA S.fA);  this : Continuous (gd S.mB S.fB)
  have h1 : mt v (S.P f) = S.q * mt v (fun x => f (gm S.mA S.fA x)) + S.p * mt v (fun x => f (gm S.mB S.fB x)) :=
    int_lin (by fun_prop) (by fun_prop) _ _ (fun x => by unfold P; ring) _ _
  rw [h1, mt_comp hv hf S.hA, mt_comp hv hf S.hB, ← int_lin (by fun_prop) (by fun_prop) _ _ (fun _ => rfl), ← one_mul (mt v f)]
  --> ⊢ ∫ (x : ℝ) in 0..2 * π, S.q * (f x * (gd S.mA S.fA (-x) * (1 + 2 * deriv v (gm S.mA S.fA (-x))))) + S.p * (f x * (gd S.mB S.fB (-x) * (1 + 2 * deriv v (gm S.mB S.fB (-x))))) = 1 * mt v f + 2 * bb f (S.res S.gv v c)
  refine int_lin (by fun_prop) (by fun_prop) _ _ (fun x => ?_) _ _
  --> x : ℝ  ⊢ … = 1 * (f x * (1 + 2 * deriv v (-x))) + 2 * (f x * deriv (S.res S.gv v c) (-x))
  have : HasDerivAt (S.res S.gv v c) _ (-x) := (((((anf_deriv' S.hA S.fA _).const_mul S.q).fun_add
    ((anf_deriv' S.hB S.fB _).const_mul S.p)).fun_add (S.P_deriv hv _)).fun_sub (hv.hd _)).sub_const c
  --> this : HasDerivAt (S.res S.gv v c) (S.q * ((gd S.mA S.fA (-x) - 1) / 2) + S.p * ((gd S.mB S.fB (-x) - 1) / 2) + (S.q * (deriv v (gm S.mA S.fA (-x)) * gd S.mA S.fA (-x)) + S.p * (deriv v (gm S.mB S.fB (-x)) * gd S.mB S.fB (-x))) - deriv v (-x)) (-x)
  rw [this.deriv, S.h1]; /-> ⊢ (1 - S.p) * … + … = 1 * (f x * (1 + 2 * deriv v (-x))) + 2 * (f x * ((1 - S.p) * ((gd S.mA S.fA (-x) - 1) / 2) + S.p * ((gd S.mB S.fB (-x) - 1) / 2) + ((1 - S.p) * (deriv v (gm S.mA S.fA (-x)) * gd S.mA S.fA (-x)) + S.p * (deriv v (gm S.mB S.fB (-x)) * gd S.mB S.fB (-x))) - deriv v (-x))) -/ ring

lemma sums_step (r : ℝ → ℝ) (n : ℕ) : (fun x => S.sums r (n + 2) x - S.sums r (n + 1) x) = S.P fun x => S.sums r (n + 1) x - S.sums r n x := by
  ext x; simp only [sums, P]; /-> x : ℝ  ⊢ (long) -/ ring

lemma nr_sums (hg : S.Gap κ) (hr : Nice r) (n : ℕ) : κ * nr (S.sums r n) ≤ 2 * nr r := by
  have hn := fun n => (S.sums_nice hr (n + 1)).sub (S.sums_nice hr n)
  --> hn : ∀ (n : ℕ), Nice fun x => S.sums r (n + 1) x - S.sums r n x
  have h : nr (fun x => S.sums r (n + 1) x - S.sums r n x) ≤ nr r := by
    induction n with
    --> ⊢ (nr fun x => S.sums r (0 + 1) x - S.sums r 0 x) ≤ nr r
    | zero => simp [sums, P]
    --> ih : (nr fun x => S.sums r (n + 1) x - S.sums r n x) ≤ nr r
    --> ⊢ (nr fun x => S.sums r (n + 1 + 1) x - S.sums r (n + 1) x) ≤ nr r
    | succ n ih => rw [sums_step]; /-> ⊢ nr (S.P fun x => S.sums r (n + 1) x - S.sums r n x) ≤ nr r -/ exact (S.nr_P (hn n)).trans ih
  have := (hg _ (S.sums_nice hr n)).trans (nr_lin hr (hn n) 1 (-1) fun x => by simp only [sums]; /-> x : ℝ  ⊢ S.sums r n x - S.P (S.sums r n) x = 1 * r x + -1 * (r x + S.P (S.sums r n) x - S.sums r n x) -/ ring)
  --> this : κ * nr (S.sums r n) ≤ |1| * nr r + |(-1)| * nr fun x => S.sums r (n + 1) x - S.sums r n x
  norm_num at this; /-> this : κ * nr (S.sums r n) ≤ nr r + nr fun x => S.sums r (n + 1) x - S.sums r n x -/ linarith

/-- The pairing of `ρ` with the solution of the Poisson equation for `r` is at most `B / 2`. -/
def Small (r ρ : ℝ → ℝ) (B : ℝ) : Prop := ∃ K, ∀ (n : ℕ) Z, Nice Z → (∀ x, Z x - S.P Z x = n * r x + -1 * S.sums r n x) → |bb Z ρ| ≤ n * B / 2 + K

lemma small_of_gap {ρ : ℝ → ℝ} (hκ : 0 < κ) (hg : S.Gap κ) (hr : Nice r) (hρ : Nice ρ) : S.Small r ρ (nr r * nr ρ / (4 * π * κ)) := by
  refine ⟨2 * nr r / κ / κ * nr ρ / (8 * π), fun n Z hZ h1 => ?_⟩
  --> n : ℕ;  Z : ℝ → ℝ;  hZ : Nice Z;  h1 : ∀ (x : ℝ), Z x - S.P Z x = ↑n * r x + -1 * S.sums r n x
  --> ⊢ |bb Z ρ| ≤ ↑n * (nr r * nr ρ / (4 * π * κ)) / 2 + 2 * nr r / κ / κ * nr ρ / (8 * π)
  have n1 := (le_div_iff₀' hκ).2 (S.nr_sums hg hr n)
  --> n1 : nr (S.sums r n) ≤ 2 * nr r / κ
  have n2 : nr Z ≤ (n * nr r + 2 * nr r / κ) / κ := by
    have := (hg _ hZ).trans (nr_lin hr (S.sums_nice hr n) _ _ h1)
    --> this : κ * nr Z ≤ |↑n| * nr r + |(-1)| * nr (S.sums r n)
    rw [le_div_iff₀' hκ]; norm_num at this; /-> this : κ * nr Z ≤ ↑n * nr r + nr (S.sums r n)  ⊢ κ * nr Z ≤ ↑n * nr r + 2 * nr r / κ -/ linarith
  have : 0 ≤ nr ρ := sqrt_nonneg _
  linear_combination bb_le hZ hρ + nr ρ / (8 * π) * n2

lemma mean_sums (hκ : 0 < κ) (hg : S.Gap κ) (hr : Nice r) (hv : Nice v) (c : ℝ) {B : ℝ} (hB : S.Small r (S.res S.gv v c) B) :
    ∃ K, ∀ n : ℕ, |(∫ x in 0..2 * π, S.sums r n x) - n * mt v r| ≤ n * B + K := by
  have hρ := S.res_nice S.gv_nice hv c
  --> hρ : Nice (S.res S.gv v c)
  have := hr.cont; have := hv.dcont; have := hρ.dcont; have := pi_pos
  --> this✝² : Continuous r;  this✝¹ : Continuous (deriv v);  this✝ : Continuous (deriv (S.res S.gv v c))
  --> this : 0 < π
  have key : ∀ n : ℕ, ∃ Z, Nice Z ∧ (∀ x, Z x - S.P Z x = n * r x + -1 * S.sums r n x) ∧ mt v (S.sums r n) = n * mt v r + 2 * bb Z (S.res S.gv v c) := by
    intro n
    --> n : ℕ
    induction n with
    --> ⊢ ∃ Z, Nice Z ∧ (∀ (x : ℝ), Z x - S.P Z x = ↑0 * r x + -1 * S.sums r 0 x) ∧ mt v (S.sums r 0) = ↑0 * mt v r + 2 * bb Z (S.res S.gv v c)
    | zero => exact ⟨fun _ => 0, .const 0, by simp [P, sums], by simp [mt, bb, sums]⟩
    | succ n ih =>
      --> ih : ∃ Z, Nice Z ∧ (∀ (x : ℝ), Z x - S.P Z x = ↑n * r x + -1 * S.sums r n x) ∧ mt v (S.sums r n) = ↑n * mt v r + 2 * bb Z (S.res S.gv v c)
      --> ⊢ ∃ Z, Nice Z ∧ (∀ (x : ℝ), Z x - S.P Z x = ↑(n + 1) * r x + -1 * S.sums r (n + 1) x) ∧ mt v (S.sums r (n + 1)) = ↑(n + 1) * mt v r + 2 * bb Z (S.res S.gv v c)
      obtain ⟨Z, hZ, h1, h2⟩ := ih
      --> Z : ℝ → ℝ;  hZ : Nice Z;  h1 : ∀ (x : ℝ), Z x - S.P Z x = ↑n * r x + -1 * S.sums r n x
      --> h2 : mt v (S.sums r n) = ↑n * mt v r + 2 * bb Z (S.res S.gv v c)
      have hy := S.sums_nice hr n
      --> hy : Nice (S.sums r n)
      have := hy.cont; have := hZ.cont; have := (S.P_nice hy).cont
      --> this✝¹ : Continuous (S.sums r n);  this✝ : Continuous Z;  this : Continuous (S.P (S.sums r n))
      refine ⟨_, hZ.add hy, fun x => ?_, ?_⟩
      --> x : ℝ
      --> ⊢ Z x + S.sums r n x - S.P (fun x => Z x + S.sums r n x) x = ↑(n + 1) * r x + -1 * S.sums r (n + 1) x
      · have := h1 x; simp only [P, sums] at this ⊢; push_cast; /-> this : Z x - (S.q * Z (gm S.mA S.fA x) + S.p * Z (gm S.mB S.fB x)) = ↑n * r x + -1 * S.sums r n x  ⊢ Z x + S.sums r n x - (S.q * (Z (gm S.mA S.fA x) + S.sums r n (gm S.mA S.fA x)) + S.p * (Z (gm S.mB S.fB x) + S.sums r n (gm S.mB S.fB x))) = (↑n + 1) * r x + -1 * (r x + (S.q * S.sums r n (gm S.mA S.fA x) + S.p * S.sums r n (gm S.mB S.fB x))) -/ linear_combination this
      --> ⊢ mt v (S.sums r (n + 1)) = ↑(n + 1) * mt v r + 2 * bb (fun x => Z x + S.sums r n x) (S.res S.gv v c)
      · have a : mt v (S.sums r (n + 1)) = 1 * mt v r + 1 * mt v (S.P (S.sums r n)) :=
          int_lin (by fun_prop) (by fun_prop) _ _ (fun x => by simp only [sums]; ring) _ _
        have b : bb (fun x => Z x + S.sums r n x) (S.res S.gv v c) = 1 * bb Z (S.res S.gv v c) + 1 * bb (S.sums r n) (S.res S.gv v c) :=
          int_lin (by fun_prop) (by fun_prop) _ _ (fun x => by ring) _ _
        rw [a, b, S.mt_P hv hy c, h2]; push_cast; /-> ⊢ 1 * mt v r + 1 * (↑n * mt v r + 2 * bb Z (S.res S.gv v c) + 2 * bb (S.sums r n) (S.res S.gv v c)) = (↑n + 1) * mt v r + 2 * (1 * bb Z (S.res S.gv v c) + 1 * bb (S.sums r n) (S.res S.gv v c)) -/ ring
  obtain ⟨K, hK⟩ := hB
  --> K : ℝ
  --> hK : ∀ (n : ℕ) (Z : ℝ → ℝ), Nice Z → (∀ (x : ℝ), Z x - S.P Z x = ↑n * r x + -1 * S.sums r n x) → |bb Z (S.res S.gv v c)| ≤ ↑n * B / 2 + K
  refine ⟨2 * K + 2 * (2 * nr r / κ * nr v / (8 * π)), fun n => ?_⟩
  --> n : ℕ
  --> ⊢ |(∫ (x : ℝ) in 0..2 * π, S.sums r n x) - ↑n * mt v r| ≤ ↑n * B + (2 * K + 2 * (2 * nr r / κ * nr v / (8 * π)))
  obtain ⟨Z, hZ, h1, h2⟩ := key n
  --> Z : ℝ → ℝ;  hZ : Nice Z;  h1 : ∀ (x : ℝ), Z x - S.P Z x = ↑n * r x + -1 * S.sums r n x
  --> h2 : mt v (S.sums r n) = ↑n * mt v r + 2 * bb Z (S.res S.gv v c)
  have hy := S.sums_nice hr n
  --> hy : Nice (S.sums r n)
  have := hy.cont
  --> this : Continuous (S.sums r n)
  have n1 := (le_div_iff₀' hκ).2 (S.nr_sums hg hr n)
  --> n1 : nr (S.sums r n) ≤ 2 * nr r / κ
  have b1 := hK n Z hZ h1
  --> b1 : |bb Z (S.res S.gv v c)| ≤ ↑n * B / 2 + K
  have b2 : |bb (S.sums r n) v| ≤ 2 * nr r / κ * nr v / (8 * π) := (bb_le hy hv).trans (by gcongr; /-> ⊢ 0 ≤ nr v -/ exact sqrt_nonneg _)
  have e : ∫ x in 0..2 * π, S.sums r n x = 1 * mt v (S.sums r n) + -2 * bb (S.sums r n) v :=
    int_lin (by fun_prop) (by fun_prop) _ _ (fun x => by ring) _ _
  rw [e, h2]; rw [abs_le] at *
  --> b1 : -(↑n * B / 2 + K) ≤ bb Z (S.res S.gv v c) ∧ bb Z (S.res S.gv v c) ≤ ↑n * B / 2 + K
  --> b2 : -(2 * nr r / κ * nr v / (8 * π)) ≤ bb (S.sums r n) v ∧ bb (S.sums r n) v ≤ 2 * nr r / κ * nr v / (8 * π)
  --> ⊢ -(↑n * B + …) ≤ 1 * (↑n * mt v r + 2 * bb Z (S.res S.gv v c)) + -2 * bb (S.sums r n) v - ↑n * mt v r ∧ 1 * (↑n * mt v r + 2 * bb Z (S.res S.gv v c)) + -2 * bb (S.sums r n) v - ↑n * mt v r ≤ ↑n * B + (2 * K + 2 * (2 * nr r / κ * nr v / (8 * π)))
  exact ⟨by linear_combination 2 * b1.1 + 2 * b2.2, by linear_combination 2 * b1.2 + 2 * b2.1⟩

lemma sums_deriv (hr : Nice r) : ∃ Λ : ℝ, 1 ≤ Λ ∧ ∀ n x, |deriv (S.sums r n) x| ≤ Λ ^ n := by
  obtain ⟨C, C0, hC⟩ := per_bdd hr.dcont hr.dper
  --> C : ℝ;  C0 : 0 ≤ C;  hC : ∀ (x : ℝ), |deriv r x| ≤ C
  obtain ⟨A, A0, hA⟩ := per_bdd (gd_cont S.hA S.fA) (gd_per _)
  --> A : ℝ;  A0 : 0 ≤ A;  hA : ∀ (x : ℝ), |gd S.mA S.fA x| ≤ A
  obtain ⟨B, B0, hB⟩ := per_bdd (gd_cont S.hB S.fB) (gd_per _)
  --> B : ℝ;  B0 : 0 ≤ B;  hB : ∀ (x : ℝ), |gd S.mB S.fB x| ≤ B
  have hq := S.hq; have hp := S.hp
  --> hq : 0 < S.q;  hp : 0 < S.p
  have h1 : 1 ≤ 1 + (C + S.q * A + S.p * B) := le_add_of_nonneg_right (by positivity)
  refine ⟨_, h1, fun n => ?_⟩
  --> n : ℕ  ⊢ ∀ (x : ℝ), |deriv (S.sums r n) x| ≤ (1 + (C + S.q * A + S.p * B)) ^ n
  induction n with
  --> ⊢ ∀ (x : ℝ), |deriv (S.sums r 0) x| ≤ (1 + (C + S.q * A + S.p * B)) ^ 0
  | zero => simp [sums]
  | succ n ih =>
    --> ih : ∀ (x : ℝ), |deriv (S.sums r n) x| ≤ (1 + (C + S.q * A + S.p * B)) ^ n
    --> ⊢ ∀ (x : ℝ), |deriv (S.sums r (n + 1)) x| ≤ (1 + (C + S.q * A + S.p * B)) ^ (n + 1)
    intro x
    --> x : ℝ
    have : HasDerivAt (S.sums r (n + 1)) _ x := (hr.hd x).fun_add (S.P_deriv (S.sums_nice hr n) x)
    --> this : HasDerivAt (S.sums r (n + 1)) (deriv r x + (S.q * (deriv (S.sums r n) (gm S.mA S.fA x) * gd S.mA S.fA x) + S.p * (deriv (S.sums r n) (gm S.mB S.fB x) * gd S.mB S.fB x))) x
    have h2 := one_le_pow₀ (n := n) h1
    --> h2 : 1 ≤ (1 + (C + S.q * A + S.p * B)) ^ n
    rw [this.deriv, pow_succ]
    --> ⊢ |deriv r x + (S.q * (deriv (S.sums r n) (gm S.mA S.fA x) * gd S.mA S.fA x) + S.p * (deriv (S.sums r n) (gm S.mB S.fB x) * gd S.mB S.fB x))| ≤ (1 + (C + S.q * A + S.p * B)) ^ n * (1 + (C + S.q * A + S.p * B))
    generalize (1 + (C + S.q * A + S.p * B)) ^ n = M at *
    --> M : ℝ;  ih : ∀ (x : ℝ), |deriv (S.sums r n) x| ≤ M;  h2 : 1 ≤ M
    --> ⊢ … ≤ M * (1 + (C + S.q * A + S.p * B))
    grw [abs_add_le, abs_add_le, abs_mul, abs_mul, abs_mul, abs_mul, ih, ih, hA, hB, hC, abs_of_pos hq, abs_of_pos hp]
    --> ⊢ C + (S.q * (M * A) + S.p * (M * B)) ≤ M * (1 + (C + S.q * A + S.p * B))
    nlinarith

lemma point_sums (hκ : 0 < κ) (hg : S.Gap κ) (hr : Nice r) {ε : ℝ} (hε : 0 < ε) :
    ∃ K, ∀ (n : ℕ) x, |2 * π * S.sums r n x - ∫ x in 0..2 * π, S.sums r n x| ≤ n * ε + K := by
  obtain ⟨Λ, h1, hΛ⟩ := S.sums_deriv hr
  --> Λ : ℝ;  h1 : 1 ≤ Λ;  hΛ : ∀ (n : ℕ) (x : ℝ), |deriv (S.sums r n) x| ≤ Λ ^ n
  have hl := log_nonneg h1
  --> hl : 0 ≤ log Λ
  have := pi_pos
  --> this : 0 < π
  obtain ⟨a, ha, ha'⟩ := exists_pos_lt_mul hε (2 * log Λ)
  --> a : ℝ;  ha : 0 < a;  ha' : 2 * log Λ < a * ε
  refine ⟨a * ((2 * nr r / κ) ^ 2 / 4 + 2 * π * (2 * π)) + log 2 / a, fun n x => ?_⟩
  --> n : ℕ;  x : ℝ  ⊢ … ≤ ↑n * ε + (a * ((2 * nr r / κ) ^ 2 / 4 + 2 * π * (2 * π)) + log 2 / a)
  have hM : 1 ≤ (Λ ^ n) ^ 2 := one_le_pow₀ (one_le_pow₀ h1)
  have b1 : QQ (S.sums r n) ≤ (2 * nr r / κ) ^ 2 := (sqrt_le_iff.1 ((le_div_iff₀' hκ).2 (S.nr_sums hg hr n))).2
  have b2 : (∫ x in 0..2 * π, deriv (S.sums r n) x ^ 2) / (Λ ^ n) ^ 2 ≤ 2 * π := by
    have := (le_norm_self _).trans (intervalIntegral.norm_integral_le_of_norm_le_const (a := 0) (b := 2 * π) (C := (Λ ^ n) ^ 2)
      (f := fun x => deriv (S.sums r n) x ^ 2) fun x _ => by rw [norm_pow]; gcongr; /-> x✝ : x ∈ uIoc 0 (2 * π)  ⊢ ‖deriv (S.sums r n) x‖ ≤ Λ ^ n -/ exact hΛ n x)
    --> this : ∫ (x : ℝ) in 0..2 * π, deriv (S.sums r n) x ^ 2 ≤ (Λ ^ n) ^ 2 * |2 * π - 0|
    rwa [sub_zero, abs_of_pos two_pi_pos, ← div_le_iff₀' (by positivity)] at this
  have b3 : log (1 + (Λ ^ n) ^ 2) / a ≤ log 2 / a + n * ε := by
    have : log (1 + (Λ ^ n) ^ 2) ≤ log (2 * (Λ ^ n) ^ 2) := log_le_log (by positivity) (by linarith)
    rw [log_mul two_ne_zero (by positivity), log_pow, log_pow] at this
    --> this : log (1 + (Λ ^ n) ^ 2) ≤ log 2 + ↑2 * (↑n * log Λ)
    rw [div_add' _ _ _ ha.ne']; gcongr; push_cast at this; /-> this : log (1 + (Λ ^ n) ^ 2) ≤ log 2 + 2 * (↑n * log Λ)  ⊢ log (1 + (Λ ^ n) ^ 2) ≤ log 2 + ↑n * ε * a -/ nlinarith [n.cast_nonneg (α := ℝ)]
  grw [sup_le (S.sums_nice hr n) ha (zero_lt_one.trans_le hM) x, mul_div_assoc (2 * π), b1, b2, b3]
  --> ⊢ … + (log 2 / a + ↑n * ε) ≤ ↑n * ε + (a * ((2 * nr r / κ) ^ 2 / 4 + 2 * π * (2 * π)) + log 2 / a)
  linarith

/-- Any two trial functions locate the growth rate, up to the product of their residuals' norms. -/
theorem rate {u : ℝ → ℝ} (hκ : 0 < κ) (hg : S.Gap κ) (hu : Nice u) (hv : Nice v) (c d : ℝ) {B ε : ℝ}
    (hB : S.Small (S.res S.gu u c) (S.res S.gv v d) B) (hε : 0 < ε) :
    ∃ K, ∀ (n : ℕ) x, |S.sums S.gu n x - n * (c + mt v (S.res S.gu u c) / (2 * π))| ≤
      n * (B / (2 * π) + ε) + K := by
  have hr := S.res_nice S.gu_nice hu c
  --> hr : Nice (S.res S.gu u c)
  obtain ⟨K1, h1⟩ := S.mean_sums hκ hg hr hv d hB
  --> K1 : ℝ
  --> h1 : ∀ (n : ℕ), |(∫ (x : ℝ) in 0..2 * π, S.sums (S.res S.gu u c) n x) - ↑n * mt v (S.res S.gu u c)| ≤ ↑n * B + K1
  obtain ⟨K2, h2⟩ := S.point_sums hκ hg hr (mul_pos two_pi_pos hε)
  --> K2 : ℝ
  --> h2 : ∀ (n : ℕ) (x : ℝ), |2 * π * S.sums (S.res S.gu u c) n x - ∫ (x : ℝ) in 0..2 * π, S.sums (S.res S.gu u c) n x| ≤ ↑n * (2 * π * ε) + K2
  obtain ⟨C, -, hC⟩ := per_bdd hu.cont hu.2
  --> C : ℝ;  hC : ∀ (x : ℝ), |u x| ≤ C
  have h3 : ∀ (n : ℕ) x, |S.sums (S.res S.gu u c) n x + n * c + u x - S.sums S.gu n x| ≤ C := by
    intro n
    --> n : ℕ  ⊢ ∀ (x : ℝ), |S.sums (S.res S.gu u c) n x + ↑n * c + u x - S.sums S.gu n x| ≤ C
    induction n with
    --> ⊢ ∀ (x : ℝ), |S.sums (S.res S.gu u c) 0 x + ↑0 * c + u x - S.sums S.gu 0 x| ≤ C
    | zero => simpa [sums] using hC
    | succ n ih =>
      --> ih : ∀ (x : ℝ), |S.sums (S.res S.gu u c) n x + ↑n * c + u x - S.sums S.gu n x| ≤ C
      --> ⊢ ∀ (x : ℝ), |S.sums (S.res S.gu u c) (n + 1) x + ↑(n + 1) * c + u x - S.sums S.gu (n + 1) x| ≤ C
      intro x
      --> x : ℝ
      have a := abs_le.1 (ih (gm S.mA S.fA x))
      --> a : -C ≤ S.sums (S.res S.gu u c) n (gm S.mA S.fA x) + ↑n * c + u (gm S.mA S.fA x) - S.sums S.gu n (gm S.mA S.fA x) ∧ S.sums (S.res S.gu u c) n (gm S.mA S.fA x) + ↑n * c + u (gm S.mA S.fA x) - S.sums S.gu n (gm S.mA S.fA x) ≤ C
      have b := abs_le.1 (ih (gm S.mB S.fB x))
      --> b : -C ≤ S.sums (S.res S.gu u c) n (gm S.mB S.fB x) + ↑n * c + u (gm S.mB S.fB x) - S.sums S.gu n (gm S.mB S.fB x) ∧ S.sums (S.res S.gu u c) n (gm S.mB S.fB x) + ↑n * c + u (gm S.mB S.fB x) - S.sums S.gu n (gm S.mB S.fB x) ≤ C
      have hq := S.hq.le; have hp := S.hp.le
      --> hq : 0 ≤ S.q;  hp : 0 ≤ S.p
      simp only [sums, P, res, abs_le]; push_cast
      constructor
      --> ⊢ -C ≤ S.gu x + (S.q * u (gm S.mA S.fA x) + S.p * u (gm S.mB S.fB x)) - u x - c + (S.q * S.sums (S.res S.gu u c) n (gm S.mA S.fA x) + S.p * S.sums (S.res S.gu u c) n (gm S.mB S.fB x)) + (↑n + 1) * c + u x - (S.gu x + (S.q * S.sums S.gu n (gm S.mA S.fA x) + S.p * S.sums S.gu n (gm S.mB S.fB x)))
      · linear_combination S.q * a.1 + S.p * b.1 + (C + n * c) * S.h1
      --> ⊢ S.gu x + (S.q * u (gm S.mA S.fA x) + S.p * u (gm S.mB S.fB x)) - u x - c + (S.q * S.sums (S.res S.gu u c) n (gm S.mA S.fA x) + S.p * S.sums (S.res S.gu u c) n (gm S.mB S.fB x)) + (↑n + 1) * c + u x - (S.gu x + (S.q * S.sums S.gu n (gm S.mA S.fA x) + S.p * S.sums S.gu n (gm S.mB S.fB x))) ≤ C
      · linear_combination S.q * a.2 + S.p * b.2 + (C - n * c) * S.h1
  refine ⟨2 * C + (K1 + K2) / (2 * π), fun n x => ?_⟩
  --> n : ℕ;  x : ℝ  ⊢ … ≤ ↑n * (B / (2 * π) + ε) + (2 * C + (K1 + K2) / (2 * π))
  have := pi_pos
  --> this : 0 < π
  have h4 : |S.sums (S.res S.gu u c) n x - n * (mt v (S.res S.gu u c) / (2 * π))| ≤
      n * (B / (2 * π) + ε) + (K1 + K2) / (2 * π) := by
    have h := div_le_div_of_nonneg_right ((abs_sub_le _ _ _).trans (add_le_add (h2 n x) (h1 n))) (abs_nonneg (2 * π))
    --> h : |2 * π * S.sums (S.res S.gu u c) n x - ↑n * mt v (S.res S.gu u c)| / |2 * π| ≤ (↑n * (2 * π * ε) + K2 + (↑n * B + K1)) / |2 * π|
    rw [← abs_div, abs_of_pos two_pi_pos] at h
    --> h : |(2 * π * S.sums (S.res S.gu u c) n x - ↑n * mt v (S.res S.gu u c)) / (2 * π)| ≤ … / (2 * π)
    refine le_of_eq_of_le ?_ (h.trans_eq ?_)
    --> ⊢ … = |(2 * π * S.sums (S.res S.gu u c) n x - ↑n * mt v (S.res S.gu u c)) / (2 * π)|
    · congr 1; /-> ⊢ S.sums (S.res S.gu u c) n x - ↑n * (mt v (S.res S.gu u c) / (2 * π)) = (2 * π * S.sums (S.res S.gu u c) n x - ↑n * mt v (S.res S.gu u c)) / (2 * π) -/ field_simp
    --> ⊢ (↑n * (2 * π * ε) + K2 + (↑n * B + K1)) / (2 * π) = ↑n * (B / (2 * π) + ε) + (K1 + K2) / (2 * π)
    · field_simp; /-> ⊢ ↑n * 2 * π * ε + K2 + (↑n * B + K1) = ↑n * (B + 2 * π * ε) + (K1 + K2) -/ ring
  have := abs_le.1 (h3 n x); have := abs_le.1 (hC x); have := abs_le.1 h4
  --> this✝¹ : -C ≤ S.sums (S.res S.gu u c) n x + ↑n * c + u x - S.sums S.gu n x ∧ S.sums (S.res S.gu u c) n x + ↑n * c + u x - S.sums S.gu n x ≤ C
  --> this✝ : -C ≤ u x ∧ u x ≤ C
  --> this : -(↑n * (B / (2 * π) + ε) + (K1 + K2) / (2 * π)) ≤ S.sums (S.res S.gu u c) n x - ↑n * (mt v (S.res S.gu u c) / (2 * π)) ∧ S.sums (S.res S.gu u c) n x - ↑n * (mt v (S.res S.gu u c) / (2 * π)) ≤ ↑n * (B / (2 * π) + ε) + (K1 + K2) / (2 * π)
  rw [abs_le]; /-> ⊢ -(↑n * (B / (2 * π) + ε) + (2 * C + (K1 + K2) / (2 * π))) ≤ … ∧ S.sums S.gu n x - ↑n * (c + mt v (S.res S.gu u c) / (2 * π)) ≤ … -/ constructor <;> linarith

end Sys

/-! ## Integrals over one cell -/

lemma i_add {f g : ℝ → ℝ} {a b : ℝ} (hf : Continuous f) (hg : Continuous g) : ∫ x in a..b, (f x + g x) = (∫ x in a..b, f x) + ∫ x in a..b, g x :=
  intervalIntegral.integral_add (hf.intervalIntegrable _ _) (hg.intervalIntegrable _ _)
lemma i_sub {f g : ℝ → ℝ} {a b : ℝ} (hf : Continuous f) (hg : Continuous g) : ∫ x in a..b, (f x - g x) = (∫ x in a..b, f x) - ∫ x in a..b, g x :=
  intervalIntegral.integral_sub (hf.intervalIntegrable _ _) (hg.intervalIntegrable _ _)
lemma i_mono {a b : ℝ} (hab : a ≤ b) (f g : ℝ → ℝ) (h : ∀ x ∈ Icc a b, f x ≤ g x) (hf : Continuous f := by fun_prop) (hg : Continuous g := by fun_prop) :
    ∫ x in a..b, f x ≤ ∫ x in a..b, g x :=
  intervalIntegral.integral_mono_on hab (hf.intervalIntegrable _ _) (hg.intervalIntegrable _ _) h
lemma i_abs {a b : ℝ} (hab : a ≤ b) (f g : ℝ → ℝ) (h : ∀ x ∈ Icc a b, |f x| ≤ g x) (hf : Continuous f := by fun_prop) (hg : Continuous g := by fun_prop) :
    |∫ x in a..b, f x| ≤ ∫ x in a..b, g x :=
  (intervalIntegral.abs_integral_le_integral_abs hab).trans (i_mono hab _ _ h hf.abs hg)
lemma i_congr {a b : ℝ} (hab : a ≤ b) (f g : ℝ → ℝ) (h : ∀ x ∈ Icc a b, f x = g x) : ∫ x in a..b, f x = ∫ x in a..b, g x :=
  intervalIntegral.integral_congr (by rwa [uIcc_of_le hab])
lemma i_ftc {f g : ℝ → ℝ} (h : ∀ x, HasDerivAt f (g x) x) (hg : Continuous g) (a b : ℝ) : ∫ x in a..b, g x = f b - f a :=
  intervalIntegral.integral_eq_sub_of_hasDerivAt (fun x _ => h x) (hg.intervalIntegrable _ _)

macro "isimp" loc:(Lean.Parser.Tactic.location)? : tactic =>
  `(tactic| simp (disch := fun_prop) only [i_add, i_sub, intervalIntegral.integral_const_mul, intervalIntegral.integral_const,
    integral_pow, integral_id, smul_eq_mul] $[$loc]?)

/-- A polynomial of degree at most five in `x - a`. -/
lemma i_poly {a b : ℝ} (hab : a ≤ b) (f : ℝ → ℝ) (c0 c1 c2 c3 c4 c5 : ℝ)
    (h : ∀ x, 0 ≤ x → x ≤ b - a → f (a + x) = c0 + c1 * x ^ 1 + c2 * x ^ 2 + c3 * x ^ 3 + c4 * x ^ 4 + c5 * x ^ 5) :
    ∫ x in a..b, f x = c0 * (b - a) + c1 * (b - a) ^ 2 / 2 + c2 * (b - a) ^ 3 / 3 + c3 * (b - a) ^ 4 / 4 + c4 * (b - a) ^ 5 / 5 + c5 * (b - a) ^ 6 / 6 := by
  have := i_congr (sub_nonneg.2 hab) _ _ fun x hx => h x hx.1 hx.2
  --> this : ∫ (x : ℝ) in 0..b - a, f (a + x) = ∫ (x : ℝ) in 0..b - a, c0 + c1 * x ^ 1 + c2 * x ^ 2 + c3 * x ^ 3 + c4 * x ^ 4 + c5 * x ^ 5
  rw [intervalIntegral.integral_comp_add_left f, add_zero, add_sub_cancel] at this
  --> this : ∫ (x : ℝ) in a..b, f x = …
  rw [this]; isimp; /-> ⊢ (b - a - 0) * c0 + c1 * (((b - a) ^ (1 + 1) - 0 ^ (1 + 1)) / (↑1 + 1)) + c2 * (((b - a) ^ (2 + 1) - 0 ^ (2 + 1)) / (↑2 + 1)) + c3 * (((b - a) ^ (3 + 1) - 0 ^ (3 + 1)) / (↑3 + 1)) + c4 * (((b - a) ^ (4 + 1) - 0 ^ (4 + 1)) / (↑4 + 1)) + c5 * (((b - a) ^ (5 + 1) - 0 ^ (5 + 1)) / (↑5 + 1)) = … -/ ring

lemma i_split {f : ℝ → ℝ} (hf : Continuous f) (a b c : ℝ) : ∫ x in a..c, f x = (∫ x in a..b, f x) + ∫ x in b..c, f x :=
  (intervalIntegral.integral_add_adjacent_intervals (hf.intervalIntegrable _ _) (hf.intervalIntegrable _ _)).symm

lemma i_cells {f : ℝ → ℝ} (hf : Continuous f) (n : ℕ) : ∫ x in 0..n, f x = ∑ j ∈ Finset.range n, ∫ t in 0..1, f (j + t) := by
  induction n with
  --> ⊢ ∫ (x : ℝ) in 0..↑0, f x = ∑ j ∈ Finset.range 0, ∫ (t : ℝ) in 0..1, f (↑j + t)
  | zero => simp
  --> ih : ∫ (x : ℝ) in 0..↑n, f x = ∑ j ∈ Finset.range n, ∫ (t : ℝ) in 0..1, f (↑j + t)
  --> ⊢ ∫ (x : ℝ) in 0..↑(n + 1), f x = ∑ j ∈ Finset.range (n + 1), ∫ (t : ℝ) in 0..1, f (↑j + t)
  | succ n ih => rw [Finset.sum_range_succ, ← ih, intervalIntegral.integral_comp_add_left f, i_split hf 0 n]; /-> ⊢ (∫ (x : ℝ) in 0..↑n, f x) + ∫ (x : ℝ) in ↑n..↑(n + 1), f x = (∫ (x : ℝ) in 0..↑n, f x) + ∫ (x : ℝ) in ↑n + 0..↑n + 1, f x -/ simp

/-- On `[0, 1]`, `g` is within `ε` of a line of slope `C` plus a function orthogonal to all lines, of norm at most `R / √12`. -/
def Bub (g : ℝ → ℝ) (C R ε : ℝ) : Prop := ∃ (β : ℝ) (k : ℝ → ℝ), Continuous k ∧ ∫ t in 0..1, k t = 0 ∧ ∫ t in 0..1, t * k t = 0 ∧
  0 ≤ R ∧ ∫ t in 0..1, k t ^ 2 ≤ R ^ 2 / 12 ∧ ∀ t ∈ Icc (0 : ℝ) 1, |g t - β - C * (t - 1 / 2) - k t| ≤ ε

lemma Bub.line (C : ℝ) : Bub (fun t => C * t) C 0 0 :=
  ⟨C / 2, fun _ => 0, continuous_const, by simp, by simp, le_rfl, by simp, fun t _ => by rw [abs_nonpos_iff]; /-> ⊢ (fun t => C * t) t - C / 2 - C * (t - 1 / 2) - (fun x => 0) t = 0 -/ ring⟩

lemma Bub.weaken {g h : ℝ → ℝ} {C R ε C' R' ε' : ℝ} (H : Bub g C R ε) (b e c : ℝ) (h1 : ∀ t ∈ Icc (0 : ℝ) 1, |h t - g t - b| ≤ e)
    (h2 : |C - C'| ≤ c) (h3 : R ≤ R') (h4 : ε + e + c / 2 ≤ ε') : Bub h C' R' ε' := by
  obtain ⟨β, k, ck, k0, k1, R0, k2, H⟩ := H
  --> β : ℝ;  k : ℝ → ℝ;  ck : Continuous k;  k0 : ∫ (t : ℝ) in 0..1, k t = 0
  --> k1 : ∫ (t : ℝ) in 0..1, t * k t = 0;  R0 : 0 ≤ R;  k2 : ∫ (t : ℝ) in 0..1, k t ^ 2 ≤ R ^ 2 / 12
  --> H : ∀ t ∈ Icc 0 1, |g t - β - C * (t - 1 / 2) - k t| ≤ ε
  refine ⟨β + b, k, ck, k0, k1, R0.trans h3, k2.trans (by gcongr), fun t ht => ?_⟩
  --> t : ℝ;  ht : t ∈ Icc 0 1  ⊢ |h t - (β + b) - C' * (t - 1 / 2) - k t| ≤ ε'
  have a := abs_le.1 (H t ht); have := abs_le.1 (h1 t ht); have := abs_le.1 h2
  --> a : -ε ≤ g t - β - C * (t - 1 / 2) - k t ∧ g t - β - C * (t - 1 / 2) - k t ≤ ε
  --> this✝ : -e ≤ h t - g t - b ∧ h t - g t - b ≤ e;  this : -c ≤ C - C' ∧ C - C' ≤ c
  obtain ⟨t0, t1⟩ := ht
  --> t0 : 0 ≤ t;  t1 : t ≤ 1
  rw [abs_le]; /-> ⊢ -ε' ≤ h t - (β + b) - C' * (t - 1 / 2) - k t ∧ h t - (β + b) - C' * (t - 1 / 2) - k t ≤ ε' -/ constructor <;> nlinarith

lemma Bub.add {g h : ℝ → ℝ} {C R ε C' R' ε' : ℝ} (H : Bub g C R ε) (H' : Bub h C' R' ε') (a : ℝ) :
    Bub (fun t => g t + a * h t) (C + a * C') (R + |a| * R') (ε + |a| * ε') := by
  obtain ⟨β, k, ck, k0, k1, R0, k2, H⟩ := H
  --> β : ℝ;  k : ℝ → ℝ;  ck : Continuous k;  k0 : ∫ (t : ℝ) in 0..1, k t = 0
  --> k1 : ∫ (t : ℝ) in 0..1, t * k t = 0;  R0 : 0 ≤ R;  k2 : ∫ (t : ℝ) in 0..1, k t ^ 2 ≤ R ^ 2 / 12
  --> H : ∀ t ∈ Icc 0 1, |g t - β - C * (t - 1 / 2) - k t| ≤ ε
  obtain ⟨β', l, cl, l0, l1, R0', l2, H'⟩ := H'
  --> β' : ℝ;  l : ℝ → ℝ;  cl : Continuous l;  l0 : ∫ (t : ℝ) in 0..1, l t = 0
  --> l1 : ∫ (t : ℝ) in 0..1, t * l t = 0;  R0' : 0 ≤ R';  l2 : ∫ (t : ℝ) in 0..1, l t ^ 2 ≤ R' ^ 2 / 12
  --> H' : ∀ t ∈ Icc 0 1, |h t - β' - C' * (t - 1 / 2) - l t| ≤ ε'
  refine ⟨β + a * β', fun t => k t + a * l t, by fun_prop, ?_, ?_, by positivity, ?_, fun t ht => ?_⟩
  --> ⊢ ∫ (t : ℝ) in 0..1, (fun t => k t + a * l t) t = 0
  · isimp; /-> ⊢ (∫ (x : ℝ) in 0..1, k x) + a * ∫ (x : ℝ) in 0..1, l x = 0 -/ simp [k0, l0]
  --> ⊢ ∫ (t : ℝ) in 0..1, t * (fun t => k t + a * l t) t = 0
  · simp only [show ∀ t, t * (k t + a * l t) = t * k t + a * (t * l t) by intro; ring]; isimp; /-> ⊢ (∫ (x : ℝ) in 0..1, x * k x) + a * ∫ (x : ℝ) in 0..1, x * l x = 0 -/ simp [k1, l1]
  --> ⊢ ∫ (t : ℝ) in 0..1, (fun t => k t + a * l t) t ^ 2 ≤ (R + |a| * R') ^ 2 / 12
  · have := cs_aux (X := 12 * ∫ t in 0..1, k t * l t) (B := R' ^ 2) (sq_nonneg R) fun s => by
      --> s : ℝ  ⊢ 2 * s * (12 * ∫ (t : ℝ) in 0..1, k t * l t) ≤ s ^ 2 * R ^ 2 + R' ^ 2
      have := i_mono zero_le_one (fun t => 2 * s * (k t * l t)) (fun t => s ^ 2 * k t ^ 2 + l t ^ 2) fun t _ => by nlinarith [sq_nonneg (s * k t - l t)]
      --> this : ∫ (x : ℝ) in 0..1, 2 * s * (k x * l x) ≤ ∫ (x : ℝ) in 0..1, s ^ 2 * k x ^ 2 + l x ^ 2
      isimp at this; /-> this : 2 * s * ∫ (x : ℝ) in 0..1, k x * l x ≤ (s ^ 2 * ∫ (x : ℝ) in 0..1, k x ^ 2) + ∫ (x : ℝ) in 0..1, l x ^ 2 -/ linear_combination 12 * this + 12 * s ^ 2 * k2 + 12 * l2
    --> this : |12 * ∫ (t : ℝ) in 0..1, k t * l t| ≤ √(R ^ 2) * √(R' ^ 2)
    rw [sqrt_sq R0, sqrt_sq R0'] at this
    --> this : |12 * ∫ (t : ℝ) in 0..1, k t * l t| ≤ R * R'
    have := (le_abs_self _).trans ((abs_mul a _).trans_le (mul_le_mul_of_nonneg_left this (abs_nonneg a)))
    --> this : a * (12 * ∫ (t : ℝ) in 0..1, k t * l t) ≤ |a| * (R * R')
    simp only [show ∀ t, (k t + a * l t) ^ 2 = k t ^ 2 + 2 * a * (k t * l t) + |a| ^ 2 * l t ^ 2 by intro; rw [sq_abs]; ring]; isimp
    --> ⊢ ((∫ (x : ℝ) in 0..1, k x ^ 2) + 2 * a * ∫ (x : ℝ) in 0..1, k x * l x) + |a| ^ 2 * ∫ (x : ℝ) in 0..1, l x ^ 2 ≤ (R + |a| * R') ^ 2 / 12
    linear_combination k2 + |a| ^ 2 * l2 + this / 6
  --> t : ℝ;  ht : t ∈ Icc 0 1
  --> ⊢ |(fun t => g t + a * h t) t - (β + a * β') - (C + a * C') * (t - 1 / 2) - (fun t => k t + a * l t) t| ≤ ε + |a| * ε'
  · grw [← H t ht, ← H' t ht, ← abs_mul, ← abs_add_le]; apply le_of_eq; congr 1; /-> ⊢ … = g t - β - C * (t - 1 / 2) - k t + a * (h t - β' - C' * (t - 1 / 2) - l t) -/ ring

lemma Bub.ramp {s : ℝ} (h0 : 0 ≤ s) (h1 : s ≤ 1) : Bub (fun t => max (t - (1 - s)) 0) (s ^ 2 * (3 - 2 * s)) (s * (1 - s)) 0 := by
  have h2 : 0 ≤ 1 - s := by linarith
  have key : ∀ a b : ℝ, ∫ t in 0..1, max (t - (1 - s)) 0 * (a + b * t) = (a + b * (1 - s)) * s ^ 2 / 2 + b * s ^ 3 / 3 := fun a b => by
    --> a b : ℝ
    --> ⊢ ∫ (t : ℝ) in 0..1, max (t - (1 - s)) 0 * (a + b * t) = (a + b * (1 - s)) * s ^ 2 / 2 + b * s ^ 3 / 3
    rw [i_split (by fun_prop) 0 (1 - s), i_poly h2 _ 0 0 0 0 0 0 fun x _ _ => by rw [max_eq_right (by linarith)]; /-> x : ℝ;  x✝¹ : 0 ≤ x;  x✝ : x ≤ 1 - s - 0  ⊢ 0 * (a + b * (0 + x)) = 0 + 0 * x ^ 1 + 0 * x ^ 2 + 0 * x ^ 3 + 0 * x ^ 4 + 0 * x ^ 5 -/ ring,
      i_poly (by linarith) _ 0 (a + b * (1 - s)) b 0 0 0 fun x _ _ => by rw [max_eq_left (by linarith)]; /-> x : ℝ;  x✝¹ : 0 ≤ x;  x✝ : x ≤ 1 - (1 - s)  ⊢ (1 - s + x - (1 - s)) * (a + b * (1 - s + x)) = 0 + (a + b * (1 - s)) * x ^ 1 + b * x ^ 2 + 0 * x ^ 3 + 0 * x ^ 4 + 0 * x ^ 5 -/ ring]
    --> ⊢ 0 * (1 - s - 0) + 0 * (1 - s - 0) ^ 2 / 2 + 0 * (1 - s - 0) ^ 3 / 3 + 0 * (1 - s - 0) ^ 4 / 4 + 0 * (1 - s - 0) ^ 5 / 5 + 0 * (1 - s - 0) ^ 6 / 6 + (0 * (1 - (1 - s)) + (a + b * (1 - s)) * (1 - (1 - s)) ^ 2 / 2 + b * (1 - (1 - s)) ^ 3 / 3 + 0 * (1 - (1 - s)) ^ 4 / 4 + 0 * (1 - (1 - s)) ^ 5 / 5 + 0 * (1 - (1 - s)) ^ 6 / 6) = …
    ring
  have key' : ∀ (f : ℝ → ℝ) (a b c d e : ℝ), (∀ t, f t = max (t - (1 - s)) 0 * (a + b * t) + c + d * t ^ 1 + e * t ^ 2) →
      ∫ t in 0..1, f t = (a + b * (1 - s)) * s ^ 2 / 2 + b * s ^ 3 / 3 + c + d / 2 + e / 3 := fun f a b c d e h => by
    --> f : ℝ → ℝ;  a b c d e : ℝ
    --> h : ∀ (t : ℝ), f t = max (t - (1 - s)) 0 * (a + b * t) + c + d * t ^ 1 + e * t ^ 2
    --> ⊢ ∫ (t : ℝ) in 0..1, f t = (a + b * (1 - s)) * s ^ 2 / 2 + b * s ^ 3 / 3 + c + d / 2 + e / 3
    simp only [h]; isimp; rw [key]; /-> ⊢ … + (1 - 0) * c + d * ((1 ^ (1 + 1) - 0 ^ (1 + 1)) / (↑1 + 1)) + e * ((1 ^ (2 + 1) - 0 ^ (2 + 1)) / (↑2 + 1)) = (a + b * (1 - s)) * s ^ 2 / 2 + b * s ^ 3 / 3 + c + d / 2 + e / 3 -/ ring
  obtain ⟨C, hC⟩ : ∃ C, C = s ^ 2 * (3 - 2 * s) := ⟨_, rfl⟩
  obtain ⟨A, hA⟩ : ∃ A, A = (s ^ 2 - C) / 2 := ⟨_, rfl⟩
  refine ⟨s ^ 2 / 2, fun t => max (t - (1 - s)) 0 - A - C * t, by fun_prop, ?_, ?_, by positivity, ?_, fun t _ => ?_⟩
  --> ⊢ ∫ (t : ℝ) in 0..1, (fun t => max (t - (1 - s)) 0 - A - C * t) t = 0
  · rw [key' _ 1 0 (-A) (-C) 0 fun t => by ring, hA, hC]; /-> ⊢ (1 + 0 * (1 - s)) * s ^ 2 / 2 + 0 * s ^ 3 / 3 + -((s ^ 2 - s ^ 2 * (3 - 2 * s)) / 2) + -(s ^ 2 * (3 - 2 * s)) / 2 + 0 / 3 = 0 -/ ring
  --> ⊢ ∫ (t : ℝ) in 0..1, t * (fun t => max (t - (1 - s)) 0 - A - C * t) t = 0
  · rw [key' _ 0 1 0 (-A) (-C) fun t => by ring, hA, hC]; /-> ⊢ (0 + 1 * (1 - s)) * s ^ 2 / 2 + 1 * s ^ 3 / 3 + 0 + -((s ^ 2 - s ^ 2 * (3 - 2 * s)) / 2) / 2 + -(s ^ 2 * (3 - 2 * s)) / 3 = 0 -/ ring
  --> ⊢ ∫ (t : ℝ) in 0..1, (fun t => max (t - (1 - s)) 0 - A - C * t) t ^ 2 ≤ (s * (1 - s)) ^ 2 / 12
  · rw [key' _ (-(1 - s) - 2 * A) (1 - 2 * C) (A ^ 2) (2 * A * C) (C ^ 2) fun t => by
      --> t : ℝ
      --> ⊢ … = max (t - (1 - s)) 0 * (-(1 - s) - 2 * A + (1 - 2 * C) * t) + A ^ 2 + 2 * A * C * t ^ 1 + C ^ 2 * t ^ 2
      dsimp only; rcases max_choice (t - (1 - s)) 0 with h | h <;> rw [h] <;> ring, hA, hC]
    --> ⊢ (-(1 - s) - 2 * ((s ^ 2 - s ^ 2 * (3 - 2 * s)) / 2) + (1 - 2 * (s ^ 2 * (3 - 2 * s))) * (1 - s)) * s ^ 2 / 2 + (1 - 2 * (s ^ 2 * (3 - 2 * s))) * s ^ 3 / 3 + ((s ^ 2 - s ^ 2 * (3 - 2 * s)) / 2) ^ 2 + 2 * ((s ^ 2 - s ^ 2 * (3 - 2 * s)) / 2) * (s ^ 2 * (3 - 2 * s)) / 2 + (s ^ 2 * (3 - 2 * s)) ^ 2 / 3 ≤ (s * (1 - s)) ^ 2 / 12
    linear_combination sq_nonneg (s * (1 - s) * (1 - 2 * s)) / 12
  --> t : ℝ;  x✝ : t ∈ Icc 0 1
  --> ⊢ |(fun t => max (t - (1 - s)) 0) t - s ^ 2 / 2 - s ^ 2 * (3 - 2 * s) * (t - 1 / 2) - (fun t => max (t - (1 - s)) 0 - A - C * t) t| ≤ 0
  · rw [abs_nonpos_iff, hA, hC]; /-> ⊢ … - (fun t => max (t - (1 - s)) 0 - (s ^ 2 - s ^ 2 * (3 - 2 * s)) / 2 - s ^ 2 * (3 - 2 * s) * t) t = 0 -/ ring

lemma sq_near {x y e : ℝ} (h : |x - y| ≤ e) : x ^ 2 ≤ 1.004 * y ^ 2 + 251 * e ^ 2 := by
  have := sq_le_sq' (abs_le.1 h).1 (abs_le.1 h).2
  --> this : (x - y) ^ 2 ≤ e ^ 2
  nlinarith [sq_nonneg (y - 250 * (x - y))]

lemma Bub.final {f g : ℝ → ℝ} {C R ε e r0 r1 : ℝ} (H : Bub g C R ε) (hf : ∀ t, HasDerivAt f (g t) t) (cg : Continuous g)
    (h0 : |f 0 - r0| ≤ e) (h1 : |f 1 - r1| ≤ e) : 0 ≤ ε ∧ |(∫ t in 0..1, f t) - ((r0 + r1) / 2 - C / 12)| ≤ e + ε / 3 ∧
      ∫ t in 0..1, g t ^ 2 ≤ 1.004 * ((r1 - r0) ^ 2 + C ^ 2 / 12 + R ^ 2 / 12) + 251 * (2 * (e + ε)) ^ 2 := by
  obtain ⟨β, k, ck, k0, k1, R0, k2, H⟩ := H
  --> β : ℝ;  k : ℝ → ℝ;  ck : Continuous k;  k0 : ∫ (t : ℝ) in 0..1, k t = 0
  --> k1 : ∫ (t : ℝ) in 0..1, t * k t = 0;  R0 : 0 ≤ R;  k2 : ∫ (t : ℝ) in 0..1, k t ^ 2 ≤ R ^ 2 / 12
  --> H : ∀ t ∈ Icc 0 1, |g t - β - C * (t - 1 / 2) - k t| ≤ ε
  have cf : Continuous f := continuous_iff_continuousAt.2 fun t => (hf t).continuousAt
  have e0 : 0 ≤ ε := (abs_nonneg _).trans (H 0 (by simp))
  have a1 := i_ftc hf cg 0 1
  --> a1 : ∫ (x : ℝ) in 0..1, g x = f 1 - f 0
  have a2 := i_ftc (fun t => (hasDerivAt_id' t).fun_mul (hf t)) (by fun_prop) 0 1
  --> a2 : ∫ (x : ℝ) in 0..1, 1 * f x + x * g x = 1 * f 1 - 0 * f 0
  have a3 := i_abs zero_le_one (fun t => g t - β - C * (t - 1 / 2) - k t) (fun _ => ε) H
  --> a3 : |∫ (x : ℝ) in 0..1, g x - β - C * (x - 1 / 2) - k x| ≤ ∫ (x : ℝ) in 0..1, ε
  have a4 := i_abs zero_le_one (fun t => t * g t - 1 / 2 * g t - t * k t + 1 / 2 * k t - C * t ^ 2 + (C - β) * t ^ 1 + (β / 2 - C / 4))
    (fun t => ε * (2 * t ^ 2 - 2 * t ^ 1 + 5 / 8)) fun t ht => by
      --> t : ℝ;  ht : t ∈ Icc 0 1
      --> ⊢ |t * g t - 1 / 2 * g t - t * k t + 1 / 2 * k t - C * t ^ 2 + (C - β) * t ^ 1 + (β / 2 - C / 4)| ≤ ε * (2 * t ^ 2 - 2 * t ^ 1 + 5 / 8)
      have : |t - 1 / 2| ≤ 2 * t ^ 2 - 2 * t ^ 1 + 5 / 8 := abs_le.2 ⟨by nlinarith [sq_nonneg (t - 1 / 4)], by nlinarith [sq_nonneg (t - 3 / 4)]⟩
      refine le_of_eq_of_le ?_ (mul_le_mul (H t ht) this (abs_nonneg _) e0)
      --> ⊢ … = |g t - β - C * (t - 1 / 2) - k t| * |t - 1 / 2|
      rw [← abs_mul]; congr 1; /-> ⊢ … = (g t - β - C * (t - 1 / 2) - k t) * (t - 1 / 2) -/ ring
  --> a4 : |∫ (x : ℝ) in 0..1, x * g x - 1 / 2 * g x - x * k x + 1 / 2 * k x - C * x ^ 2 + (C - β) * x ^ 1 + (β / 2 - C / 4)| ≤ ∫ (x : ℝ) in 0..1, ε * (2 * x ^ 2 - 2 * x ^ 1 + 5 / 8)
  isimp at a2 a3 a4
  --> a2 : (1 * ∫ (x : ℝ) in 0..1, f x) + ∫ (x : ℝ) in 0..1, x * g x = 1 * f 1 - 0 * f 0
  --> a3 : |(∫ (x : ℝ) in 0..1, g x) - (1 - 0) * β - C * ((1 ^ 2 - 0 ^ 2) / 2 - (1 - 0) * (1 / 2)) - ∫ (x : ℝ) in 0..1, k x| ≤ (1 - 0) * ε
  --> a4 : |((((∫ (x : ℝ) in 0..1, x * g x) - 1 / 2 * ∫ (x : ℝ) in 0..1, g x) - ∫ (x : ℝ) in 0..1, x * k x) + 1 / 2 * ∫ (x : ℝ) in 0..1, k x) - C * ((1 ^ (2 + 1) - 0 ^ (2 + 1)) / (↑2 + 1)) + (C - β) * ((1 ^ (1 + 1) - 0 ^ (1 + 1)) / (↑1 + 1)) + (1 - 0) * (β / 2 - C / 4)| ≤ ε * (2 * ((1 ^ (2 + 1) - 0 ^ (2 + 1)) / (↑2 + 1)) - 2 * ((1 ^ (1 + 1) - 0 ^ (1 + 1)) / (↑1 + 1)) + (1 - 0) * (5 / 8))
  rw [abs_le] at a3 a4 h0 h1
  --> h0 : -e ≤ f 0 - r0 ∧ f 0 - r0 ≤ e;  h1 : -e ≤ f 1 - r1 ∧ f 1 - r1 ≤ e
  --> a3 : -((1 - 0) * ε) ≤ … ∧ (∫ (x : ℝ) in 0..1, g x) - (1 - 0) * β - C * ((1 ^ 2 - 0 ^ 2) / 2 - (1 - 0) * (1 / 2)) - ∫ (x : ℝ) in 0..1, k x ≤ (1 - 0) * ε
  norm_num [k0, k1] at a2 a3 a4
  --> a2 : (∫ (x : ℝ) in 0..1, f x) + ∫ (x : ℝ) in 0..1, x * g x = f 1
  --> a3 : β ≤ (∫ (x : ℝ) in 0..1, g x) + ε ∧ ∫ (x : ℝ) in 0..1, g x ≤ ε + β
  --> a4 : -(ε * (7 / 24)) ≤ … - C * (1 / 3) + (C - β) * (1 / 2) + (β / 2 - C / 4) ∧ ((∫ (x : ℝ) in 0..1, x * g x) - 1 / 2 * ∫ (x : ℝ) in 0..1, g x) - C * (1 / 3) + (C - β) * (1 / 2) + (β / 2 - C / 4) ≤ ε * (7 / 24)
  refine ⟨e0, abs_le.2 ⟨by linarith, by linarith⟩, ?_⟩
  --> ⊢ ∫ (t : ℝ) in 0..1, g t ^ 2 ≤ 1.004 * ((r1 - r0) ^ 2 + C ^ 2 / 12 + R ^ 2 / 12) + 251 * (2 * (e + ε)) ^ 2
  have a5 := i_mono zero_le_one (fun t => g t ^ 2) (fun t => 1.004 * ((r1 - r0 - C / 2) ^ 2 + 2 * (r1 - r0 - C / 2) * C * t ^ 1 + C ^ 2 * t ^ 2 +
      2 * (r1 - r0 - C / 2) * k t + 2 * C * (t * k t) + k t ^ 2) + 251 * (2 * (e + ε)) ^ 2) fun t ht => by
    --> t : ℝ;  ht : t ∈ Icc 0 1
    --> ⊢ g t ^ 2 ≤ 1.004 * ((r1 - r0 - C / 2) ^ 2 + 2 * (r1 - r0 - C / 2) * C * t ^ 1 + C ^ 2 * t ^ 2 + 2 * (r1 - r0 - C / 2) * k t + 2 * C * (t * k t) + k t ^ 2) + 251 * (2 * (e + ε)) ^ 2
    have := abs_le.1 (H t ht)
    --> this : -ε ≤ g t - β - C * (t - 1 / 2) - k t ∧ g t - β - C * (t - 1 / 2) - k t ≤ ε
    linear_combination sq_near (x := g t) (y := r1 - r0 + C * (t - 1 / 2) + k t) (e := 2 * (e + ε)) (abs_le.2 ⟨by linarith, by linarith⟩)
  --> a5 : ∫ (x : ℝ) in 0..1, g x ^ 2 ≤ ∫ (x : ℝ) in 0..1, 1.004 * ((r1 - r0 - C / 2) ^ 2 + 2 * (r1 - r0 - C / 2) * C * x ^ 1 + C ^ 2 * x ^ 2 + 2 * (r1 - r0 - C / 2) * k x + 2 * C * (x * k x) + k x ^ 2) + 251 * (2 * (e + ε)) ^ 2
  isimp at a5
  --> a5 : ∫ (x : ℝ) in 0..1, g x ^ 2 ≤ 1.004 * ((((1 - 0) * (r1 - r0 - C / 2) ^ 2 + 2 * (r1 - r0 - C / 2) * C * ((1 ^ (1 + 1) - 0 ^ (1 + 1)) / (↑1 + 1)) + C ^ 2 * ((1 ^ (2 + 1) - 0 ^ (2 + 1)) / (↑2 + 1)) + 2 * (r1 - r0 - C / 2) * ∫ (x : ℝ) in 0..1, k x) + 2 * C * ∫ (x : ℝ) in 0..1, x * k x) + ∫ (x : ℝ) in 0..1, k x ^ 2) + 251 * ((1 - 0) * (2 * (e + ε)) ^ 2)
  rw [k0, k1] at a5
  --> a5 : ∫ (x : ℝ) in 0..1, g x ^ 2 ≤ 1.004 * (… + 2 * (r1 - r0 - C / 2) * 0 + 2 * C * 0 + ∫ (x : ℝ) in 0..1, k x ^ 2) + 251 * ((1 - 0) * (2 * (e + ε)) ^ 2)
  linear_combination a5 + 1.004 * k2

lemma poincare {f g : ℝ → ℝ} (hf : ∀ t, HasDerivAt f (g t) t) (cg : Continuous g) :
    ∫ t in 0..1, f t ^ 2 ≤ (∫ t in 0..1, f t) ^ 2 + (∫ t in 0..1, g t ^ 2) / 8 := by
  have cf : Continuous f := continuous_iff_continuousAt.2 fun t => (hf t).continuousAt
  have key : ∀ A a b B : ℝ, A ≤ a → a ≤ b → b ≤ B → (f b - f a) ^ 2 ≤ (∫ t in A..B, g t ^ 2) * (b - a) := fun A a b B h1 h2 h3 => by
    --> A a b B : ℝ;  h1 : A ≤ a;  h2 : a ≤ b;  h3 : b ≤ B
    --> ⊢ (f b - f a) ^ 2 ≤ (∫ (t : ℝ) in A..B, g t ^ 2) * (b - a)
    have m := intervalIntegral.integral_mono_interval (f := fun t => g t ^ 2) (μ := volume) h1 h2 h3 (.of_forall fun t => sq_nonneg _)
      (Continuous.intervalIntegrable (by fun_prop) _ _)
    --> m : ∫ (x : ℝ) in a..b, g x ^ 2 ≤ ∫ (x : ℝ) in A..B, g x ^ 2
    have := discrim_le_zero (a := b - a) (b := -2 * (f b - f a)) (c := ∫ t in A..B, g t ^ 2) fun s => by
      --> s : ℝ  ⊢ 0 ≤ (b - a) * (s * s) + -2 * (f b - f a) * s + ∫ (t : ℝ) in A..B, g t ^ 2
      have := i_mono h2 (fun t => 2 * s * g t) (fun t => s ^ 2 + g t ^ 2) fun t _ => by nlinarith [sq_nonneg (s - g t)]
      --> this : ∫ (x : ℝ) in a..b, 2 * s * g x ≤ ∫ (x : ℝ) in a..b, s ^ 2 + g x ^ 2
      isimp at this; rw [i_ftc hf cg] at this; /-> this : 2 * s * (f b - f a) ≤ (b - a) * s ^ 2 + ∫ (x : ℝ) in a..b, g x ^ 2 -/ linarith
    --> this : discrim (b - a) (-2 * (f b - f a)) (∫ (t : ℝ) in A..B, g t ^ 2) ≤ 0
    unfold discrim at this; /-> this : (-2 * (f b - f a)) ^ 2 - 4 * (b - a) * ∫ (t : ℝ) in A..B, g t ^ 2 ≤ 0 -/ linarith
  have a := i_mono (a := 0) (b := 1 / 2) (by norm_num) (fun t => f t ^ 2 - 2 * f (1 / 2) * f t + f (1 / 2) ^ 2) (fun t => (∫ t in 0..1 / 2, g t ^ 2) * (1 / 2 - t ^ 1))
    fun t ht => by linear_combination key 0 t (1 / 2) (1 / 2) ht.1 ht.2 le_rfl
  --> a : ∫ (x : ℝ) in 0..1 / 2, f x ^ 2 - 2 * f (1 / 2) * f x + f (1 / 2) ^ 2 ≤ ∫ (x : ℝ) in 0..1 / 2, (∫ (t : ℝ) in 0..1 / 2, g t ^ 2) * (1 / 2 - x ^ 1)
  have b := i_mono (a := 1 / 2) (b := 1) (by norm_num) (fun t => f t ^ 2 - 2 * f (1 / 2) * f t + f (1 / 2) ^ 2) (fun t => (∫ t in 1 / 2..1, g t ^ 2) * (t - 1 / 2))
    fun t ht => by linear_combination key (1 / 2) (1 / 2) t 1 le_rfl ht.1 ht.2
  --> b : ∫ (x : ℝ) in 1 / 2..1, f x ^ 2 - 2 * f (1 / 2) * f x + f (1 / 2) ^ 2 ≤ ∫ (x : ℝ) in 1 / 2..1, (∫ (t : ℝ) in 1 / 2..1, g t ^ 2) * (x - 1 / 2)
  isimp at a b
  --> a : ((∫ (x : ℝ) in 0..1 / 2, f x ^ 2) - 2 * f (1 / 2) * ∫ (x : ℝ) in 0..1 / 2, f x) + (1 / 2 - 0) * f (1 / 2) ^ 2 ≤ (∫ (t : ℝ) in 0..1 / 2, g t ^ 2) * ((1 / 2 - 0) * (1 / 2) - ((1 / 2) ^ (1 + 1) - 0 ^ (1 + 1)) / (↑1 + 1))
  --> b : ((∫ (x : ℝ) in 1 / 2..1, f x ^ 2) - 2 * f (1 / 2) * ∫ (x : ℝ) in 1 / 2..1, f x) + (1 - 1 / 2) * f (1 / 2) ^ 2 ≤ (∫ (t : ℝ) in 1 / 2..1, g t ^ 2) * ((1 ^ 2 - (1 / 2) ^ 2) / 2 - (1 - 1 / 2) * (1 / 2))
  have c := sq_nonneg ((∫ t in 0..1, f t) - f (1 / 2))
  --> c : 0 ≤ ((∫ (t : ℝ) in 0..1, f t) - f (1 / 2)) ^ 2
  have d := i_split cf 0 (1 / 2) 1
  --> d : ∫ (x : ℝ) in 0..1, f x = (∫ (x : ℝ) in 0..1 / 2, f x) + ∫ (x : ℝ) in 1 / 2..1, f x
  rw [i_split (f := fun t => f t ^ 2) (by fun_prop) 0 (1 / 2) 1, i_split (f := fun t => g t ^ 2) (by fun_prop) 0 (1 / 2) 1]
  --> ⊢ (∫ (x : ℝ) in 0..1 / 2, f x ^ 2) + ∫ (x : ℝ) in 1 / 2..1, f x ^ 2 ≤ (∫ (t : ℝ) in 0..1, f t) ^ 2 + ((∫ (x : ℝ) in 0..1 / 2, g x ^ 2) + ∫ (x : ℝ) in 1 / 2..1, g x ^ 2) / 8
  linear_combination a + b + c - 2 * f (1 / 2) * d

lemma tilt {f g : ℝ → ℝ} (hf : ∀ t, HasDerivAt f (g t) t) (cg : Continuous g) {μ : ℝ} (hμ : 0 < μ) (w s : ℝ) :
    |(∫ t in 0..1, f t * (w + s * (t - 1 / 2))) - w * ∫ t in 0..1, f t| ≤ μ * s ^ 2 / 24 + (∫ t in 0..1, g t ^ 2) / (16 * μ) := by
  have cf : Continuous f := continuous_iff_continuousAt.2 fun t => (hf t).continuousAt
  have p := poincare hf cg
  --> p : ∫ (t : ℝ) in 0..1, f t ^ 2 ≤ (∫ (t : ℝ) in 0..1, f t) ^ 2 + (∫ (t : ℝ) in 0..1, g t ^ 2) / 8
  have key : ∀ a : ℝ, 2 * a * ((∫ t in 0..1, t * f t) - (∫ t in 0..1, f t) / 2) ≤ a ^ 2 / 12 + (∫ t in 0..1, g t ^ 2) / 8 := fun a => by
    --> a : ℝ
    --> ⊢ 2 * a * ((∫ (t : ℝ) in 0..1, t * f t) - (∫ (t : ℝ) in 0..1, f t) / 2) ≤ a ^ 2 / 12 + (∫ (t : ℝ) in 0..1, g t ^ 2) / 8
    obtain ⟨c, hc⟩ : ∃ c, c = (∫ t in 0..1, f t) - a / 2 := ⟨_, rfl⟩
    have := i_mono zero_le_one (fun t => 2 * a * (t * f t) + 2 * c * f t) (fun t => f t ^ 2 + c ^ 2 + 2 * a * c * t ^ 1 + a ^ 2 * t ^ 2)
      fun t _ => by nlinarith [sq_nonneg (f t - c - a * t)]
    --> this : ∫ (x : ℝ) in 0..1, 2 * a * (x * f x) + 2 * c * f x ≤ ∫ (x : ℝ) in 0..1, f x ^ 2 + c ^ 2 + 2 * a * c * x ^ 1 + a ^ 2 * x ^ 2
    isimp at this; rw [hc] at this; /-> this : (2 * a * ∫ (x : ℝ) in 0..1, x * f x) + 2 * ((∫ (t : ℝ) in 0..1, f t) - a / 2) * ∫ (x : ℝ) in 0..1, f x ≤ (∫ (x : ℝ) in 0..1, f x ^ 2) + (1 - 0) * ((∫ (t : ℝ) in 0..1, f t) - a / 2) ^ 2 + 2 * a * ((∫ (t : ℝ) in 0..1, f t) - a / 2) * ((1 ^ (1 + 1) - 0 ^ (1 + 1)) / (↑1 + 1)) + a ^ 2 * ((1 ^ (2 + 1) - 0 ^ (2 + 1)) / (↑2 + 1)) -/ linear_combination this + p
  simp only [show ∀ t, f t * (w + s * (t - 1 / 2)) = (w - s / 2) * f t + s * (t * f t) by intro; ring]; isimp
  --> ⊢ |(((w - s / 2) * ∫ (x : ℝ) in 0..1, f x) + s * ∫ (x : ℝ) in 0..1, x * f x) - w * ∫ (x : ℝ) in 0..1, f x| ≤ …
  rw [add_div' _ _ _ (by positivity), le_div_iff₀ (by positivity), ← abs_of_pos (by positivity : 0 < 16 * μ), ← abs_mul, abs_of_pos (by positivity : 0 < 16 * μ), abs_le]
  --> ⊢ -(μ * s ^ 2 / 24 * (16 * μ) + ∫ (t : ℝ) in 0..1, g t ^ 2) ≤ (… - w * ∫ (x : ℝ) in 0..1, f x) * (16 * μ) ∧ ((((w - s / 2) * ∫ (x : ℝ) in 0..1, f x) + s * ∫ (x : ℝ) in 0..1, x * f x) - w * ∫ (x : ℝ) in 0..1, f x) * (16 * μ) ≤ μ * s ^ 2 / 24 * (16 * μ) + ∫ (t : ℝ) in 0..1, g t ^ 2
  exact ⟨by linear_combination 8 * key (-μ * s), by linear_combination 8 * key (μ * s)⟩

/-! ## Quadratic splines -/

section glue
variable {F : ℤ → ℝ → ℝ} (hF : ∀ k : ℤ, F (k + 1) (k + 1) = F k (k + 1))
include hF

lemma glue_eq {k : ℤ} {y : ℝ} (h0 : k ≤ y) (h1 : y ≤ k + 1) : F ⌊y⌋ y = F k y := by
  rcases h1.eq_or_lt with rfl | h
  --> h0 : ↑k ≤ ↑k + 1;  h1 : ↑k + 1 ≤ ↑k + 1  ⊢ F ⌊↑k + 1⌋ (↑k + 1) = F k (↑k + 1)
  · rw [Int.floor_add_one, Int.floor_intCast, hF]
  --> h : y < ↑k + 1
  · rw [Int.floor_eq_iff.2 ⟨h0, h⟩]

lemma glue_right {y d : ℝ} (h : HasDerivAt (F ⌊y⌋) d y) : HasDerivWithinAt (fun y => F ⌊y⌋ y) d (Ici y) y := by
  refine h.hasDerivWithinAt.congr_of_eventuallyEq ?_ rfl
  --> ⊢ (fun y => F ⌊y⌋ y) =ᶠ[nhdsWithin y (Ici y)] F ⌊y⌋
  filter_upwards [Icc_mem_nhdsGE (Int.lt_floor_add_one y)] with z hz using glue_eq hF ((Int.floor_le y).trans hz.1) hz.2

lemma glue_left (y : ℝ) : ∃ k : ℤ, k ≤ y ∧ y ≤ k + 1 ∧ ∀ d, HasDerivAt (F k) d y → HasDerivWithinAt (fun y => F ⌊y⌋ y) d (Iic y) y := by
  have a : ((⌈y⌉ - 1 : ℤ) : ℝ) < y := by push_cast; /-> ⊢ ↑⌈y⌉ - 1 < y -/ linarith [Int.ceil_lt_add_one y]
  have b : y ≤ ((⌈y⌉ - 1 : ℤ) : ℝ) + 1 := by push_cast; /-> ⊢ y ≤ ↑⌈y⌉ - 1 + 1 -/ linarith [Int.le_ceil y]
  refine ⟨_, a.le, b, fun d h => h.hasDerivWithinAt.congr_of_eventuallyEq ?_ (glue_eq hF a.le b)⟩
  --> d : ℝ;  h : HasDerivAt (F (⌈y⌉ - 1)) d y  ⊢ (fun y => F ⌊y⌋ y) =ᶠ[nhdsWithin y (Iic y)] F (⌈y⌉ - 1)
  filter_upwards [Icc_mem_nhdsLE a] with z hz using glue_eq hF hz.1 (hz.2.trans b)
end glue

def d2 (c : ℤ → ℝ) (k : ℤ) : ℝ := c k + c (k + 2) - 2 * c (k + 1)
def pc (c : ℤ → ℝ) (k : ℤ) (y : ℝ) : ℝ := (c k + c (k + 1)) / 2 + (c (k + 1) - c k) * (y - k) + d2 c k / 2 * (y - k) ^ 2
def pc' (c : ℤ → ℝ) (k : ℤ) (y : ℝ) : ℝ := c (k + 1) - c k + d2 c k * (y - k)
def sp (c : ℤ → ℝ) (y : ℝ) : ℝ := pc c ⌊y⌋ y
def sp' (c : ℤ → ℝ) (y : ℝ) : ℝ := pc' c ⌊y⌋ y

section spline
variable (c : ℤ → ℝ)
lemma pc_glue (k : ℤ) : pc c (k + 1) (k + 1) = pc c k (k + 1) := by simp only [pc, d2]; push_cast; /-> ⊢ (c (k + 1) + c (k + 1 + 1)) / 2 + (c (k + 1 + 1) - c (k + 1)) * (↑k + 1 - (↑k + 1)) + (c (k + 1) + c (k + 1 + 2) - 2 * c (k + 1 + 1)) / 2 * (↑k + 1 - (↑k + 1)) ^ 2 = (c k + c (k + 1)) / 2 + (c (k + 1) - c k) * (↑k + 1 - ↑k) + (c k + c (k + 2) - 2 * c (k + 1)) / 2 * (↑k + 1 - ↑k) ^ 2 -/ ring_nf
lemma pc'_glue (k : ℤ) : pc' c (k + 1) (k + 1) = pc' c k (k + 1) := by simp only [pc', d2]; push_cast; /-> ⊢ c (k + 1 + 1) - c (k + 1) + (c (k + 1) + c (k + 1 + 2) - 2 * c (k + 1 + 1)) * (↑k + 1 - (↑k + 1)) = c (k + 1) - c k + (c k + c (k + 2) - 2 * c (k + 1)) * (↑k + 1 - ↑k) -/ ring_nf
lemma sp_eq {k : ℤ} {y : ℝ} (h0 : k ≤ y) (h1 : y ≤ k + 1) : sp c y = pc c k y := glue_eq (pc_glue c) h0 h1
lemma sp'_eq {k : ℤ} {y : ℝ} (h0 : k ≤ y) (h1 : y ≤ k + 1) : sp' c y = pc' c k y := glue_eq (pc'_glue c) h0 h1
lemma pc_deriv (k : ℤ) (y : ℝ) : HasDerivAt (pc c k) (pc' c k y) y := by
  have h := (hasDerivAt_id' y).sub_const (k : ℝ)
  --> h : HasDerivAt (fun x => x - ↑k) 1 y
  exact (((h.const_mul _).const_add _).fun_add ((h.fun_pow 2).const_mul _)).congr_deriv (by unfold pc'; /-> ⊢ (c (k + 1) - c k) * 1 + d2 c k / 2 * (↑2 * (y - ↑k) ^ (2 - 1) * 1) = c (k + 1) - c k + d2 c k * (y - ↑k) -/ ring)
lemma pc'_deriv (k : ℤ) (y : ℝ) : HasDerivAt (pc' c k) (d2 c k) y :=
  ((((hasDerivAt_id' y).sub_const (k : ℝ)).const_mul _).const_add _).congr_deriv (mul_one _)

lemma sp_deriv (y : ℝ) : HasDerivAt (sp c) (sp' c y) y := by
  obtain ⟨k, h0, h1, h⟩ := glue_left (pc_glue c) y
  --> k : ℤ;  h0 : ↑k ≤ y;  h1 : y ≤ ↑k + 1
  --> h : ∀ (d : ℝ), HasDerivAt (pc c k) d y → HasDerivWithinAt (fun y => pc c ⌊y⌋ y) d (Iic y) y
  have := (h (sp' c y) (sp'_eq c h0 h1 ▸ pc_deriv c k y)).union (glue_right (pc_glue c) (pc_deriv c _ y))
  --> this : HasDerivWithinAt (fun y => pc c ⌊y⌋ y) (sp' c y) (Iic y ∪ Ici y) y
  rwa [Iic_union_Ici, hasDerivWithinAt_univ] at this

@[fun_prop] lemma sp'_cont : Continuous (sp' c) := continuous_iff_continuousAt.2 fun y => by
  --> ⊢ ContinuousAt (sp' c) y
  obtain ⟨k, h0, h1, h⟩ := glue_left (pc'_glue c) y
  --> k : ℤ;  h0 : ↑k ≤ y;  h1 : y ≤ ↑k + 1
  --> h : ∀ (d : ℝ), HasDerivAt (pc' c k) d y → HasDerivWithinAt (fun y => pc' c ⌊y⌋ y) d (Iic y) y
  exact continuousAt_iff_continuous_left_right.2 ⟨(h _ (pc'_deriv c k y)).continuousWithinAt, (glue_right (pc'_glue c) (pc'_deriv c _ y)).continuousWithinAt⟩

@[fun_prop] lemma sp_cd : ContDiff ℝ 1 (sp c) :=
  contDiff_one_iff_deriv.2 ⟨fun y => (sp_deriv c y).differentiableAt, by rw [funext fun y => (sp_deriv c y).deriv]; /-> ⊢ Continuous (sp' c) -/ exact sp'_cont c⟩
@[fun_prop] lemma sp_cont : Continuous (sp c) := (sp_cd c).continuous

/-- The coefficients from `b` on, less a linear trend. -/
def loc (b : ℤ) (o t : ℝ) (i : ℤ) : ℝ := c (b + i) - o - t * i

lemma sp_loc (b : ℤ) (o t y : ℝ) : sp c (b + y) = o + t * (y + 1 / 2) + sp (loc c b o t) y := by
  simp only [sp, pc, d2, loc, Int.floor_intCast_add, add_assoc]; push_cast; ring
lemma sp'_loc (b : ℤ) (o t y : ℝ) : sp' c (b + y) = t + sp' (loc c b o t) y := by
  simp only [sp', pc', d2, loc, Int.floor_intCast_add, add_assoc]; push_cast; /-> ⊢ c (b + (⌊y⌋ + 1)) - c (b + ⌊y⌋) + (c (b + ⌊y⌋) + c (b + (⌊y⌋ + 2)) - 2 * c (b + (⌊y⌋ + 1))) * (↑b + y - (↑b + ↑⌊y⌋)) = t + (c (b + (⌊y⌋ + 1)) - o - t * (↑⌊y⌋ + 1) - (c (b + ⌊y⌋) - o - t * ↑⌊y⌋) + (c (b + ⌊y⌋) - o - t * ↑⌊y⌋ + (c (b + (⌊y⌋ + 2)) - o - t * (↑⌊y⌋ + 2)) - 2 * (c (b + (⌊y⌋ + 1)) - o - t * (↑⌊y⌋ + 1))) * (y - ↑⌊y⌋)) -/ ring
end spline

/-! ## Taylor models -/

lemma taylor_chain (N : ℕ) (F : ℕ → ℝ → ℝ) (K : ℝ) (hF : ∀ k < N, ∀ t, HasDerivAt (F k) (F (k + 1) t) t) (hK : ∀ t, |F N t| ≤ K)
    (x l : ℝ) {s : ℝ} (hs : 0 ≤ s) :
    |F 0 (x + l * s) - ∑ k ∈ Finset.range N, F k x * (l ^ k / k.factorial) * s ^ k| ≤ K * (|l| ^ N / N.factorial) * s ^ N := by
  induction N generalizing F s with
  --> hF : ∀ k < 0, ∀ (t : ℝ), HasDerivAt (F k) (F (k + 1) t) t;  hK : ∀ (t : ℝ), |F 0 t| ≤ K
  --> ⊢ |F 0 (x + l * s) - ∑ k ∈ Finset.range 0, …| ≤ K * (|l| ^ 0 / ↑(Nat.factorial 0)) * s ^ 0
  | zero => simpa using hK _
  | succ N ih =>
    --> ih : ∀ (F : ℕ → ℝ → ℝ), (∀ k < N, ∀ (t : ℝ), HasDerivAt (F k) (F (k + 1) t) t) → (∀ (t : ℝ), |F N t| ≤ K) → ∀ {s : ℝ}, 0 ≤ s → |F 0 (x + l * s) - ∑ k ∈ Finset.range N, F k x * (l ^ k / ↑k.factorial) * s ^ k| ≤ K * (|l| ^ N / ↑N.factorial) * s ^ N
    --> hF : ∀ k < N + 1, ∀ (t : ℝ), HasDerivAt (F k) (F (k + 1) t) t;  hK : ∀ (t : ℝ), |F (N + 1) t| ≤ K
    --> ⊢ |F 0 (x + l * s) - ∑ k ∈ Finset.range (N + 1), …| ≤ K * (|l| ^ (N + 1) / ↑(N + 1).factorial) * s ^ (N + 1)
    have d : ∀ (a b : ℝ) (k : ℕ) (s : ℝ), HasDerivAt (fun s => a * (b ^ (k + 1) / (k + 1).factorial) * s ^ (k + 1)) (b * (a * (b ^ k / k.factorial) * s ^ k)) s :=
      fun a b k s => ((hasDerivAt_pow (k + 1) s).const_mul _).congr_deriv (by rw [Nat.factorial_succ]; push_cast; field_simp; /-> hs : 0 ≤ s✝;  a b : ℝ;  k : ℕ  ⊢ a * b ^ (k + 1) * s ^ k = a * s ^ k * b * b ^ k -/ ring)
    have d1 := fun s => ((hF 0 N.succ_pos _).comp s (((hasDerivAt_id' s).const_mul l).const_add x)).fun_sub
      ((HasDerivAt.fun_sum (u := Finset.range N) fun k _ => d (F (k + 1) x) l k s).add_const (F 0 x))
    --> d1 : ∀ (s : ℝ), HasDerivAt (fun i => (F 0 ∘ fun x_1 => x + l * x_1) i - (∑ i_1 ∈ Finset.range N, F (i_1 + 1) x * (l ^ (i_1 + 1) / ↑(i_1 + 1).factorial) * i ^ (i_1 + 1) + F 0 x)) (F (0 + 1) (x + l * s) * (l * 1) - ∑ i ∈ Finset.range N, l * (F (i + 1) x * (l ^ i / ↑i.factorial) * s ^ i)) s
    have := image_norm_le_of_norm_deriv_right_le_deriv_boundary (a := 0) (b := s) (fun s _ => (d1 s).continuousAt.continuousWithinAt)
      (fun s _ => (d1 s).hasDerivWithinAt) (by simp) (d K |l| N) (fun s hs => by
        --> hs✝ : 0 ≤ s✝;  hs : s ∈ Ico 0 s✝
        --> ⊢ ‖F (0 + 1) (x + l * s) * (l * 1) - ∑ i ∈ Finset.range N, l * (F (i + 1) x * (l ^ i / ↑i.factorial) * s ^ i)‖ ≤ |l| * (K * (|l| ^ N / ↑N.factorial) * s ^ N)
        rw [← Finset.mul_sum, mul_one, mul_comm _ l, ← mul_sub, norm_mul]
        --> ⊢ ‖l‖ * ‖F (0 + 1) (x + l * s) - ∑ i ∈ Finset.range N, … * s ^ i‖ ≤ …
        exact mul_le_mul_of_nonneg_left (ih (fun k => F (k + 1)) (fun k hk => hF _ (by omega)) hK hs.1) (abs_nonneg l)) ⟨hs, le_rfl⟩
    --> this : ‖(F 0 ∘ fun x_1 => x + l * x_1) s - (∑ i ∈ Finset.range N, F (i + 1) x * (l ^ (i + 1) / ↑(i + 1).factorial) * s ^ (i + 1) + F 0 x)‖ ≤ K * (|l| ^ (N + 1) / ↑(N + 1).factorial) * s ^ (N + 1)
    simpa [Finset.sum_range_succ' _ N] using this

def Chain (F : ℕ → ℝ → ℝ) (K : ℝ) : Prop := (∀ k < 5, ∀ t, HasDerivAt (F k) (F (k + 1) t) t) ∧ ∀ t, |F 5 t| ≤ K

lemma Chain.first {F K} (H : Chain F K) (x l : ℝ) {s : ℝ} (hs : 0 ≤ s) :
    |F 1 (x + l * s) - (F 1 x + F 2 x * (l * s) + F 3 x * (l * s) ^ 2 / 2 + F 4 x * (l * s) ^ 3 / 6)| ≤ K * (|l| * s) ^ 4 / 24 := by
  have := taylor_chain 4 (fun k => F (k + 1)) K (fun k hk => H.1 _ (by omega)) H.2 x l hs
  --> this : |F (0 + 1) (x + l * s) - ∑ k ∈ Finset.range 4, F (k + 1) x * (l ^ k / ↑k.factorial) * s ^ k| ≤ K * (|l| ^ 4 / ↑(Nat.factorial 4)) * s ^ 4
  norm_num [Finset.sum_range_succ, Nat.factorial] at this
  --> this : |F 1 (x + l * s) - (F 1 x + F 2 x * l * s + F 3 x * (l ^ 2 / 2) * s ^ 2 + F 4 x * (l ^ 3 / 6) * s ^ 3)| ≤ K * (|l| ^ 4 / 24) * s ^ 4
  refine le_of_eq_of_le ?_ (this.trans_eq (by ring)); congr 1; /-> ⊢ … = F 1 (x + l * s) - (F 1 x + F 2 x * l * s + F 3 x * (l ^ 2 / 2) * s ^ 2 + F 4 x * (l ^ 3 / 6) * s ^ 3) -/ ring

def poly (a : ℕ → ℝ) (s : ℝ) : ℝ := a 0 + a 1 * s + a 2 * s ^ 2 + a 3 * s ^ 3 + a 4 * s ^ 4
def dpoly (a : ℕ → ℝ) (s : ℝ) : ℝ := a 1 + 2 * a 2 * s + 3 * a 3 * s ^ 2 + 4 * a 4 * s ^ 3
def TM (n : ℝ) (f : ℝ → ℝ) (a : ℕ → ℝ) (ε : ℝ) : Prop := ContDiff ℝ 1 f ∧ 0 ≤ ε ∧
  ∀ s ∈ Icc (0 : ℝ) 1, |f (n * s) - poly a s| ≤ ε * s ^ 5 ∧ |n * deriv f (n * s) - dpoly a s| ≤ 5 * ε

lemma cd_hd {f : ℝ → ℝ} (h : ContDiff ℝ 1 f) (x : ℝ) : HasDerivAt f (deriv f x) x := (h.differentiable one_ne_zero x).hasDerivAt

lemma Chain.tm {F K} (H : Chain F K) {n l : ℝ} (hn : 0 < n) (hl : 0 ≤ l) (x : ℝ) :
    TM n (fun t => F 0 (x + l * (t / n))) (fun k => F k x * (l ^ k / k.factorial)) (K * (l ^ 5 / (5 : ℕ).factorial)) := by
  have K0 := (abs_nonneg _).trans (H.2 0)
  --> K0 : 0 ≤ K
  have d : ∀ t, HasDerivAt (fun t => F 0 (x + l * (t / n))) (F 1 (x + l * (t / n)) * (l * (1 / n))) t := fun t =>
    (H.1 0 (by omega) _).comp t ((((hasDerivAt_id' t).div_const n).const_mul l).const_add x)
  have c1 : Continuous (F 1) := continuous_iff_continuousAt.2 fun t => (H.1 1 (by omega) t).continuousAt
  refine ⟨contDiff_one_iff_deriv.2 ⟨fun t => (d t).differentiableAt, by rw [funext fun t => (d t).deriv]; fun_prop⟩, by positivity, fun s hs => ⟨?_, ?_⟩⟩
  --> s : ℝ;  hs : s ∈ Icc 0 1
  --> ⊢ |(fun t => F 0 (x + l * (t / n))) (n * s) - poly … s| ≤ K * (l ^ 5 / ↑(Nat.factorial 5)) * s ^ 5
  · have := taylor_chain 5 F K H.1 H.2 x l hs.1
    --> this : |F 0 (x + l * s) - ∑ k ∈ Finset.range 5, F k x * (l ^ k / ↑k.factorial) * s ^ k| ≤ K * (|l| ^ 5 / ↑(Nat.factorial 5)) * s ^ 5
    simpa [Finset.sum_range_succ, poly, abs_of_nonneg hl, hn.ne'] using this
  --> s : ℝ;  hs : s ∈ Icc 0 1
  --> ⊢ |n * deriv (fun t => F 0 (x + l * (t / n))) (n * s) - dpoly … s| ≤ 5 * (K * (l ^ 5 / ↑(Nat.factorial 5)))
  · have := mul_le_mul_of_nonneg_left (H.first x l hs.1) (abs_nonneg l)
    --> this : |l| * |F 1 (x + l * s) - (F 1 x + F 2 x * (l * s) + F 3 x * (l * s) ^ 2 / 2 + F 4 x * (l * s) ^ 3 / 6)| ≤ |l| * (K * (|l| * s) ^ 4 / 24)
    rw [← abs_mul, abs_of_nonneg hl] at this
    --> this : |l * (F 1 (x + l * s) - …)| ≤ l * (K * (l * s) ^ 4 / 24)
    rw [(d _).deriv, mul_div_cancel_left₀ _ hn.ne']
    --> ⊢ |n * (F 1 (x + l * s) * (l * (1 / n))) - …| ≤ …
    refine le_of_eq_of_le ?_ (this.trans ?_)
    --> ⊢ … = |l * (F 1 (x + l * s) - (F 1 x + F 2 x * (l * s) + F 3 x * (l * s) ^ 2 / 2 + F 4 x * (l * s) ^ 3 / 6))|
    · congr 1; norm_num [dpoly, Nat.factorial]; field_simp; /-> ⊢ l * 2 * (F 1 (x + l * s) * 6 * 24 - (((F 1 x + l * s * F 2 x) * 6 + l ^ 2 * s ^ 2 * 3 * F 3 x) * 24 + l ^ 3 * s ^ 3 * 6 * 4 * F 4 x)) = l * 24 * (F 1 (x + l * s) * 2 * 6 - (6 * (2 * (F 1 x + l * s * F 2 x) + l ^ 2 * s ^ 2 * F 3 x) + l ^ 3 * s ^ 3 * 2 * F 4 x)) -/ ring
    --> ⊢ l * (K * (l * s) ^ 4 / 24) ≤ 5 * (K * (l ^ 5 / ↑(Nat.factorial 5)))
    · have := hs.1; grw [hs.2]; norm_num [Nat.factorial]; /-> this : 0 ≤ s  ⊢ l * (K * l ^ 4 / 24) ≤ 5 * (K * (l ^ 5 / 120)) -/ linarith

lemma TM.lin {n ε δ η : ℝ} {f g h : ℝ → ℝ} {a b c : ℕ → ℝ} (hn : 0 < n) (H : TM n f a ε) (G : TM n g b δ) (α β c0 c1 : ℝ)
    (h1 : ∀ t, h t = α * f t + β * g t + (c0 + c1 * (t / n)))
    (h2 : ∀ k, c k = α * a k + β * b k + if k = 0 then c0 else if k = 1 then c1 else 0) (h3 : |α| * ε + |β| * δ = η) : TM n h c η := by
  obtain ⟨cf, e0, H⟩ := H
  --> cf : ContDiff ℝ 1 f;  e0 : 0 ≤ ε
  --> H : ∀ s ∈ Icc 0 1, |f (n * s) - poly a s| ≤ ε * s ^ 5 ∧ |n * deriv f (n * s) - dpoly a s| ≤ 5 * ε
  obtain ⟨cg, d0, G⟩ := G
  --> cg : ContDiff ℝ 1 g;  d0 : 0 ≤ δ
  --> G : ∀ s ∈ Icc 0 1, |g (n * s) - poly b s| ≤ δ * s ^ 5 ∧ |n * deriv g (n * s) - dpoly b s| ≤ 5 * δ
  rw [funext h1, ← h3]
  --> ⊢ TM n (fun x => α * f x + β * g x + (c0 + c1 * (x / n))) c (|α| * ε + |β| * δ)
  refine ⟨by fun_prop, by positivity, fun s hs => ⟨?_, ?_⟩⟩
  --> s : ℝ;  hs : s ∈ Icc 0 1
  --> ⊢ |(fun x => α * f x + β * g x + (c0 + c1 * (x / n))) (n * s) - poly c s| ≤ (|α| * ε + |β| * δ) * s ^ 5
  · calc _ = |α * (f (n * s) - poly a s) + β * (g (n * s) - poly b s)| := by congr 1; simp [poly, h2, hn.ne']; /-> ⊢ α * f (n * s) + β * g (n * s) + (c0 + c1 * s) - (α * a 0 + β * b 0 + c0 + (α * a 1 + β * b 1 + c1) * s + (α * a 2 + β * b 2) * s ^ 2 + (α * a 3 + β * b 3) * s ^ 3 + (α * a 4 + β * b 4) * s ^ 4) = α * (f (n * s) - (a 0 + a 1 * s + a 2 * s ^ 2 + a 3 * s ^ 3 + a 4 * s ^ 4)) + β * (g (n * s) - (b 0 + b 1 * s + b 2 * s ^ 2 + b 3 * s ^ 3 + b 4 * s ^ 4)) -/ ring
      _ ≤ _ := by grw [abs_add_le, abs_mul, abs_mul, (H s hs).1, (G s hs).1]; /-> ⊢ |α| * (ε * s ^ 5) + |β| * (δ * s ^ 5) ≤ (|α| * ε + |β| * δ) * s ^ 5 -/ linarith
  --> s : ℝ;  hs : s ∈ Icc 0 1
  --> ⊢ |n * deriv (fun x => α * f x + β * g x + (c0 + c1 * (x / n))) (n * s) - dpoly c s| ≤ 5 * (|α| * ε + |β| * δ)
  · rw [((((cd_hd cf _).const_mul α).fun_add ((cd_hd cg _).const_mul β)).fun_add ((((hasDerivAt_id' _).div_const n).const_mul c1).const_add c0)).deriv]
    --> ⊢ |n * (α * deriv f (n * s) + β * deriv g (n * s) + c1 * (1 / n)) - dpoly c s| ≤ 5 * (|α| * ε + |β| * δ)
    calc _ = |α * (n * deriv f (n * s) - dpoly a s) + β * (n * deriv g (n * s) - dpoly b s)| := by congr 1; simp [dpoly, h2]; field_simp; /-> ⊢ n * (α * deriv f (n * s) + β * deriv g (n * s)) + c1 - (α * a 1 + β * b 1 + c1 + s * 2 * (α * a 2 + β * b 2) + s ^ 2 * 3 * (α * a 3 + β * b 3) + s ^ 3 * 4 * (α * a 4 + β * b 4)) = α * (n * deriv f (n * s) - (a 1 + s * 2 * a 2 + s ^ 2 * 3 * a 3 + s ^ 3 * 4 * a 4)) + β * (n * deriv g (n * s) - (b 1 + s * 2 * b 2 + s ^ 2 * 3 * b 3 + s ^ 3 * 4 * b 4)) -/ ring
      _ ≤ _ := by grw [abs_add_le, abs_mul, abs_mul, (H s hs).2, (G s hs).2]; /-> ⊢ |α| * (5 * ε) + |β| * (5 * δ) ≤ 5 * (|α| * ε + |β| * δ) -/ linarith

lemma TM.mean {n ε : ℝ} {f : ℝ → ℝ} {a : ℕ → ℝ} (hn : 0 < n) (H : TM n f a ε) :
    |(∫ t in 0..n, f t) - n * (a 0 + a 1 / 2 + a 2 / 3 + a 3 / 4 + a 4 / 5)| ≤ n * ε / 6 := by
  have := H.1.continuous
  --> this : Continuous f
  have h := i_abs zero_le_one (fun s => f (n * s) - (a 0 + a 1 * s ^ 1 + a 2 * s ^ 2 + a 3 * s ^ 3 + a 4 * s ^ 4)) (fun s => ε * s ^ 5)
    fun s hs => by simpa [poly] using (H.2.2 s hs).1
  --> h : |∫ (x : ℝ) in 0..1, f (n * x) - (a 0 + a 1 * x ^ 1 + a 2 * x ^ 2 + a 3 * x ^ 3 + a 4 * x ^ 4)| ≤ ∫ (x : ℝ) in 0..1, ε * x ^ 5
  isimp at h
  --> h : |(∫ (x : ℝ) in 0..1, f (n * x)) - ((1 - 0) * a 0 + a 1 * ((1 ^ (1 + 1) - 0 ^ (1 + 1)) / (↑1 + 1)) + a 2 * ((1 ^ (2 + 1) - 0 ^ (2 + 1)) / (↑2 + 1)) + a 3 * ((1 ^ (3 + 1) - 0 ^ (3 + 1)) / (↑3 + 1)) + a 4 * ((1 ^ (4 + 1) - 0 ^ (4 + 1)) / (↑4 + 1)))| ≤ ε * ((1 ^ (5 + 1) - 0 ^ (5 + 1)) / (↑5 + 1))
  have e := intervalIntegral.mul_integral_comp_mul_left (f := f) (a := 0) (b := 1) n
  --> e : n * ∫ (x : ℝ) in 0..1, f (n * x) = ∫ (x : ℝ) in n * 0..n * 1, f x
  rw [mul_zero, mul_one] at e
  --> e : n * ∫ (x : ℝ) in 0..1, f (n * x) = ∫ (x : ℝ) in 0..n, f x
  rw [← e]; rw [abs_le] at h ⊢
  --> ⊢ -(n * ε / 6) ≤ (n * ∫ (x : ℝ) in 0..1, f (n * x)) - … ∧ (n * ∫ (x : ℝ) in 0..1, f (n * x)) - n * (a 0 + a 1 / 2 + a 2 / 3 + a 3 / 4 + a 4 / 5) ≤ n * ε / 6
  exact ⟨by linear_combination n * h.1, by linear_combination n * h.2⟩

lemma TM.cubic {n ε t : ℝ} {f : ℝ → ℝ} {a : ℕ → ℝ} (hn : 0 < n) (H : TM n f a ε) (t0 : 0 ≤ t) (t1 : t ≤ n) :
    |f t - (a 0 + a 1 * (t / n) + a 2 * (t / n) ^ 2 + a 3 * (t / n) ^ 3)| ≤ |a 4| + ε := by
  have s0 : 0 ≤ t / n := by positivity
  have s1 := (div_le_one hn).2 t1
  --> s1 : t / n ≤ 1
  have h := (H.2.2 _ ⟨s0, s1⟩).1
  --> h : |f (n * (t / n)) - poly a (t / n)| ≤ ε * (t / n) ^ 5
  have := H.2.1
  --> this : 0 ≤ ε
  rw [mul_div_cancel₀ _ hn.ne'] at h
  --> h : |f t - poly a (t / n)| ≤ ε * (t / n) ^ 5
  calc _ = |a 4 * (t / n) ^ 4 + (f t - poly a (t / n))| := by congr 1; unfold poly; /-> ⊢ … = a 4 * (t / n) ^ 4 + (f t - (a 0 + a 1 * (t / n) + a 2 * (t / n) ^ 2 + a 3 * (t / n) ^ 3 + a 4 * (t / n) ^ 4)) -/ ring
    _ ≤ _ := by grw [abs_add_le, h, abs_mul, abs_pow, abs_of_nonneg s0, s1]; /-> ⊢ |a 4| * 1 ^ 4 + ε * 1 ^ 5 ≤ |a 4| + ε -/ simp

lemma TM.osc {n ε j t : ℝ} {f : ℝ → ℝ} {a : ℕ → ℝ} (hn : 0 < n) (H : TM n f a ε) (j0 : 0 ≤ j) (j1 : j + 1 ≤ n) (ht : t ∈ Icc (0 : ℝ) 1) :
    |deriv f (j + t) - 2 * a 2 / (n * n) * t - deriv f j| ≤ ((6 * |a 3| + 12 * |a 4|) / n + 10 * ε) / n := by
  obtain ⟨t0, t1⟩ := ht
  --> t0 : 0 ≤ t;  t1 : t ≤ 1
  have u0 : 0 ≤ j / n := by positivity
  have u1 : j / n ≤ 1 := (div_le_one hn).2 (by linarith)
  have v0 : 0 ≤ (j + t) / n := by positivity
  have v1 : (j + t) / n ≤ 1 := (div_le_one hn).2 (by linarith)
  have hu := (H.2.2 _ ⟨u0, u1⟩).2
  --> hu : |n * deriv f (n * (j / n)) - dpoly a (j / n)| ≤ 5 * ε
  have hv := (H.2.2 _ ⟨v0, v1⟩).2
  --> hv : |n * deriv f (n * ((j + t) / n)) - dpoly a ((j + t) / n)| ≤ 5 * ε
  rw [mul_div_cancel₀ _ hn.ne'] at hu hv
  --> hu : |n * deriv f j - dpoly a (j / n)| ≤ 5 * ε
  --> hv : |n * deriv f (j + t) - dpoly a ((j + t) / n)| ≤ 5 * ε
  have k : |3 * a 3 * (j / n + (j + t) / n) + 4 * a 4 * ((j / n) ^ 2 + j / n * ((j + t) / n) + ((j + t) / n) ^ 2)| ≤ 6 * |a 3| + 12 * |a 4| := by
    generalize j / n = u at *; generalize (j + t) / n = v at *
    --> u : ℝ;  u0 : 0 ≤ u;  u1 : u ≤ 1;  hu : |n * deriv f j - dpoly a u| ≤ 5 * ε;  v : ℝ;  v0 : 0 ≤ v
    --> v1 : v ≤ 1;  hv : |n * deriv f (j + t) - dpoly a v| ≤ 5 * ε
    --> ⊢ |3 * a 3 * (u + v) + 4 * a 4 * (u ^ 2 + u * v + v ^ 2)| ≤ 6 * |a 3| + 12 * |a 4|
    grw [abs_add_le]; simp only [abs_mul]
    --> ⊢ |3| * |a 3| * |u + v| + |4| * |a 4| * |u ^ 2 + u * v + v ^ 2| ≤ 6 * |a 3| + 12 * |a 4|
    rw [abs_of_nonneg (by positivity : 0 ≤ u + v), abs_of_nonneg (by positivity : 0 ≤ u ^ 2 + u * v + v ^ 2)]
    --> ⊢ |3| * |a 3| * (u + v) + |4| * |a 4| * (u ^ 2 + u * v + v ^ 2) ≤ 6 * |a 3| + 12 * |a 4|
    grw [u1, v1]; norm_num; /-> ⊢ 3 * |a 3| * 2 + 4 * |a 4| * 3 ≤ 6 * |a 3| + 12 * |a 4| -/ linarith
  calc _ = |((3 * a 3 * (j / n + (j + t) / n) + 4 * a 4 * ((j / n) ^ 2 + j / n * ((j + t) / n) + ((j + t) / n) ^ 2)) * t / n +
        ((n * deriv f (j + t) - dpoly a ((j + t) / n)) - (n * deriv f j - dpoly a (j / n)))) / n| := by congr 1; unfold dpoly; field_simp; /-> ⊢ n ^ 2 * (deriv f (j + t) * n ^ 2 - t * 2 * a 2 - n ^ 2 * deriv f j) = t * (n * 3 * a 3 * (j + (j + t)) + 4 * a 4 * (j * (j + (j + t)) + (j + t) ^ 2)) + (deriv f (j + t) * n ^ 4 - (n * (n * (n * a 1 + (j + t) * 2 * a 2) + (j + t) ^ 2 * 3 * a 3) + (j + t) ^ 3 * 4 * a 4) - (n ^ 4 * deriv f j - (n * (n * (n * a 1 + j * 2 * a 2) + j ^ 2 * 3 * a 3) + j ^ 3 * 4 * a 4))) -/ ring
    _ ≤ _ := by
      rw [abs_div, abs_of_pos hn]; gcongr 1
      --> ⊢ |… + …| ≤ (6 * |a 3| + 12 * |a 4|) / n + 10 * ε
      grw [abs_add_le, abs_div, abs_of_pos hn, abs_mul, k, abs_sub, hu, hv, abs_of_nonneg t0, t1]; apply le_of_eq; /-> ⊢ (6 * |a 3| + 12 * |a 4|) * 1 / n + (5 * ε + 5 * ε) = (6 * |a 3| + 12 * |a 4|) / n + 10 * ε -/ ring

/-! ## Keeping part of the rotation's Dirichlet form -/

def ip (f h : ℝ → ℝ) : ℝ := (QQ (fun x => f x + 1 * h x) - QQ f - QQ h) / 2
def sym (κ e α : ℝ) (n : ℤ) : ℝ := κ + e * (4 * sin (n * α / 2) ^ 2)
def energy (κ e α : ℝ) (f : ℝ → ℝ) : ℝ := κ * QQ f + e * QQ fun x => f x + -1 * f (x - -α)

lemma Nice.shift {f} (hf : Nice f) (t : ℝ) : Nice fun x => f (x - t) :=
  ⟨hf.1.comp (by fun_prop), fun x => by simp only [add_sub_right_comm, hf.2 _]⟩

lemma energy_sum {f} (hf : Nice f) (κ e α : ℝ) : HasSum (fun n : ℤ => |(n : ℝ)| * (sym κ e α n * ‖co f n‖ ^ 2)) (energy κ e α f / 4) :=
  hasSum_of (((douglas hf).mul_left κ).add ((douglas (hf.add ((hf.shift (-α)).smul (-1)))).mul_left e))
    (fun n => by rw [co_shift hf, sym, mul_neg, neg_div, sin_neg]; ring) (by rw [energy]; /-> ⊢ (κ * QQ f + e * QQ fun x => f x + -1 * f (x - -α)) / 4 = κ * (QQ f / 4) + e * ((QQ fun x => f x + -1 * f (x - -α)) / 4) -/ ring)

lemma Sys.coercive (S : Sys) {w : ℝ → ℝ} {κ e α : ℝ} (hα : ∀ x, gm S.mA S.fA x = x - -α) (he' : 2 * e ≤ S.q)
    (hw : Continuous w) (hp : Periodic w (2 * π)) (h0 : ∀ x, 0 < w x) (he : ∀ x, w (-x) = w x)
    (h : ∀ x, (S.q - 2 * e) * (√(gd S.mA S.fA x) * w (gm S.mA S.fA x) + √(gd S.mA S.fA (-x)) * w (gm S.mA S.fA (-x))) +
      S.p * (√(gd S.mB S.fB x) * w (gm S.mB S.fB x) + √(gd S.mB S.fB (-x)) * w (gm S.mB S.fB (-x))) ≤ 2 * (1 - 2 * e - κ) * w x)
    {f r y : ℝ → ℝ} (hf : Nice f) (hr : Nice r) (hy : Nice y) (a b : ℝ) (hT : ∀ x, f x - S.P f x = a * r x + b * y x) :
    energy κ e α f ≤ a * ip f r + b * ip f y := by
  obtain ⟨ZA, iA, zA, lA⟩ := schur_one hf hw hp h0 he S.hA S.fA
  --> ZA : ℝ × ℝ → ℝ;  iA : Integrable ZA (μ1.prod μ1);  zA : ∫ (z : ℝ × ℝ), ZA z ∂μ1.prod μ1 = 0
  --> lA : ∀ (z : ℝ × ℝ), 2 * ((f z.1 - f z.2) * (f (gm S.mA S.fA z.1) - f (gm S.mA S.fA z.2))) / sin ((z.1 - z.2) / 2) ^ 2 ≤ ZA z + ker f z * ((√(gd S.mA S.fA z.1) * w (gm S.mA S.fA z.1) + √(gd S.mA S.fA (-z.1)) * w (gm S.mA S.fA (-z.1))) / w z.1)
  obtain ⟨ZB, iB, zB, lB⟩ := schur_one hf hw hp h0 he S.hB S.fB
  --> ZB : ℝ × ℝ → ℝ;  iB : Integrable ZB (μ1.prod μ1);  zB : ∫ (z : ℝ × ℝ), ZB z ∂μ1.prod μ1 = 0
  --> lB : ∀ (z : ℝ × ℝ), 2 * ((f z.1 - f z.2) * (f (gm S.mB S.fB z.1) - f (gm S.mB S.fB z.2))) / sin ((z.1 - z.2) / 2) ^ 2 ≤ ZB z + ker f z * ((√(gd S.mB S.fB z.1) * w (gm S.mB S.fB z.1) + √(gd S.mB S.fB (-z.1)) * w (gm S.mB S.fB (-z.1))) / w z.1)
  have add : ∀ {F G : ℝ × ℝ → ℝ} {u v : ℝ} (c : ℝ), Integrable F (μ1.prod μ1) ∧ ∫ z, F z ∂μ1.prod μ1 = u → Integrable G (μ1.prod μ1) ∧ ∫ z, G z ∂μ1.prod μ1 = v →
      Integrable (fun z => c * F z + G z) (μ1.prod μ1) ∧ ∫ z, c * F z + G z ∂μ1.prod μ1 = c * u + v := fun c F G =>
    ⟨(F.1.const_mul c).add G.1, by rw [integral_add (F.1.const_mul c) G.1, integral_const_mul, F.2, G.2]⟩
  have k : ∀ {f}, Nice f → Integrable (ker f) (μ1.prod μ1) ∧ ∫ z, ker f z ∂μ1.prod μ1 = QQ f := fun hf => ⟨ker_int hf, rfl⟩
  have := (add (S.q - 2 * e) ⟨iA, zA⟩ <| add S.p ⟨iB, zB⟩ <| add a (k (hf.add (hr.smul 1))) <| add b (k (hf.add (hy.smul 1))) <| add (-a) (k hr) <| add (-b) (k hy) <|
    add (-2 * e) (k (hf.add ((hf.shift (-α)).smul (-1)))) <| add (2 * e) (k (hf.comp S.hA S.fA)) <| add (-a - b - 2 * κ - 2 * e - 1) (k hf) (k hf)).2
  rw [QQ_comp hf S.hA] at this
  have := (integral_nonneg fun z => ?_).trans_eq this
  --> this : 0 ≤ (S.q - 2 * e) * 0 + (S.p * 0 + ((a * QQ fun x => f x + 1 * r x) + ((b * QQ fun x => f x + 1 * y x) + (-a * QQ r + (-b * QQ y + ((-2 * e * QQ fun x => f x + -1 * f (x - -α)) + (2 * e * QQ f + ((-a - b - 2 * κ - 2 * e - 1) * QQ f + QQ f))))))))
  · unfold energy ip; /-> ⊢ (κ * QQ f + e * QQ fun x => f x + -1 * f (x - -α)) ≤ a * (((QQ fun x => f x + 1 * r x) - QQ f - QQ r) / 2) + b * (((QQ fun x => f x + 1 * y x) - QQ f - QQ y) / 2) -/ linarith
  --> z : ℝ × ℝ
  --> ⊢ 0 z ≤ (S.q - 2 * e) * ZA z + (S.p * ZB z + (a * ker (fun x => f x + 1 * r x) z + (b * ker (fun x => f x + 1 * y x) z + (-a * ker r z + (-b * ker y z + (-2 * e * ker (fun x => f x + -1 * f (x - -α)) z + (2 * e * ker (fun x => f (gm S.mA S.fA x)) z + ((-a - b - 2 * κ - 2 * e - 1) * ker f z + ker f z))))))))
  have u := mul_le_mul_of_nonneg_left (lA z) (sub_nonneg.2 he')
  --> u : (S.q - 2 * e) * (2 * ((f z.1 - f z.2) * (f (gm S.mA S.fA z.1) - f (gm S.mA S.fA z.2))) / sin ((z.1 - z.2) / 2) ^ 2) ≤ (S.q - 2 * e) * (ZA z + ker f z * ((√(gd S.mA S.fA z.1) * w (gm S.mA S.fA z.1) + √(gd S.mA S.fA (-z.1)) * w (gm S.mA S.fA (-z.1))) / w z.1))
  have v := mul_le_mul_of_nonneg_left (lB z) S.hp.le
  --> v : S.p * (2 * ((f z.1 - f z.2) * (f (gm S.mB S.fB z.1) - f (gm S.mB S.fB z.2))) / sin ((z.1 - z.2) / 2) ^ 2) ≤ S.p * (ZB z + ker f z * ((√(gd S.mB S.fB z.1) * w (gm S.mB S.fB z.1) + √(gd S.mB S.fB (-z.1)) * w (gm S.mB S.fB (-z.1))) / w z.1))
  have c := mul_le_mul_of_nonneg_left ((div_le_iff₀ (h0 z.1)).2 (h z.1)) (ker_nonneg f z)
  --> c : ker f z * (((S.q - 2 * e) * (√(gd S.mA S.fA z.1) * w (gm S.mA S.fA z.1) + √(gd S.mA S.fA (-z.1)) * w (gm S.mA S.fA (-z.1))) + S.p * (√(gd S.mB S.fB z.1) * w (gm S.mB S.fB z.1) + √(gd S.mB S.fB (-z.1)) * w (gm S.mB S.fB (-z.1)))) / w z.1) ≤ ker f z * (2 * (1 - 2 * e - κ))
  have t1 := hT z.1; have t2 := hT z.2
  --> t1 : f z.1 - S.P f z.1 = a * r z.1 + b * y z.1;  t2 : f z.2 - S.P f z.2 = a * r z.2 + b * y z.2
  simp only [Pi.zero_apply, ker, Sys.P, ← hα] at u v c t1 t2 ⊢
  --> u : … ≤ (S.q - 2 * e) * (ZA z + (f z.1 - f z.2) ^ 2 / sin ((z.1 - z.2) / 2) ^ 2 * …)
  --> v : … ≤ S.p * (ZB z + (f z.1 - f z.2) ^ 2 / sin ((z.1 - z.2) / 2) ^ 2 * …)
  --> c : (f z.1 - f z.2) ^ 2 / sin ((z.1 - z.2) / 2) ^ 2 * … ≤ (f z.1 - f z.2) ^ 2 / sin ((z.1 - z.2) / 2) ^ 2 * (2 * (1 - 2 * e - κ))
  --> t1 : f z.1 - (S.q * f (gm S.mA S.fA z.1) + S.p * f (gm S.mB S.fB z.1)) = a * r z.1 + b * y z.1
  --> t2 : f z.2 - (S.q * f (gm S.mA S.fA z.2) + S.p * f (gm S.mB S.fB z.2)) = a * r z.2 + b * y z.2
  --> ⊢ (long)
  linear_combination u + v + c + 2 * (f z.1 - f z.2) / sin ((z.1 - z.2) / 2) ^ 2 * (t1 - t2)

lemma cs_sum {x u v M : ℤ → ℝ} {X A B : ℝ} (hM : ∀ n, 0 < M n) (hx : HasSum x X) (hA : HasSum (fun n : ℤ => |(n : ℝ)| * (M n * u n ^ 2)) A)
    (hB : HasSum (fun n : ℤ => |(n : ℝ)| * (v n ^ 2 / M n)) B) (h : ∀ n : ℤ, |x n| ≤ |(n : ℝ)| * (u n * v n)) : |X| ≤ √A * √B := by
  refine cs_aux (hA.nonneg fun n => by have := hM n; positivity) fun a => hasSum_le (fun n => ?_) (hx.mul_left (2 * a)) ((hA.mul_left _).add hB)
  --> a : ℝ;  n : ℤ  ⊢ 2 * a * x n ≤ a ^ 2 * (|↑n| * (M n * u n ^ 2)) + |↑n| * (v n ^ 2 / M n)
  have m := hM n
  --> m : 0 < M n
  have k : 0 ≤ (|a| * M n * u n - v n) ^ 2 / M n := by positivity
  rw [show (|a| * M n * u n - v n) ^ 2 / M n = |a| ^ 2 * (M n * u n ^ 2) - 2 * |a| * (u n * v n) + v n ^ 2 / M n by field_simp; ring, sq_abs] at k
  --> k : 0 ≤ a ^ 2 * (M n * u n ^ 2) - 2 * |a| * (u n * v n) + v n ^ 2 / M n
  linear_combination |(n : ℝ)| * k + 2 * |a| * h n + 2 * (le_abs_self (a * x n)).trans_eq (abs_mul _ _)

/-- Cauchy–Schwarz with the Fourier multiplier `M`, for both pairings. -/
lemma dual_le {f h : ℝ → ℝ} (hf : Nice f) (hh : Nice h) {M : ℤ → ℝ} {A B : ℝ} (hM : ∀ n, 0 < M n) (he : ∀ n, M (-n) = M n)
    (hA : HasSum (fun n : ℤ => |(n : ℝ)| * (M n * ‖co f n‖ ^ 2)) A) (hB : HasSum (fun n : ℤ => |(n : ℝ)| * (‖co h n‖ ^ 2 / M n)) B) :
    |ip f h / 4| ≤ √A * √B ∧ |2 * π * bb f h| ≤ √A * √B := by
  have cf := hf.cont
  --> cf : Continuous f
  have pol : ∀ u v : ℂ, |(‖u + (1 : ℝ) * v‖ ^ 2 - ‖u‖ ^ 2 - ‖v‖ ^ 2) / 2| ≤ ‖u‖ * ‖v‖ := fun u v => by
    --> u v : ℂ  ⊢ |(‖u + ↑1 * v‖ ^ 2 - ‖u‖ ^ 2 - ‖v‖ ^ 2) / 2| ≤ ‖u‖ * ‖v‖
    rw [Complex.ofReal_one, one_mul, norm_add_sq_real]; /-> ⊢ |(‖u‖ ^ 2 + 2 * inner ℝ u v + ‖v‖ ^ 2 - ‖u‖ ^ 2 - ‖v‖ ^ 2) / 2| ≤ ‖u‖ * ‖v‖ -/ exact le_of_eq_of_le (congrArg abs (by ring)) (abs_real_inner_le_norm u v)
  constructor
  --> ⊢ |ip f h / 4| ≤ √A * √B
  · refine cs_sum (x := fun n => |(n : ℝ)| * ((‖co f n + (1 : ℝ) * co h n‖ ^ 2 - ‖co f n‖ ^ 2 - ‖co h n‖ ^ 2) / 2)) hM
      (hasSum_of ((((douglas (hf.add (hh.smul 1))).sub (douglas hf)).sub (douglas hh)).div_const 2) (fun n => by rw [co_lin cf hh.cont]; ring) (by rw [ip]; ring)) hA hB fun n => ?_
    --> n : ℤ
    --> ⊢ ||↑n| * ((‖co f n + ↑1 * co h n‖ ^ 2 - ‖co f n‖ ^ 2 - ‖co h n‖ ^ 2) / 2)| ≤ |↑n| * (‖co f n‖ * ‖co h n‖)
    rw [abs_mul, abs_abs]; gcongr; /-> ⊢ |(‖co f n + ↑1 * co h n‖ ^ 2 - ‖co f n‖ ^ 2 - ‖co h n‖ ^ 2) / 2| ≤ ‖co f n‖ * ‖co h n‖ -/ exact pol _ _
  --> ⊢ |2 * π * bb f h| ≤ √A * √B
  have ch : Continuous fun x => deriv h (-x) := hh.dcont.comp continuous_neg
  have hr : ∀ n, ‖co (fun x => deriv h (-x)) n‖ = |(n : ℝ)| * ‖co h (-n)‖ := fun n => by
    --> n : ℤ  ⊢ ‖co (fun x => deriv h (-x)) n‖ = |↑n| * ‖co h (-n)‖
    have hp : Periodic (fun x => wav (-n) x * ((deriv h x : ℝ) : ℂ)) (2 * π) := fun x => by simp only [wav_add, wav_two_pi, hh.dper x, mul_one]
    have := hp.intervalIntegral_add_eq 0 (-(2 * π))
    --> this : ∫ (x : ℝ) in 0..0 + 2 * π, wav (-n) x * ↑(deriv h x) = ∫ (x : ℝ) in -(2 * π)..-(2 * π) + 2 * π, wav (-n) x * ↑(deriv h x)
    rw [zero_add, show -(2 * π) + 2 * π = -0 by ring, ← intervalIntegral.integral_comp_neg] at this
    --> this : ∫ (x : ℝ) in 0..2 * π, wav (-n) x * ↑(deriv h x) = ∫ (x : ℝ) in 0..2 * π, wav (-n) (-x) * ↑(deriv h (-x))
    rw [← abs_neg, ← Int.cast_neg, ← co_deriv hh, co, co, this]; simp [wav]
  refine cs_sum (v := fun n => ‖co h (-n)‖) hM (hasSum_of ((((parseval (f := fun x => f x + 1 * deriv h (-x)) (by fun_prop)).sub (parseval cf)).sub (parseval ch)).div_const 2) (fun _ => rfl) ?_)
    hA (hasSum_of ((Equiv.neg ℤ).hasSum_iff.2 hB) (fun n => by simp [he]) rfl) fun n => ?_
  --> ⊢ 2 * π * bb f h = (((2 * π * ∫ (x : ℝ) in 0..2 * π, (f x + 1 * deriv h (-x)) ^ 2) - 2 * π * ∫ (x : ℝ) in 0..2 * π, f x ^ 2) - 2 * π * ∫ (x : ℝ) in 0..2 * π, deriv h (-x) ^ 2) / 2
  · simp only [show ∀ u v : ℝ, (u + 1 * v) ^ 2 = u ^ 2 + v ^ 2 + 2 * (u * v) by intros; ring]; isimp; rw [bb]; /-> ⊢ 2 * π * ∫ (x : ℝ) in 0..2 * π, f x * deriv h (-x) = ((2 * π * (((∫ (x : ℝ) in 0..2 * π, f x ^ 2) + …) + 2 * ∫ (x : ℝ) in 0..2 * π, f x * deriv h (-x)) - 2 * π * ∫ (x : ℝ) in 0..2 * π, f x ^ 2) - 2 * π * ∫ (x : ℝ) in 0..2 * π, deriv h (-x) ^ 2) / 2 -/ ring
  --> n : ℤ
  --> ⊢ |(‖co (fun x => f x + 1 * deriv h (-x)) n‖ ^ 2 - ‖co f n‖ ^ 2 - ‖co (fun x => deriv h (-x)) n‖ ^ 2) / 2| ≤ |↑n| * (‖co f n‖ * ‖co h (-n)‖)
  · simp only [co_lin cf ch]; /-> ⊢ |(‖co f n + ↑1 * co (fun x => deriv h (-x)) n‖ ^ 2 - ‖co f n‖ ^ 2 - ‖co (fun x => deriv h (-x)) n‖ ^ 2) / 2| ≤ |↑n| * (‖co f n‖ * ‖co h (-n)‖) -/ exact (pol _ _).trans_eq (by rw [hr]; /-> ⊢ ‖co f n‖ * (|↑n| * ‖co h (-n)‖) = |↑n| * (‖co f n‖ * ‖co h (-n)‖) -/ ring)

/-- The integrand whose largest integral over `W` is the quadratic form of `f` for the inverse of `sym κ e α`. -/
def legendre (κ e α : ℝ) (W f : ℝ → ℝ) (x : ℝ) : ℝ := 2 * W x * f x - κ * W x ^ 2 - e * (W (x + α) - W x) ^ 2

lemma co_move {f : ℝ → ℝ} (hf : Periodic f (2 * π)) (n : ℤ) (t : ℝ) : co (fun x => f (x - t)) n = wav n t * co f n := by
  have hp : Periodic (fun x => wav n x * f x) (2 * π) := fun x => by simp only [wav_add, wav_two_pi, hf x, mul_one]
  have := hp.intervalIntegral_add_eq 0 (0 - t)
  --> this : ∫ (x : ℝ) in 0..0 + 2 * π, wav n x * ↑(f x) = ∫ (x : ℝ) in 0 - t..0 - t + 2 * π, wav n x * ↑(f x)
  rw [zero_add, show 0 - t + 2 * π = 2 * π - t by ring, ← intervalIntegral.integral_comp_sub_right (fun x => wav n x * f x) t] at this
  --> this : ∫ (x : ℝ) in 0..2 * π, wav n x * ↑(f x) = ∫ (x : ℝ) in 0..2 * π, wav n (x - t) * ↑(f (x - t))
  rw [co, co, this, ← intervalIntegral.integral_const_mul]
  --> ⊢ ∫ (x : ℝ) in 0..2 * π, wav n x * ↑(f (x - t)) = ∫ (x : ℝ) in 0..2 * π, wav n t * (wav n (x - t) * ↑(f (x - t)))
  congr 1; ext x; rw [← mul_assoc, ← wav_add, add_sub_cancel]

lemma legendre_max {κ e : ℝ} (hκ : 0 < κ) (he : 0 < e) (α : ℝ) {f : ℝ → ℝ} (cf : Continuous f) (pf : Periodic f (2 * π)) :
    ∃ W, Continuous W ∧ Periodic W (2 * π) ∧ HasSum (fun n => ‖co f n‖ ^ 2 / sym κ e α n) (2 * π * ∫ x in 0..2 * π, legendre κ e α W f x) := by
  have : Fact (0 < 2 * π) := ⟨two_pi_pos⟩
  obtain ⟨W, cW, pW, hW⟩ : ∃ W : ℝ → ℝ, Continuous W ∧ Periodic W (2 * π) ∧ ∀ x, f x + e * W (x - α) + e * W (x - -α) + -(κ + 2 * e) * W x = 0 := by
    let F : C(AddCircle (2 * π), ℝ) := ⟨pf.lift, continuous_coinduced_dom.2 cf⟩
    let T : C(AddCircle (2 * π), ℝ) → C(AddCircle (2 * π), ℝ) := fun W => ⟨fun x => (F x + e * W (x - (α : ℝ)) + e * W (x - (-α : ℝ))) / (κ + 2 * e), by fun_prop⟩
    have hT : ContractingWith ⟨2 * e / (κ + 2 * e), by positivity⟩ T := by
      refine ⟨show 2 * e / (κ + 2 * e) < 1 from (div_lt_one (by positivity)).2 (by linarith), LipschitzWith.of_dist_le_mul fun U V => ?_⟩
      --> U V : C(AddCircle (2 * π), ℝ)  ⊢ dist (T U) (T V) ≤ ↑⟨2 * e / (κ + 2 * e), ⋯⟩ * dist U V
      change _ ≤ 2 * e / (κ + 2 * e) * _
      --> ⊢ dist (T U) (T V) ≤ 2 * e / (κ + 2 * e) * dist U V
      refine (ContinuousMap.dist_le (by positivity)).2 fun x => ?_
      --> x : AddCircle (2 * π)  ⊢ dist ((T U) x) ((T V) x) ≤ 2 * e / (κ + 2 * e) * dist U V
      have a := abs_le.1 (show |_ - _| ≤ _ from U.dist_apply_le_dist (g := V) (x - (α : ℝ)))
      --> a : -dist U V ≤ U (x - ↑α) - V (x - ↑α) ∧ U (x - ↑α) - V (x - ↑α) ≤ dist U V
      have b := abs_le.1 (show |_ - _| ≤ _ from U.dist_apply_le_dist (g := V) (x - (-α : ℝ)))
      --> b : -dist U V ≤ U (x - ↑(-α)) - V (x - ↑(-α)) ∧ U (x - ↑(-α)) - V (x - ↑(-α)) ≤ dist U V
      simp only [T, ContinuousMap.coe_mk, Real.dist_eq]
      --> ⊢ |(F x + e * U (x - ↑α) + e * U (x - ↑(-α))) / (κ + 2 * e) - (F x + e * V (x - ↑α) + e * V (x - ↑(-α))) / (κ + 2 * e)| ≤ 2 * e / (κ + 2 * e) * dist U V
      exact abs_le.2 ⟨by linear_combination e / (κ + 2 * e) * (a.1 + b.1), by linear_combination e / (κ + 2 * e) * (a.2 + b.2)⟩
    obtain ⟨W, hW⟩ : ∃ W, T W = W := ⟨_, hT.fixedPoint_isFixedPt⟩
    refine ⟨fun x => W x, W.continuous.comp continuous_quotient_mk', fun x => by simp only [AddCircle.coe_add_period], fun x => ?_⟩
    --> x : ℝ
    --> ⊢ f x + e * (fun x => W ↑x) (x - α) + e * (fun x => W ↑x) (x - -α) + -(κ + 2 * e) * (fun x => W ↑x) x = 0
    have : (f x + e * W ((x - α : ℝ)) + e * W ((x - -α : ℝ))) / (κ + 2 * e) = W x := DFunLike.congr_fun hW (x : AddCircle (2 * π))
    rw [div_eq_iff (by positivity)] at this; /-> this : f x + e * W ↑(x - α) + e * W ↑(x - -α) = W ↑x * (κ + 2 * e) -/ linear_combination this
  have hc : ∀ n, co f n = sym κ e α n * co W n := fun n => by
    --> n : ℤ  ⊢ co f n = ↑(sym κ e α n) * co W n
    have : co (fun x => f x + e * W (x - α) + e * W (x - -α) + -(κ + 2 * e) * W x) n = 0 := by simp only [hW]; /-> ⊢ co (fun x => 0) n = 0 -/ simp [co]
    rw [co_lin (by fun_prop) cW, co_lin (by fun_prop) (by fun_prop), co_lin cf (by fun_prop), co_move pW, co_move pW] at this
    --> this : co f n + ↑e * (wav n α * co W n) + ↑e * (wav n (-α) * co W n) + ↑(-(κ + 2 * e)) * co W n = 0
    have w : wav n α + wav n (-α) = 2 * Complex.cos (2 * (n * α / 2)) := by
      rw [Complex.two_cos, wav, wav, add_comm]; /-> ⊢ Complex.exp (-(Complex.I * ↑n) * ↑(-α)) + Complex.exp (-(Complex.I * ↑n) * ↑α) = Complex.exp (2 * (↑n * ↑α / 2) * Complex.I) + Complex.exp (-(2 * (↑n * ↑α / 2)) * Complex.I) -/ congr 2 <;> push_cast <;> ring
    rw [Complex.cos_two_mul, Complex.cos_sq'] at w
    --> w : wav n α + wav n (-α) = 2 * (2 * (1 - Complex.sin (↑n * ↑α / 2) ^ 2) - 1)
    rw [sym]; push_cast at this ⊢; /-> this : co f n + ↑e * (wav n α * co W n) + ↑e * (wav n (-α) * co W n) + -(↑κ + 2 * ↑e) * co W n = 0  ⊢ co f n = (↑κ + ↑e * (4 * Complex.sin (↑n * ↑α / 2) ^ 2)) * co W n -/ linear_combination this - e * co W n * w
  have hs : ∀ n : ℤ, ‖co (fun x => W x + -1 * W (x - -α)) n‖ ^ 2 = 4 * sin (n * α / 2) ^ 2 * ‖co W n‖ ^ 2 := fun n => by
    --> n : ℤ  ⊢ ‖co (fun x => W x + -1 * W (x - -α)) n‖ ^ 2 = 4 * sin (↑n * α / 2) ^ 2 * ‖co W n‖ ^ 2
    have h2 := Complex.norm_exp_I_mul_ofReal_sub_one (n * α)
    --> h2 : ‖Complex.exp (Complex.I * ↑(↑n * α)) - 1‖ = ‖2 * sin (↑n * α / 2)‖
    rw [show Complex.exp (Complex.I * ((n * α : ℝ) : ℂ)) = wav n (-α) by unfold wav; congr 1; push_cast; ring] at h2
    --> h2 : ‖wav n (-α) - 1‖ = ‖2 * sin (↑n * α / 2)‖
    rw [co_lin cW (by fun_prop), co_move pW, show co W n + ((-1 : ℝ) : ℂ) * (wav n (-α) * co W n) = -((wav n (-α) - 1) * co W n) by push_cast; /-> ⊢ co W n + -1 * (wav n (-α) * co W n) = -((wav n (-α) - 1) * co W n) -/ ring,
      norm_neg, norm_mul, h2, mul_pow, norm_eq_abs, sq_abs]; /-> ⊢ (2 * sin (↑n * α / 2)) ^ 2 * ‖co W n‖ ^ 2 = 4 * sin (↑n * α / 2) ^ 2 * ‖co W n‖ ^ 2 -/ ring
  refine ⟨W, cW, pW, hasSum_of ((((parseval (f := fun x => f x + 1 * W x) (by fun_prop)).sub (parseval cf)).sub ((parseval cW).mul_left (1 + κ))).sub
    ((parseval (f := fun x => W x + -1 * W (x - -α)) (by fun_prop)).mul_left e)) (fun n => ?_) ?_⟩
  --> n : ℤ
  --> ⊢ ‖co f n‖ ^ 2 / sym κ e α n = ‖co (fun x => f x + 1 * W x) n‖ ^ 2 - ‖co f n‖ ^ 2 - (1 + κ) * ‖co W n‖ ^ 2 - e * ‖co (fun x => W x + -1 * W (x - -α)) n‖ ^ 2
  · have : 0 < sym κ e α n := by unfold sym; /-> ⊢ 0 < κ + e * (4 * sin (↑n * α / 2) ^ 2) -/ positivity
    rw [hs, co_lin cf cW, hc, ← add_mul, ← Complex.ofReal_add, div_eq_iff this.ne']
    --> ⊢ ‖↑(sym κ e α n) * co W n‖ ^ 2 = (‖↑(sym κ e α n + 1) * co W n‖ ^ 2 - ‖↑(sym κ e α n) * co W n‖ ^ 2 - (1 + κ) * ‖co W n‖ ^ 2 - e * (4 * sin (↑n * α / 2) ^ 2 * ‖co W n‖ ^ 2)) * sym κ e α n
    simp only [norm_mul, mul_pow, Complex.norm_real, norm_eq_abs, sq_abs, sym]; /-> ⊢ (κ + e * (4 * sin (↑n * α / 2) ^ 2)) ^ 2 * ‖co W n‖ ^ 2 = ((κ + e * (4 * sin (↑n * α / 2) ^ 2) + 1) ^ 2 * ‖co W n‖ ^ 2 - (κ + e * (4 * sin (↑n * α / 2) ^ 2)) ^ 2 * ‖co W n‖ ^ 2 - (1 + κ) * ‖co W n‖ ^ 2 - …) * (κ + e * (4 * sin (↑n * α / 2) ^ 2)) -/ ring
  --> ⊢ 2 * π * … = ((2 * π * ∫ (x : ℝ) in 0..2 * π, (f x + 1 * W x) ^ 2) - 2 * π * ∫ (x : ℝ) in 0..2 * π, f x ^ 2) - (1 + κ) * (2 * π * ∫ (x : ℝ) in 0..2 * π, W x ^ 2) - e * (2 * π * ∫ (x : ℝ) in 0..2 * π, (W x + -1 * W (x - -α)) ^ 2)
  · simp only [show ∀ x, legendre κ e α W f x = (f x + 1 * W x) ^ 2 - f x ^ 2 - (1 + κ) * W x ^ 2 - e * (W x + -1 * W (x - -α)) ^ 2 by
      intro x; rw [legendre, sub_neg_eq_add]; /-> x : ℝ  ⊢ 2 * W x * f x - κ * W x ^ 2 - e * (W (x + α) - W x) ^ 2 = … - e * (W x + -1 * W (x + α)) ^ 2 -/ ring]
    --> ⊢ 2 * π * ∫ (x : ℝ) in 0..2 * π, (f x + 1 * W x) ^ 2 - f x ^ 2 - (1 + κ) * W x ^ 2 - e * (W x + -1 * W (x - -α)) ^ 2 = …
    isimp; /-> ⊢ 2 * π * ((((∫ (x : ℝ) in 0..2 * π, (f x + 1 * W x) ^ 2) - ∫ (x : ℝ) in 0..2 * π, f x ^ 2) - (1 + κ) * ∫ (x : ℝ) in 0..2 * π, W x ^ 2) - e * …) = ((2 * π * ∫ (x : ℝ) in 0..2 * π, (f x + 1 * W x) ^ 2) - 2 * π * ∫ (x : ℝ) in 0..2 * π, f x ^ 2) - (1 + κ) * (2 * π * ∫ (x : ℝ) in 0..2 * π, W x ^ 2) - e * (2 * π * ∫ (x : ℝ) in 0..2 * π, (W x + -1 * W (x - -α)) ^ 2) -/ ring

/-- From the shift `α0` to the nearby shift `α`, and from `L²` and `H¹` to `H^{1/2}`. -/
lemma sym_le {κ e w : ℝ} (hκ : 0 < κ) (he : 0 < e) (hw : 0 < w) (α α0 : ℝ) (n : ℤ) :
    2 * |(n : ℝ)| / sym (κ + 8008 * e * (w * |α - α0|)) (1.001 * e) α n ≤ (w + |(n : ℝ)| ^ 2 / w) / sym κ e α0 n := by
  rw [div_le_div_iff₀ (by unfold sym; positivity) (by unfold sym; positivity), sym, sym]
  --> ⊢ 2 * |↑n| * (κ + e * (4 * sin (↑n * α0 / 2) ^ 2)) ≤ (w + |↑n| ^ 2 / w) * (κ + 8008 * e * (w * |α - α0|) + 1.001 * e * (4 * sin (↑n * α / 2) ^ 2))
  have a : 2 * |(n : ℝ)| ≤ w + |(n : ℝ)| ^ 2 / w := by rw [← sub_le_iff_le_add', le_div_iff₀ hw]; /-> ⊢ (2 * |↑n| - w) * w ≤ |↑n| ^ 2 -/ nlinarith [sq_nonneg (|(n : ℝ)| - w)]
  have b := abs_sin_sub_sin_le (n * α / 2) (n * α0 / 2)
  --> b : |sin (↑n * α / 2) - sin (↑n * α0 / 2)| ≤ |↑n * α / 2 - ↑n * α0 / 2|
  rw [← sub_div, ← mul_sub, abs_div, abs_mul, abs_two] at b
  --> b : |sin (↑n * α / 2) - sin (↑n * α0 / 2)| ≤ |↑n| * |α - α0| / 2
  have c := mul_le_mul b ((abs_sub _ _).trans (add_le_add (abs_sin_le_one (n * α / 2)) (abs_sin_le_one (n * α0 / 2)))) (abs_nonneg _) (by positivity)
  --> c : |sin (↑n * α / 2) - sin (↑n * α0 / 2)| * |sin (↑n * α / 2) - sin (↑n * α0 / 2)| ≤ |↑n| * |α - α0| / 2 * (1 + 1)
  rw [abs_mul_abs_self] at c
  --> c : (sin (↑n * α / 2) - sin (↑n * α0 / 2)) * (sin (↑n * α / 2) - sin (↑n * α0 / 2)) ≤ |↑n| * |α - α0| / 2 * (1 + 1)
  have d : |(n : ℝ)| ^ 2 ≤ (w + |(n : ℝ)| ^ 2 / w) * w := by rw [add_mul, div_mul_cancel₀ _ hw.ne']; /-> ⊢ |↑n| ^ 2 ≤ w * w + |↑n| ^ 2 -/ nlinarith
  generalize sin (n * α / 2) = s at *; generalize sin (n * α0 / 2) = t at *
  --> s t : ℝ;  b : |s - t| ≤ |↑n| * |α - α0| / 2;  c : (s - t) * (s - t) ≤ |↑n| * |α - α0| / 2 * (1 + 1)
  --> ⊢ 2 * |↑n| * (κ + e * (4 * t ^ 2)) ≤ (w + |↑n| ^ 2 / w) * (κ + 8008 * e * (w * |α - α0|) + 1.001 * e * (4 * s ^ 2))
  linear_combination (κ + 4.004 * e * s ^ 2) * a + 8008 * e * |(n : ℝ)| * c + 8008 * e * |α - α0| * d + 8 * e * |(n : ℝ)| * sq_nonneg (s + 1000 * (s - t)) / 1000

/-! ## Two Rokhlin towers tile the circle -/

lemma tile {F : ℝ → ℝ} {T : ℝ} (hT : 0 < T) (cF : Continuous F) (pF : Periodic F T) {z a w0 w1 : ℝ} {h0 h1 : ℕ} (k0 k1 : ℕ)
    (e : h0 * w0 + h1 * w1 = T) (e0 : h1 * a = w0 + k0 * T) (e1 : h0 * a + w1 = k1 * T) :
    ∫ x in 0..T, F x = (∑ i ∈ Finset.range h0, ∫ x in z + i * a..z + i * a + w0, F x) +
      ∑ i ∈ Finset.range h1, ∫ x in z + h0 * a + i * a..z + h0 * a + i * a + w1, F x := by
  obtain ⟨I, hI⟩ : ∃ I, ∫ x in 0..T, F x = T * I := ⟨(∫ x in 0..T, F x) / T, by field_simp⟩
  obtain ⟨Ψ, hΨ⟩ : ∃ Ψ : ℝ → ℝ, ∀ s w, ∫ x in s..s + w, F x = Ψ (s + w) - Ψ s + w * I :=
    ⟨fun s => (∫ x in 0..s, F x) - s * I, fun s w => by simp only [i_split cF 0 s (s + w)]; /-> s w : ℝ  ⊢ ∫ (x : ℝ) in s..s + w, F x = ((∫ (x : ℝ) in 0..s, F x) + ∫ (x : ℝ) in s..s + w, F x) - (s + w) * I - ((∫ (x : ℝ) in 0..s, F x) - s * I) + w * I -/ ring⟩
  have p : Periodic Ψ T := fun s => by have := hΨ s T; rw [pF.intervalIntegral_add_eq s 0, zero_add] at this; /-> s : ℝ;  this : ∫ (x : ℝ) in 0..T, F x = Ψ (s + T) - Ψ s + T * I  ⊢ Ψ (s + T) = Ψ s -/ linarith
  have u : ∀ i : ℕ, Ψ (z + i * a + w0) = Ψ (z + (h1 + i : ℕ) * a) := fun i => by rw [← p.nat_mul k0]; congr 1; push_cast; /-> i : ℕ  ⊢ z + ↑i * a + w0 + ↑k0 * T = z + (↑h1 + ↑i) * a -/ linarith
  have v : ∀ i : ℕ, Ψ (z + h0 * a + i * a + w1) = Ψ (z + i * a) := fun i => by rw [← p.nat_mul k1 (z + i * a)]; congr 1; /-> i : ℕ  ⊢ z + ↑h0 * a + ↑i * a + w1 = z + ↑i * a + ↑k1 * T -/ linarith
  have t : ∀ i : ℕ, Ψ (z + h0 * a + i * a) = Ψ (z + (h0 + i : ℕ) * a) := fun i => by congr 1; push_cast; /-> i : ℕ  ⊢ z + ↑h0 * a + ↑i * a = z + (↑h0 + ↑i) * a -/ ring
  have s0 := Finset.sum_range_add (fun i => Ψ (z + i * a)) h0 h1
  --> s0 : ∑ x ∈ Finset.range (h0 + h1), Ψ (z + ↑x * a) = ∑ x ∈ Finset.range h0, Ψ (z + ↑x * a) + ∑ x ∈ Finset.range h1, Ψ (z + ↑(h0 + x) * a)
  rw [add_comm h0, Finset.sum_range_add] at s0
  --> s0 : ∑ x ∈ Finset.range h1, Ψ (z + ↑x * a) + ∑ x ∈ Finset.range h0, Ψ (z + ↑(h1 + x) * a) = …
  rw [hI]; simp only [hΨ, u, v, t, Finset.sum_add_distrib, Finset.sum_sub_distrib, Finset.sum_const, Finset.card_range, nsmul_eq_mul]
  --> ⊢ T * I = ∑ x ∈ Finset.range h0, Ψ (z + ↑(h1 + x) * a) - ∑ x ∈ Finset.range h0, Ψ (z + ↑x * a) + ↑h0 * (w0 * I) + (∑ x ∈ Finset.range h1, Ψ (z + ↑x * a) - ∑ x ∈ Finset.range h1, Ψ (z + ↑(h0 + x) * a) + ↑h1 * (w1 * I))
  linear_combination -s0 - I * e

/-- The sum over a tower, by groups of 32 blocks and their mirror images, and then the blocks left in the middle. -/
lemma tower_sum (a : ℕ → ℝ) (h : ℕ) : ∑ i ∈ Finset.range h, a i = ∑ b ∈ Finset.range (h / 64 + h % 64), (if b < h / 64 then 1 else 1 / 64 : ℝ) *
    ∑ i ∈ Finset.range 32, (fun j => a j + a (h - 1 - j)) (if b < h / 64 then 32 * b + i else 31 * (h / 64) + b) := by
  have e := Nat.div_add_mod h 64
  --> e : 64 * (h / 64) + h % 64 = h
  generalize h / 64 = n at *; generalize h % 64 = r at *
  --> n r : ℕ;  e : 64 * n + r = h
  --> ⊢ ∑ i ∈ Finset.range h, a i = ∑ b ∈ Finset.range (n + r), (if b < n then 1 else 1 / 64) * ∑ i ∈ Finset.range 32, (fun j => a j + a (h - 1 - j)) (if b < n then 32 * b + i else 31 * n + b)
  have g : ∀ (f : ℕ → ℝ) (n : ℕ), ∑ b ∈ Finset.range n, ∑ i ∈ Finset.range 32, f (32 * b + i) = ∑ i ∈ Finset.range (32 * n), f i := fun f n => by
    --> e : 64 * n✝ + r = h;  f : ℕ → ℝ
    --> ⊢ ∑ b ∈ Finset.range n, ∑ i ∈ Finset.range 32, f (32 * b + i) = ∑ i ∈ Finset.range (32 * n), f i
    induction n with
    --> e : 64 * n + r = h
    --> ⊢ ∑ b ∈ Finset.range 0, ∑ i ∈ Finset.range 32, f (32 * b + i) = ∑ i ∈ Finset.range (32 * 0), f i
    | zero => simp
    --> ih : ∑ b ∈ Finset.range n, ∑ i ∈ Finset.range 32, f (32 * b + i) = ∑ i ∈ Finset.range (32 * n), f i
    --> ⊢ ∑ b ∈ Finset.range (n + 1), ∑ i ∈ Finset.range 32, f (32 * b + i) = ∑ i ∈ Finset.range (32 * (n + 1)), f i
    | succ n ih => rw [Finset.sum_range_succ, ih, Nat.mul_succ, Finset.sum_range_add]
  symm
  --> ⊢ … = ∑ i ∈ Finset.range h, a i
  calc _ = ∑ i ∈ Finset.range (32 * n), (a i + a (h - 1 - i)) + ∑ b ∈ Finset.range r, (a (32 * n + b) + a (32 * n + (r - 1 - b))) / 2 := by
        rw [Finset.sum_range_add, ← g]
        --> ⊢ ∑ x ∈ Finset.range n, (if x < n then 1 else 1 / 64) * ∑ i ∈ Finset.range 32, (fun j => a j + a (h - 1 - j)) (if x < n then 32 * x + i else 31 * n + x) + ∑ x ∈ Finset.range r, (if n + x < n then 1 else 1 / 64) * ∑ i ∈ Finset.range 32, (fun j => a j + a (h - 1 - j)) (if n + x < n then 32 * (n + x) + i else 31 * n + (n + x)) = ∑ b ∈ Finset.range n, ∑ i ∈ Finset.range 32, (a (32 * b + i) + a (h - 1 - (32 * b + i))) + …
        congr 1 <;> refine Finset.sum_congr rfl fun b hb => ?_ <;> rw [Finset.mem_range] at hb
        --> b : ℕ;  hb : b < n
        --> ⊢ (if b < n then 1 else 1 / 64) * ∑ i ∈ Finset.range 32, (fun j => a j + a (h - 1 - j)) (if b < n then 32 * b + i else 31 * n + b) = …
        · simp only [if_pos hb, one_mul]
        --> b : ℕ;  hb : b < r
        --> ⊢ (if n + b < n then 1 else 1 / 64) * ∑ i ∈ Finset.range 32, (fun j => a j + a (h - 1 - j)) (if n + b < n then 32 * (n + b) + i else 31 * n + (n + b)) = …
        · simp only [if_neg (by omega : ¬n + b < n), Finset.sum_const, Finset.card_range, nsmul_eq_mul]
          --> ⊢ 1 / 64 * (↑32 * (a (31 * n + (n + b)) + a (h - 1 - (31 * n + (n + b))))) = …
          rw [show h - 1 - (31 * n + (n + b)) = 32 * n + (r - 1 - b) by omega, show 31 * n + (n + b) = 32 * n + b by omega]; push_cast; /-> ⊢ 1 / 64 * (32 * (a (32 * n + b) + a (32 * n + (r - 1 - b)))) = (a (32 * n + b) + a (32 * n + (r - 1 - b))) / 2 -/ ring
    _ = _ := by
      conv_rhs => rw [show h = 32 * n + r + 32 * n by omega, Finset.sum_range_add, Finset.sum_range_add, ← Finset.sum_range_reflect (fun i => a (32 * n + r + i))]
      --> ⊢ … = ∑ x ∈ Finset.range (32 * n), a x + ∑ x ∈ Finset.range r, a (32 * n + x) + ∑ j ∈ Finset.range (32 * n), a (32 * n + r + (32 * n - 1 - j))
      rw [← Finset.sum_div, Finset.sum_add_distrib, Finset.sum_add_distrib, Finset.sum_range_reflect (fun i => a (32 * n + i)),
        Finset.sum_congr (s₁ := Finset.range (32 * n)) (f := fun i => a (h - 1 - i)) (g := fun i => a (32 * n + r + (32 * n - 1 - i))) rfl
          fun i hi => congrArg a (by rw [Finset.mem_range] at hi; /-> i : ℕ;  hi : i < 32 * n  ⊢ h - 1 - i = 32 * n + r + (32 * n - 1 - i) -/ omega)]
      --> ⊢ ∑ x ∈ Finset.range (32 * n), a x + ∑ i ∈ Finset.range (32 * n), a (32 * n + r + (32 * n - 1 - i)) + (… + ∑ j ∈ Finset.range r, a (32 * n + j)) / 2 = ∑ x ∈ Finset.range (32 * n), a x + ∑ x ∈ Finset.range r, a (32 * n + x) + …
      ring

/-- The first moment on a cell. -/
lemma Bub.moment {f g : ℝ → ℝ} {C R ε e r0 r1 μ : ℝ} (H : Bub g C R ε) (hf : ∀ t, HasDerivAt f (g t) t) (cg : Continuous g)
    (h0 : |f 0 - r0| ≤ e) (h1 : |f 1 - r1| ≤ e) (hμ : 0 < μ) (w : ℝ) {s S : ℝ} (hs : |s| ≤ S) :
    |(∫ t in 0..1, f t * (w + s * (t - 1 / 2))) - w * (∫ t in 0..1, f t) - s * (r1 - r0) / 12| ≤ S * (e / 6 + ε / 12) + μ * s ^ 2 / 24 + R ^ 2 / (1440 * μ) := by
  obtain ⟨β, k, ck, k0, k1, R0, k2, H⟩ := H
  --> β : ℝ;  k : ℝ → ℝ;  ck : Continuous k;  k0 : ∫ (t : ℝ) in 0..1, k t = 0
  --> k1 : ∫ (t : ℝ) in 0..1, t * k t = 0;  R0 : 0 ≤ R;  k2 : ∫ (t : ℝ) in 0..1, k t ^ 2 ≤ R ^ 2 / 12
  --> H : ∀ t ∈ Icc 0 1, |g t - β - C * (t - 1 / 2) - k t| ≤ ε
  have cf : Continuous f := continuous_iff_continuousAt.2 fun t => (hf t).continuousAt
  have a1 := i_ftc hf cg 0 1
  --> a1 : ∫ (x : ℝ) in 0..1, g x = f 1 - f 0
  have a2 := i_ftc (fun t => (hasDerivAt_id' t).fun_mul (hf t)) (by fun_prop) 0 1
  --> a2 : ∫ (x : ℝ) in 0..1, 1 * f x + x * g x = 1 * f 1 - 0 * f 0
  have a3 := i_ftc (g := fun t => 2 * (t * f t) + t ^ 2 * g t) (fun t => ((hasDerivAt_pow 2 t).fun_mul (hf t)).congr_deriv (by push_cast; ring)) (by fun_prop) 0 1
  --> a3 : ∫ (x : ℝ) in 0..1, 2 * (x * f x) + x ^ 2 * g x = 1 ^ 2 * f 1 - 0 ^ 2 * f 0
  have a4 := i_abs zero_le_one (fun t => 1 / 2 * (t * g t) - 1 / 2 * (t ^ 2 * g t) - 1 / 12 * g t - ((t - t ^ 2) / 2 - 1 / 12) * k t +
      (β - C / 2) / 12 + (C / 3 - β / 2) * t ^ 1 + (β / 2 - 3 * C / 4) * t ^ 2 + C / 2 * t ^ 3) (fun _ => ε * (1 / 12)) fun t ht => by
    --> t : ℝ;  ht : t ∈ Icc 0 1
    --> ⊢ |1 / 2 * (t * g t) - 1 / 2 * (t ^ 2 * g t) - 1 / 12 * g t - ((t - t ^ 2) / 2 - 1 / 12) * k t + (β - C / 2) / 12 + (C / 3 - β / 2) * t ^ 1 + (β / 2 - 3 * C / 4) * t ^ 2 + C / 2 * t ^ 3| ≤ ε * (1 / 12)
    have : |(t - t ^ 2) / 2 - 1 / 12| ≤ 1 / 12 := abs_le.2 ⟨by nlinarith [ht.1, ht.2], by nlinarith [sq_nonneg (t - 1 / 2)]⟩
    refine le_of_eq_of_le ?_ (mul_le_mul (H t ht) this (abs_nonneg _) ((abs_nonneg _).trans (H t ht)))
    --> ⊢ … = |g t - β - C * (t - 1 / 2) - k t| * |(t - t ^ 2) / 2 - 1 / 12|
    rw [← abs_mul]; congr 1; /-> ⊢ … = (g t - β - C * (t - 1 / 2) - k t) * ((t - t ^ 2) / 2 - 1 / 12) -/ ring
  --> a4 : |∫ (x : ℝ) in 0..1, 1 / 2 * (x * g x) - 1 / 2 * (x ^ 2 * g x) - 1 / 12 * g x - ((x - x ^ 2) / 2 - 1 / 12) * k x + (β - C / 2) / 12 + (C / 3 - β / 2) * x ^ 1 + (β / 2 - 3 * C / 4) * x ^ 2 + C / 2 * x ^ 3| ≤ ∫ (x : ℝ) in 0..1, ε * (1 / 12)
  have a5 : ∀ s : ℝ, s * ∫ t in 0..1, ((t - t ^ 2) / 2 - 1 / 12) * k t ≤ μ * s ^ 2 / 24 + R ^ 2 / (1440 * μ) := fun s => by
    --> hs : |s✝| ≤ S
    --> ⊢ s * ∫ (t : ℝ) in 0..1, ((t - t ^ 2) / 2 - 1 / 12) * k t ≤ μ * s ^ 2 / 24 + R ^ 2 / (1440 * μ)
    have := i_mono zero_le_one (fun t => 120 * μ * s * (((t - t ^ 2) / 2 - 1 / 12) * k t))
      (fun t => k t ^ 2 + 25 * (μ * s) ^ 2 * (1 - 12 * t ^ 1 + 48 * t ^ 2 - 72 * t ^ 3 + 36 * t ^ 4))
      fun t _ => by linear_combination sq_nonneg (k t - 60 * μ * s * ((t - t ^ 2) / 2 - 1 / 12))
    --> this : ∫ (x : ℝ) in 0..1, 120 * μ * s * (((x - x ^ 2) / 2 - 1 / 12) * k x) ≤ ∫ (x : ℝ) in 0..1, k x ^ 2 + 25 * (μ * s) ^ 2 * (1 - 12 * x ^ 1 + 48 * x ^ 2 - 72 * x ^ 3 + 36 * x ^ 4)
    isimp at this
    --> this : 120 * μ * s * ∫ (x : ℝ) in 0..1, ((x - x ^ 2) / 2 - 1 / 12) * k x ≤ (∫ (x : ℝ) in 0..1, k x ^ 2) + 25 * (μ * s) ^ 2 * ((1 - 0) * 1 - 12 * ((1 ^ (1 + 1) - 0 ^ (1 + 1)) / (↑1 + 1)) + 48 * ((1 ^ (2 + 1) - 0 ^ (2 + 1)) / (↑2 + 1)) - 72 * ((1 ^ (3 + 1) - 0 ^ (3 + 1)) / (↑3 + 1)) + 36 * ((1 ^ (4 + 1) - 0 ^ (4 + 1)) / (↑4 + 1)))
    rw [← sub_le_iff_le_add', le_div_iff₀ (by positivity)]; /-> ⊢ ((s * ∫ (t : ℝ) in 0..1, ((t - t ^ 2) / 2 - 1 / 12) * k t) - μ * s ^ 2 / 24) * (1440 * μ) ≤ R ^ 2 -/ linear_combination 12 * this + 12 * k2
  isimp at a2 a3 a4
  --> a2 : (1 * ∫ (x : ℝ) in 0..1, f x) + ∫ (x : ℝ) in 0..1, x * g x = 1 * f 1 - 0 * f 0
  --> a3 : (2 * ∫ (x : ℝ) in 0..1, x * f x) + ∫ (x : ℝ) in 0..1, x ^ 2 * g x = 1 ^ 2 * f 1 - 0 ^ 2 * f 0
  --> a4 : |((((1 / 2 * ∫ (x : ℝ) in 0..1, x * g x) - 1 / 2 * ∫ (x : ℝ) in 0..1, x ^ 2 * g x) - 1 / 12 * ∫ (x : ℝ) in 0..1, g x) - ∫ (x : ℝ) in 0..1, ((x - x ^ 2) / 2 - 1 / 12) * k x) + (1 - 0) * ((β - C / 2) / 12) + (C / 3 - β / 2) * ((1 ^ (1 + 1) - 0 ^ (1 + 1)) / (↑1 + 1)) + (β / 2 - 3 * C / 4) * ((1 ^ (2 + 1) - 0 ^ (2 + 1)) / (↑2 + 1)) + C / 2 * ((1 ^ (3 + 1) - 0 ^ (3 + 1)) / (↑3 + 1))| ≤ ε * ((1 - 0) * (1 / 12))
  simp only [show ∀ t, f t * (w + s * (t - 1 / 2)) = (w - s / 2) * f t + s * (t * f t) by intro; ring]; isimp
  --> ⊢ |((((w - s / 2) * ∫ (x : ℝ) in 0..1, f x) + s * ∫ (x : ℝ) in 0..1, x * f x) - w * ∫ (x : ℝ) in 0..1, f x) - s * (r1 - r0) / 12| ≤ …
  generalize ∫ t in 0..1, ((t - t ^ 2) / 2 - 1 / 12) * k t = K at *
  --> K : ℝ;  a5 : ∀ (s : ℝ), s * K ≤ μ * s ^ 2 / 24 + R ^ 2 / (1440 * μ)
  --> a4 : |… - K + (1 - 0) * ((β - C / 2) / 12) + … + … + …| ≤ ε * ((1 - 0) * (1 / 12))
  rw [abs_le] at a4 h0 h1
  --> h0 : -e ≤ f 0 - r0 ∧ f 0 - r0 ≤ e;  h1 : -e ≤ f 1 - r1 ∧ f 1 - r1 ≤ e
  --> a4 : -(ε * ((1 - 0) * (1 / 12))) ≤ … ∧ (((1 / 2 * ∫ (x : ℝ) in 0..1, x * g x) - 1 / 2 * ∫ (x : ℝ) in 0..1, x ^ 2 * g x) - 1 / 12 * ∫ (x : ℝ) in 0..1, g x) - K + (1 - 0) * ((β - C / 2) / 12) + (C / 3 - β / 2) * ((1 ^ (1 + 1) - 0 ^ (1 + 1)) / (↑1 + 1)) + (β / 2 - 3 * C / 4) * ((1 ^ (2 + 1) - 0 ^ (2 + 1)) / (↑2 + 1)) + C / 2 * ((1 ^ (3 + 1) - 0 ^ (3 + 1)) / (↑3 + 1)) ≤ ε * ((1 - 0) * (1 / 12))
  have b : |(∫ t in 0..1, t * f t) - (∫ t in 0..1, f t) / 2 - (r1 - r0) / 12 - K| ≤ e / 6 + ε / 12 := by
    norm_num at a2 a3 a4; /-> a2 : (∫ (x : ℝ) in 0..1, f x) + ∫ (x : ℝ) in 0..1, x * g x = f 1;  a3 : (2 * ∫ (x : ℝ) in 0..1, x * f x) + ∫ (x : ℝ) in 0..1, x ^ 2 * g x = f 1;  a4 : -(ε * (1 / 12)) ≤ … + (β - C / 2) / 12 + (C / 3 - β / 2) * (1 / 2) + (β / 2 - 3 * C / 4) * (1 / 3) + C / 2 * (1 / 4) ∧ … + (β - C / 2) / 12 + (C / 3 - β / 2) * (1 / 2) + (β / 2 - 3 * C / 4) * (1 / 3) + C / 2 * (1 / 4) ≤ ε * (1 / 12) -/ exact abs_le.2 ⟨by linarith, by linarith⟩
  have c := abs_le.1 ((abs_mul _ _).trans_le (mul_le_mul hs b (abs_nonneg _) ((abs_nonneg _).trans hs)))
  --> c : -(S * (e / 6 + ε / 12)) ≤ s * ((∫ (t : ℝ) in 0..1, t * f t) - (∫ (t : ℝ) in 0..1, f t) / 2 - (r1 - r0) / 12 - K) ∧ s * ((∫ (t : ℝ) in 0..1, t * f t) - (∫ (t : ℝ) in 0..1, f t) / 2 - (r1 - r0) / 12 - K) ≤ S * (e / 6 + ε / 12)
  exact abs_le.2 ⟨by linear_combination c.1 + a5 (-s), by linear_combination c.2 + a5 s⟩

/-! ## The numerical program, taken apart into named pieces -/

open Numerics

/-- The width of a tower's blocks, in spline cells. -/
class Wd where
  nc : ℕ
  pos : 0 < nc
export Wd (nc)

def Ok3 (a b c : ℕ) : Prop := 0 < a ∧ 0 < b ∧ 0 < c ∧ a ≤ XM ∧ b ≤ XM ∧ c ≤ XM ∧ b ≤ OE + a ∧ a ≤ OE + b ∧ c ≤ OE + b ∧ b ≤ OE + c ∧
  a + c ≤ 16384 + 2 * b ∧ 2 * b ≤ 16384 + (a + c)
def Ok6 (a b c d e f : ℕ) : Prop := (0 < a ∧ a ≤ XM) ∧ (0 < b ∧ b ≤ XM) ∧ (0 < c ∧ c ≤ XM) ∧ (0 < d ∧ d ≤ XM) ∧ (0 < e ∧ e ≤ XM) ∧ (0 < f ∧ f ≤ XM) ∧
  (b ≤ OE + a ∧ a ≤ OE + b) ∧ (c ≤ OE + b ∧ b ≤ OE + c) ∧ (d ≤ OE + c ∧ c ≤ OE + d) ∧ (e ≤ OE + d ∧ d ≤ OE + e) ∧ (f ≤ OE + e ∧ e ≤ OE + f) ∧
  (a + c ≤ 16384 + 2 * b ∧ 2 * b ≤ 16384 + (a + c)) ∧ (b + d ≤ 16384 + 2 * c ∧ 2 * c ≤ 16384 + (b + d)) ∧
  (c + e ≤ 16384 + 2 * d ∧ 2 * d ≤ 16384 + (c + e)) ∧ (d + f ≤ 16384 + 2 * e ∧ 2 * e ≤ 16384 + (d + f))
instance (a b c d e f) : Decidable (Ok6 a b c d e f) := instDecidableAnd
def okN (u v : ℕ → ℕ) (k : ℕ) : ℕ := if tame (u (k + 0)) (u (k + 1)) (u (k + 2)) (u (k + 3)) (u (k + 4)) (u (k + 5)) = 1 ∧
  tame (v (k + 0)) (v (k + 1)) (v (k + 2)) (v (k + 3)) (v (k + 4)) (v (k + 5)) = 1 then 1 else 0
lemma tame_spec {a b c d e f : ℕ} (h : tame a b c d e f = 1) : Ok6 a b c d e f := by
  rw [tame] at h; split_ifs at h with g; /-> h : 1 = 1 -/ exact g

section window
variable (inf : ℕ → ℕ) (S : ℕ)
def HW (e : ℕ) : ℕ := if e % S < 2 * (inf (e / S) % 1024) + 7 then uhalf ((inf (e / S) / 1024 / 2 + e % S) % LH) else 0
def EW (e : ℕ) : ℕ := if e % (2 * S) < 4 * (inf (e / (2 * S)) % 1024) + 4 then ufull ((inf (e / (2 * S)) / 1024 + e % (2 * S)) % LL) else 0
def fineW (r b i : ℕ) : ℕ := umix ((b + i) % LL) (HW inf S (r * S + ((b % 2 + i) / 2 + 0))) (HW inf S (r * S + ((b % 2 + i) / 2 + 1)))
  (HW inf S (r * S + ((b % 2 + i) / 2 + 2))) (HW inf S (r * S + ((b % 2 + i) / 2 + 3))) (HW inf S (r * S + ((b % 2 + i) / 2 + 4)))
  (HW inf S (r * S + ((b % 2 + i) / 2 + 5))) (EW inf S (r * (2 * S) + (i + 0))) (EW inf S (r * (2 * S) + (i + 1))) (EW inf S (r * (2 * S) + (i + 2)))
def levelW (e : ℕ) : ℕ := ulevel (e % 2) (inf (e / 2) / 1024 % LL) (fineW inf S (e / 2) (inf (e / 2) / 1024) 0)
def trendW (e : ℕ) : ℕ := utrend (e % 2) (inf (e / 2) / 1024) (4 * (inf (e / 2) % 1024)) (fineW inf S (e / 2) (inf (e / 2) / 1024) 0)
  (fineW inf S (e / 2) (inf (e / 2) / 1024) (4 * (inf (e / 2) % 1024)))
def laneN (h l lv tr i : ℕ) : ℕ := min ((h - lv) * 67108864 + l % 4294967296 + 1099511627776 * i - (4503599627370496 + tr * i)) 4294967295
def laneW (c r i : ℕ) : ℕ := laneN (uhigh c ((inf r / 1024 + i) % LL)) (ulow c (uhigh c ((inf r / 1024 + i) % LL)) (fineW inf S r (inf r / 1024) i))
  (levelW inf S (2 * r + c)) (trendW inf S (2 * r + c)) i
def WW (e : ℕ) : ℕ := if e % (2 * S) < 4 * (inf (e / (2 * S)) % 1024) + 2 then
  laneW inf S 0 (e / (2 * S)) (e % (2 * S)) + 4294967296 * laneW inf S 1 (e / (2 * S)) (e % (2 * S)) else 0
def uW (r k : ℕ) : ℕ := WW inf S (r * (2 * S) + k) % 4294967296
def vW (r k : ℕ) : ℕ := WW inf S (r * (2 * S) + k) / 4294967296
def rowW (r : ℕ) : ℕ := if 2 * (inf r % 1024) + 7 ≤ S ∧ ∀ i, i < inf r % 1024 → okN (uW inf S r) (vW inf S r) (4 * i) = 1 then 1 else 0
def oW (c r : ℕ) : ℝ := (levelW inf S (2 * r + c) : ℝ) * 67108864 + 4503599627370496
def tW (c r : ℕ) : ℝ := (trendW inf S (2 * r + c) : ℝ) - 1099511627776
end window

def DN (a b c : ℕ) : ℕ := 16384 + (a + c) - 2 * b
def node3 (a b c u : ℕ) : ℕ := (a + b) * 32768 + (4620693217682128896 - (u * 4194304 + u / 256 * (u / 256) / 33554432 * 16384) +
  u * (4194304 + b - a) + u / 256 * (u / 256) / 33554432 * DN a b c) / 16777216
def iN (P : ℕ) : ℕ := P / 9007199254740992
def nodeN (w : ℕ → ℕ) (P : ℕ) : ℕ := node3 (w (iN P)) (w (iN P + 1)) (w (iN P + 2)) (P % 9007199254740992 / 8192)
def LN (P R : ℕ) : ℕ := R / 8388608 - P / 8388608
def SN (P R : ℕ) : ℕ := P / 8388608 % 1073741824 + LN P R - 1073741824
def sqN (L : ℕ) : ℕ := L * L / 1073741824
def WN (L S : ℕ) : ℕ := 3 * sqN S - 2 * (sqN S * S / L)
def curv4 (L S D J : ℕ) : ℕ := 140737488355328 + sqN L * D + WN L S * J - (sqN L * 16384 + WN L S * D)
def kink4 (L S D J : ℕ) : ℕ := (J + D - 2 * min J D) * (S * (L - S) / 1073741824 + 1)
def D0 (w : ℕ → ℕ) (P : ℕ) : ℕ := DN (w (iN P)) (w (iN P + 1)) (w (iN P + 2))
def D1 (w : ℕ → ℕ) (P : ℕ) : ℕ := DN (w (iN P + 1)) (w (iN P + 2)) (w (iN P + 3))
def curvN (w : ℕ → ℕ) (P R : ℕ) : ℕ := curv4 (LN P R) (SN P R) (D0 w P) (D1 w P)
def kinkN (w : ℕ → ℕ) (P R : ℕ) : ℕ := kink4 (LN P R) (SN P R) (D0 w P) (D1 w P)
def mulN (v a b : ℕ) : ℕ := v * a + v / 1048576 * b / 32768
def cubN (a0 a1 a2 a3 j : ℕ) : ℕ := a0 + j * (a1 + j * (a2 + j * a3 / 2048) / 4096)
def posN (p0 p1 p2 p3 j : ℕ) : ℕ := p0 + j * (p1 + p2 * j - p3 * j)
def word (R C K a b c : ℕ) : ℕ :=
  if 0 < R ∧ R < 33554432 ∧ 0 < C ∧ C < 8388608 ∧ 0 < a ∧ 0 < b ∧ 0 < c ∧ 2 * b ≤ 4294967296 + (a + c) then R + 33554432 * (C + 8388608 * K) else 0
def alignN (a b c f : ℕ) : ℕ := (a * ((mm - f) * (mm - f)) + b * (mm * mm + 2 * f * (mm - f)) + c * (f * f)) / (2 * (mm * mm))
def RN (N A : ℕ) : ℕ := (mulN N pa pb / 10000 + A - 70368744177664) / 4
def CN (B a b c : ℕ) : ℕ := (mulN B pa pb / 10000 + (4294967296 + (a + c) - 2 * b) * 16384 / (mm * mm) - cs) / 524288
def KN (K : ℕ) : ℕ := K * (pa + 1) / 335544320000 + 1
def cellN (Y w P : ℕ → ℕ) (j : ℕ) : ℕ := word (RN (nodeN w (P j)) (alignN (Y (j / mm + 1)) (Y (j / mm + 2)) (Y (j / mm + 3)) (j % mm)))
  (CN (curvN w (P j) (P (j + 1))) (Y (j / mm + 1)) (Y (j / mm + 2)) (Y (j / mm + 3))) (KN (kinkN w (P j) (P (j + 1))))
  (Y (j / mm + 1)) (Y (j / mm + 2)) (Y (j / mm + 3))
def YN (a0 a1 a2 a3 c0 c1 d k : ℕ) : ℕ := (cubN a0 a1 a2 a3 k + mulN (c0 * 65536) qa qb +
  (1152921504606846976 + (ep * c1 + Numerics.em * c0) - (ep * c0 + Numerics.em * c1)) / 1048576 -
    (cubN 0 2251799813685248 9007199254740992 70368744177664 k + 655360000 * d)) / 10000

def dist' (a b : ℕ) : ℕ := a + b - 2 * min a b
def av3 (r s c : ℕ) : ℕ := 3 * (r + s) + 4 * (8388608 - c)
def square4 (r s c k : ℕ) : ℕ := dist' (av3 r s c) 117440512 * dist' (av3 r s c) 117440512 +
  beta * (3 * (dist' s r * dist' s r) + 16 * (dist' c 4194304 * dist' c 4194304 + k * k))
def fR (z : ℕ) : ℕ := z % 33554432
def fC (z : ℕ) : ℕ := z / 33554432 % 8388608
def fK (z : ℕ) : ℕ := z / 281474976710656
def formF (x y : ℕ → ℕ) : ℕ := form (x 0) (y 0) (x 1) (y 1) (x 2) (y 2) (x 3) (y 3) (x 4) (y 4) (x 5) (y 5) (x 6) (y 6) (x 7) (y 7)
  (x 8) (y 8) (x 9) (y 9) (x 10) (y 10) (x 11) (y 11) (x 12) (y 12) (x 13) (y 13) (x 14) (y 14) (x 15) (y 15)
  (x 16) (y 16) (x 17) (y 17) (x 18) (y 18) (x 19) (y 19) (x 20) (y 20) (x 21) (y 21) (x 22) (y 22) (x 23) (y 23)
  (x 24) (y 24) (x 25) (y 25) (x 26) (y 26) (x 27) (y 27) (x 28) (y 28) (x 29) (y 29) (x 30) (y 30) (x 31) (y 31)
def midN (w : ℕ → ℕ) (k f : ℕ) : ℕ := (4194304 + w (k + 2) - w (k + 1)) * (2 * mm - f) + (4194304 + w (k + 3) - w (k + 2)) * f
def prodN (av w d r s : ℕ) : ℕ := (2251799813685248 * mm + av * w + (d * r + 16384 * s) - (av * (8388608 * mm) + 117440512 * w + (d * s + 16384 * r))) / mm
def slopeN (w : ℕ → ℕ) (k : ℕ) : ℕ := max (dist' (w (k + 2)) (w (k + 1))) (dist' (w (k + 3)) (w (k + 2)))
def bendN (w : ℕ → ℕ) (k : ℕ) : ℕ := dist' (w (k + 1) + w (k + 3)) (2 * w (k + 2)) * dist' (w (k + 1) + w (k + 3)) (2 * w (k + 2))
def x0 (bk : ℕ) : ℝ := sig * bk
def FL (m : ℝ) (k : ℕ) (t : ℝ) : ℝ := dlg k (za m (m * sin t)) (zb m (m * sin t) (m * cos t))
def FA (m : ℝ) (k : ℕ) (t : ℝ) : ℝ := dang k (za m (m * sin t)) (zb m (m * sin t) (m * cos t))
def primW (w0 w1 w2 w3 : ℝ) (w : ℕ → ℕ) (y : ℝ) (k : ℕ) : ℝ := prim w0 w1 w2 w3 y k (w k) (w (k + 1)) (w (k + 2))
  ((∑ i ∈ Finset.range k, w i : ℕ) : ℝ) ((∑ i ∈ Finset.range k, w i * i : ℕ) : ℝ) ((∑ i ∈ Finset.range k, w i * i * i : ℕ) : ℝ)
  (1024 * ((∑ i ∈ Finset.range k, w i * (i * i * i / 1024) : ℕ) : ℝ))
def primI (w : ℕ → ℕ) (k : ℕ) : ℝ := ((∑ i ∈ Finset.range k, w i : ℕ) : ℝ) + ((5 * w k + w (k + 1) : ℕ) : ℝ) / 6
def knot (w : ℕ → ℕ) (k : ℕ) : ℝ := ((w k + w (k + 1) : ℕ) : ℝ) / 2

section width
variable [Wd]
def nn : ℕ := nc * mm
def rn : ℝ := nn
def lI : ℕ := (nc + 9) / 4
def pw (k : ℕ) : ℝ := (sig * nc) ^ k / k.factorial
def epsT : ℝ := k5 * pw 5
def epsG : ℝ := 2 / sig * epsT
def productN (z w : ℕ → ℕ) (j : ℕ) : ℕ := prodN (av3 (fR (z j)) (fR (z (j + 1))) (fC (z j))) (midN w ((nn - 1 - j) / mm) (2 * ((nn - 1 - j) % mm) + 1))
  (DN (w ((nn - 1 - j) / mm + 1)) (w ((nn - 1 - j) / mm + 2)) (w ((nn - 1 - j) / mm + 3))) (fR (z j)) (fR (z (j + 1)))

section map
variable (m f : ℝ) (bk : ℕ)
def base : ℕ := uinfo bk nc / 1024
def ulen : ℕ := uinfo bk nc % 1024
def lgT (k : ℕ) : ℝ := if k = 0 then lg m (m * sin (x0 bk + f)) else FL m k (x0 bk + f) * pw k
def anT (k : ℕ) : ℝ := if k = 0 then ang (m * sin (x0 bk + f)) (m * cos (x0 bk + f)) else FA m k (x0 bk + f) * pw k
def gT (k : ℕ) : ℝ := 2 / sig * anT m f bk k +
  if k = 0 then (x0 bk + 2 * f) / sig + ((2 * LL : ℕ) : ℝ) - base bk else ((if k = 1 then nc else 0 : ℕ) : ℝ)
def posW : ℕ := upos0 bk nn (gT m f bk 0) (gT m f bk 2) (gT m f bk 3)
def q0 : ℕ := 9007199254740992 + posW m f bk / 1073741824 * 524288
def q1 : ℕ := upos1 bk nn (gT m f bk 1) (gT m f bk 3)
def q2 : ℕ := posW m f bk % 1073741824
def q3 : ℕ := 536870912
def posT (j : ℕ) : ℕ := posN (q0 m f bk) (q1 m f bk) (q2 m f bk) (q3) j
def yT : ℝ := gmap m f (x0 bk + sig * nc) / sig + ((2 * LL : ℕ) : ℝ) - base bk
def jT : ℕ := ufloor (gT m f bk 0) 1
def kT : ℕ := ufloor (yT m f bk) (iN (posT m f bk nn))
def dlT : ℝ := posBound rn epsG (q0 m f bk) (q1 m f bk) (q2 m f bk) (q3) (gT m f bk 0) (gT m f bk 1) (gT m f bk 2) (gT m f bk 3) (gT m f bk 4)
def omT : ℝ := oscBound rn (gT m f bk 2) (gT m f bk 3) (gT m f bk 4) epsG
def OkT : Prop := 2 * nn * q3 ≤ q1 m f bk ∧ q1 m f bk + 2 * nn * q2 m f bk ≤ 9007199254740992 ∧
  iN (posT m f bk nn) + 3 ≤ 4 * ulen bk ∧ ulen bk ≤ WL ∧ jT m f bk ≤ gT m f bk 0 ∧ gT m f bk 0 ≤ ((jT m f bk + 1 : ℕ) : ℝ) ∧
  kT m f bk ≤ yT m f bk ∧ yT m f bk ≤ ((kT m f bk + 1 : ℕ) : ℝ) ∧ kT m f bk < 4 * ulen bk ∧ jT m f bk < 4 * ulen bk
instance : Decidable (OkT m f bk) := instDecidableAnd
def w3T : ℝ := -(mm * (sig * sig * sig * FA m 4 (f - sig * base bk) / 3))
def primT (w : ℕ → ℕ) (y : ℝ) (k : ℕ) : ℝ := primW (mm * (1 + 2 * FA m 1 (f - sig * base bk))) (-(mm * (2 * sig * FA m 2 (f - sig * base bk))))
  (mm * (sig * sig * FA m 3 (f - sig * base bk))) (w3T m f bk) w y k
def intT (w : ℕ → ℕ) : ℝ := primT m f bk w (yT m f bk) (kT m f bk) - primT m f bk w (gT m f bk 0) (jT m f bk)
end map

def perS (s : ℕ → ℝ) (k : ℕ) : ℝ := s k / ((nc ^ k : ℕ) : ℝ)
def want (s : ℕ → ℝ) (k : ℕ) : ℝ :=
  if k = 0 then (perS s 0 - 1.5 * perS s 1 + 2 * perS s 2 - 2.25 * perS s 3 + Numerics.lift) * 655360000 - 1099511627776
  else if k = 1 then (perS s 1 - 3 * perS s 2 + 6 * perS s 3) * 655360000 + 2251799813685248
  else if k = 2 then (perS s 2 - 4.5 * perS s 3) * 2684354560000 + 9007199254740992 else perS s 3 * 5497558138880000 + 70368744177664
def got (s : ℕ → ℝ) (k : ℕ) : ℕ := usmooth k (want s k)
def miss (s : ℕ → ℝ) (k : ℕ) : ℝ := |want s k - got s k|
def eyF (s : ℕ → ℝ) : ℝ := (miss s 0 + ((nc + 3 : ℕ) : ℝ) * (miss s 1 + 1 + ((nc + 3 : ℕ) : ℝ) * (miss s 2 + 1 + ((nc + 3 : ℕ) : ℝ) * miss s 3 / 2048) / 4096)) / 655360000 + errY
def enF (s : ℕ → ℝ) (es dl : ℝ) : ℝ := eyF s + |s 4| + es + |perS s 3| + pB * (OE * dl) + errN
def edF (s : ℕ → ℝ) (es dl om : ℝ) : ℝ := oscBound rn 0 (s 3) (s 4) es + (2 * eyF s + 3 * |perS s 3| * nc) / ((mm * mm : ℕ) : ℝ) +
  pB * (((OE + 98304 : ℕ) : ℝ) * om + 147456 * dl) + errC
def YF (s : ℕ → ℝ) (wA wI : ℕ → ℕ) (k : ℕ) : ℕ := YN (got s 0) (got s 1) (got s 2) (got s 3) (wA k) (wA (k + 1)) (wI k) k
def smF (bk : ℕ) (src : ℕ → ℝ) (γ oI tI oA tA oB tB : ℝ) (k : ℕ) : ℝ := pB * (src k / unit + tB * gT mB fB bk k) +
  if k = 0 then pA * (oA + tA * (1.5 + eps)) + pB * (oB + tB / 2) - (oI + 1.5 * tI) - γ / unit else if k = 1 then (pA * tA - tI) * nc else 0
def esF (tB : ℝ) : ℝ := pB * (epsT / unit + |tB| * epsG)
def meanF (bk : ℕ) (s : ℕ → ℝ) (wI wA wB : ℕ → ℕ) : ℝ := rn * (s 0 + s 1 / 2 + s 2 / 3 + s 3 / 4 + s 4 / 5) + pB * intT mB fB bk wB +
  mm * (pA * (primI wA (nc + 1) - primI wA 1 + eps * (knot wA (nc + 1) - knot wA 1)) - (primI wI (nc + 1) - primI wI 1))
def meanE (bk : ℕ) (es : ℝ) : ℝ := rn * es / 6 + pB * (epsW + XM * ((4 * WL : ℕ) : ℝ) * 2048 * |w3T mB fB bk|) + pA * (((2 * mm : ℕ) : ℝ) * (OE * eps ^ 2))
def pairV (z w : ℕ → ℕ) : ℝ := (((∑ j ∈ Finset.range nn, productN z w j : ℕ) : ℝ) - rn * 1266637395197952) / 196608
def pairE (z w : ℕ → ℕ) (en ed : ℝ) : ℝ := rn * (1 / 196608 + 16384 / mm * (en / 6 + ed / 12)) + (en + ed / 3) * ((mm * ∑ k ∈ Finset.range nc, slopeN w k : ℕ) : ℝ) +
  mu * ((∑ k ∈ Finset.range nc, bendN w k : ℕ) : ℝ) / ((24 * mm : ℕ) : ℝ) + ((∑ j ∈ Finset.range nn, fK (z j) * fK (z j) : ℕ) : ℝ) / (1474560 * mu)

section chain
variable (st : ℕ → ℕ) (first mirror pick one : ℕ)
def infI (r : ℕ) : ℕ := 1024 * (st r + LL - 1) + lI
def infB (r : ℕ) : ℕ := uinfo (st (first + r)) nc
section comp
variable (c : ℕ) (rd : (ℕ → ℕ) → ℕ → ℕ → ℕ → ℕ) (src : ℕ → ℕ → ℝ) (γ : ℝ)
def smB (r k : ℕ) : ℝ := smF (st (first + r)) (src (st (first + r))) γ (oW (infI st) SI c (first + r)) (tW (infI st) SI c (first + r))
  (oW (infI st) SI c (first + (r + 1))) (tW (infI st) SI c (first + (r + 1))) (oW (infB st first) SB c r) (tW (infB st first) SB c r) k
def enB (r : ℕ) : ℝ := enF (smB st first c src γ r) (esF (tW (infB st first) SB c r)) (dlT mB fB (st (first + r)))
def edB (r : ℕ) : ℝ := edF (smB st first c src γ r) (esF (tW (infB st first) SB c r)) (dlT mB fB (st (first + r))) (omT mB fB (st (first + r)))
def YB (e : ℕ) : ℕ := if e % (2 * SI) < nc + 4 then
  YF (smB st first c src γ (e / (2 * SI))) (rd (infI st) SI (first + (e / (2 * SI) + 1))) (rd (infI st) SI (first + e / (2 * SI))) (e % (2 * SI)) else 0
def cellB (e : ℕ) : ℕ := if e % SC < nn + 1 then
  cellN (fun k => YB st first c rd src γ (e / SC * (2 * SI) + k)) (rd (infB st first) SB (e / SC)) (posT mB fB (st (first + e / SC))) (e % SC) else 1
def nrmB : ℝ := 1.004 * ((∑ j ∈ Finset.range nn, (formF (fun i => cellB st first c rd src γ (pick * SC + j + i * (one * SC)))
  (fun i => cellB st first c rd src γ (pick * SC + j + i * (one * SC) + 1)) / 1048576 + 1) : ℕ) : ℝ) / 9216 + rn * noise
def OkB : Prop := (∀ e, e < 32 * SC → 0 < cellB st first c rd src γ e) ∧ ∀ r, r < 32 → enB st first c src γ r ≤ EN ∧ edB st first c src γ r ≤ ED
instance : Decidable (OkB st first c rd src γ) := instDecidableAnd
end comp
def valB (r : ℕ) : ℝ := (flat + tW (infI st) SI 1 (mirror - r)) *
  meanF (st (first + r)) (smB st first 0 (lgT mB fB) shift0 r) (uW (infI st) SI (first + r)) (uW (infI st) SI (first + (r + 1))) (uW (infB st first) SB r) +
  pairV (fun j => cellB st first 0 uW (lgT mB fB) shift0 (r * SC + j)) (vW (infI st) SI (mirror - r))
def errB (r : ℕ) : ℝ := |flat + tW (infI st) SI 1 (mirror - r)| * meanE (st (first + r)) (esF (tW (infB st first) SB 0 r)) +
  pairE (fun j => cellB st first 0 uW (lgT mB fB) shift0 (r * SC + j)) (vW (infI st) SI (mirror - r)) (enB st first 0 (lgT mB fB) shift0 r) (edB st first 0 (lgT mB fB) shift0 r)
def comp0 : ℝ := if OkB st first 0 uW (lgT mB fB) shift0 then pack (∑ i ∈ Finset.range 32, valB st first mirror (pick + i * one))
  (∑ i ∈ Finset.range 32, errB st first mirror (pick + i * one) + weight * nrmB st first pick one 0 uW (lgT mB fB) shift0) else -1
def comp1 : ℝ := if OkB st first 1 vW (anT mB fB) shift1 then pack 0 (weight * nrmB st first pick one 1 vW (anT mB fB) shift1) else -1
def halfF : ℝ := if 0 < comp0 st first mirror pick one ∧ 0 < comp1 st first pick one ∧ ∀ r, r < 32 → rowW (infB st first) SB r = 1 ∧
    2 * omT mB fB (st (first + r)) + 3 * dlT mB fB (st (first + r)) ≤ 0.5 ∧ OkT mB fB (st (first + r))
  then comp0 st first mirror pick one + comp1 st first pick one else -1
end chain

def startF (s r : ℕ) : ℕ := (if r < 33 then s + r * sh else LL - (s + 31 * sh + nc) % LL + (r - 33) * sh) % LL
def groupF (st : ℕ → ℕ) (one : ℕ) : ℝ := if 0 < halfF st 0 64 0 one ∧ 0 < halfF st 33 31 (31 - 31 * one) one ∧ lI < 1024 ∧ nn < SC ∧
  ∀ r, r < 66 → rowW (infI st) SI r = 1 then halfF st 0 64 0 one + halfF st 33 31 (31 - 31 * one) one else -1
end width

section
open Lean Elab Tactic Meta

/-- Turns a proof of `a = b` into one of `a = c`, and leaves it to the kernel to see that `b` is `c`. -/
meta def retarget (h b c : Expr) : MetaM Expr := do
  let ty ← inferType c
  let some (_, a, _) := (← inferType h).eq? | throwError "not an equation"
  return mkApp6 (mkConst ``Eq.trans [1]) ty a b c h (← mkExpectedTypeHint (← mkEqRefl b) (← mkEq b c))

/-- Replaces each `let` by the next term of the list if it has that name, and otherwise by its value.  Also returns a proof of equality. -/
meta partial def nameLets (e : Expr) : StateT (List (Name × Term)) TacticM (Expr × Expr) := do
  match e with
  | .letE n ty v b _ =>
    let (v', h) ← nameLets v
    let mut t := v'
    if let (m, s) :: rest ← get then
      if m == n then
        set rest
        t ← instantiateMVars (← elabTermEnsuringType s ty)
    let b' := b.instantiateBetaRevRange 0 1 #[t]
    let (r, k) ← nameLets b'
    let β ← inferType r
    return (r, mkApp6 (mkConst ``Eq.trans [1]) β e b' r (mkApp6 (mkConst ``congrArg [1, 1]) ty β v t (.lam n ty b .default) (← retarget h v' t)) k)
  | .lam n ty b _ => withLocalDeclD n ty fun x => do
    let (r, k) ← nameLets (b.instantiate1 x)
    let f ← mkLambdaFVars #[x] r
    return (f, mkApp5 (mkConst ``funext [1, 1]) ty (.lam n ty (← inferType r) .default) e f (← mkLambdaFVars #[x] k))
  | _ =>
    if let .const (.str `Numerics s) _ := e.getAppFn then
      if s.startsWith "form" then
        let e' := (← getConstInfo e.getAppFn.constName!).value!.beta e.getAppArgs
        let (r, k) ← nameLets e'
        return (r, mkApp6 (mkConst ``Eq.trans [1]) (← inferType r) e e' r (← retarget (← mkEqRefl e) e e') k)
    return (e, ← mkEqRefl e)

syntax naming := ident " := " term
elab "name_lets " "[" names:naming,* "]" : tactic => withMainContext do
  let g ← getMainGoal
  let some (_, a, c) := (← instantiateMVars (← g.getType)).eq? | throwError "not an equation"
  let ((r, h), _) ← (nameLets ((← getConstInfo a.getAppFn.constName!).value!.beta a.getAppArgs)).run
    (names.getElems.toList.map fun s => (s.raw[0].getId, ⟨s.raw[2]⟩))
  g.assign (← retarget h r c)
end

lemma group_eq [Wd] (s one : ℕ) : Numerics.group nc s one = groupF (startF s) one := by
  name_lets [nn := nn, rn := rn, lI := lI, pw := pw, epsT := epsT, epsG := epsG, start := startF s, infI := infI (startF s),
    HI := HW (infI (startF s)) SI, EI := EW (infI (startF s)) SI, fineI := fineW (infI (startF s)) SI, levelI := levelW (infI (startF s)) SI,
    trendI := trendW (infI (startF s)) SI, WI := WW (infI (startF s)) SI, rowI := rowW (infI (startF s)) SI, infB := infB (startF s) first,
    HB := HW (infB (startF s) first) SB, EB := EW (infB (startF s) first) SB, fineB := fineW (infB (startF s) first) SB,
    levelB := levelW (infB (startF s) first) SB, trendB := trendW (infB (startF s) first) SB, WB := WW (infB (startF s) first) SB,
    rowB := rowW (infB (startF s) first) SB, an := fun r => anT mB fB (startF s (first + r)), g := fun r => gT mB fB (startF s (first + r)),
    pos0 := fun r => posW mB fB (startF s (first + r)), pos1 := fun r => q1 mB fB (startF s (first + r)),
    dl := fun r => dlT mB fB (startF s (first + r)), om := fun r => omT mB fB (startF s (first + r)), yB := fun r => yT mB fB (startF s (first + r)),
    jB := fun r => jT mB fB (startF s (first + r)), kB := fun r => kT mB fB (startF s (first + r)),
    sm := smB (startF s) first 0 (lgT mB fB) shift0, per := fun r => perS (smB (startF s) first 0 (lgT mB fB) shift0 r),
    want := fun r => want (smB (startF s) first 0 (lgT mB fB) shift0 r), ey := fun r => eyF (smB (startF s) first 0 (lgT mB fB) shift0 r),
    en := enB (startF s) first 0 (lgT mB fB) shift0, ed := edB (startF s) first 0 (lgT mB fB) shift0, Y := YB (startF s) first 0 uW (lgT mB fB) shift0,
    cell := cellB (startF s) first 0 uW (lgT mB fB) shift0, nrm := nrmB (startF s) first pick one 0 uW (lgT mB fB) shift0,
    val := valB (startF s) first mirror, err := errB (startF s) first mirror, comp0 := fun _ => comp0 (startF s) first mirror pick one,
    sm := smB (startF s) first 1 (anT mB fB) shift1, per := fun r => perS (smB (startF s) first 1 (anT mB fB) shift1 r),
    want := fun r => want (smB (startF s) first 1 (anT mB fB) shift1 r), ey := fun r => eyF (smB (startF s) first 1 (anT mB fB) shift1 r),
    en := enB (startF s) first 1 (anT mB fB) shift1, ed := edB (startF s) first 1 (anT mB fB) shift1, Y := YB (startF s) first 1 vW (anT mB fB) shift1,
    cell := cellB (startF s) first 1 vW (anT mB fB) shift1, nrm := nrmB (startF s) first pick one 1 vW (anT mB fB) shift1,
    comp1 := fun _ => comp1 (startF s) first pick one, half := fun first mirror pick => halfF (startF s) first mirror pick one]

/-! ## The integer arithmetic on one cell -/
attribute [local irreducible] LH sh mm OE XM WL SI SB SC beta NG NW qa qb pa pb ep Numerics.em cs wid0 wid1 hgt0 hgt1 foot
  usmooth uinfo uhigh ulow ulevel utrend umix uhalf ufull uceil ufloor upos0 upos1 shift0 shift1

structure Hyp : Prop where
  (hk : 0 < wave) (hs : 0 < scale) (hq : 0 < pA) (hp : 0 < pB) (aA : ea 0 ≠ 0) (aB : ea stren ≠ 0) (hA : |mA| < 1) (hB : |mB| < 1)
  (hu : 0 < unit) (hκ0 : 0 < kappa0) (hκ1 : kappa + 2 * edge < 1) (hΩ : 0 < omg) (hμ : 0 < mu) (hbig : 0 < big) (htick : 0 < tick)
  (hβ : 1 / 8 + 1 / (omg * omg) ≤ (beta : ℝ) / 12)
  (hLH : 0 < LH) (m0 : 0 < mm) (hNG : 0 < NG) (hOE : OE ≤ 4194304) (hXM : XM ≤ 1073741824) (hpa : pB * 10000 ≤ ((pa + 1 : ℕ) : ℝ))
  (he0 : 0 < edge0) (he1 : 2 * edge < pA) (hε : |eps| < 1) (hep : ep + Numerics.em ≤ 1073741824)
  (ka0 : ka 0 = 256) (ka1 : ∀ i, i < 32 → 32 ≤ ka i ∧ ka i ≤ 256)
  (ku0 : ∀ i, i < 31 → 0 < kg i ∧ ks i ^ 2 * kg i / edge0 ≤ ku i ∧ edge0 * (1 / kg i - 1) ≤ kh i) (kh1 : 0 < kh 31) (ku1 : ks 31 ^ 2 / kh 31 ≤ ku 31)

lemma Hyp.mr (H : Hyp) : (0 : ℝ) < mm := Nat.cast_pos.2 H.m0
lemma pA_eq : pA = 1 - pB := rfl

lemma cast_div (a b : ℕ) : ∃ e : ℝ, 0 ≤ e ∧ e ≤ 1 ∧ ((a / b : ℕ) : ℝ) = a / b - e := by
  refine ⟨a / b - (a / b : ℕ), sub_nonneg.2 Nat.cast_div_le, ?_, by ring⟩
  have := Nat.lt_floor_add_one ((a : ℝ) / b)
  rw [Nat.floor_div_eq_div] at this; linarith

lemma cast_dist (a b : ℕ) : (dist' a b : ℝ) = |(a : ℝ) - b| := by
  rw [dist', Nat.cast_sub (by omega), ← max_sub_min_eq_abs']; push_cast; linarith [min_add_max (a : ℝ) b]

lemma abs_mul_le {a b A B : ℝ} (h : |a| ≤ A) (k : |b| ≤ B) : |a * b| ≤ A * B := by
  rw [abs_mul]; exact mul_le_mul h k (abs_nonneg _) ((abs_nonneg _).trans h)

lemma Ok3.real {a b c : ℕ} (h : Ok3 a b c) : (a : ℝ) ≤ XM ∧ (b : ℝ) ≤ XM ∧ (c : ℝ) ≤ XM ∧ |(b : ℝ) - a| ≤ OE ∧ |(c : ℝ) - b| ≤ OE ∧
    |(a : ℝ) + c - 2 * b| ≤ 16384 ∧ (DN a b c : ℝ) = 16384 + (a + c - 2 * b) ∧ DN a b c ≤ 32768 := by
  obtain ⟨-, -, -, h1, h2, h3, h4, h5, h6, h7, h8, h9⟩ := h
  --> h1 : a ≤ XM;  h2 : b ≤ XM;  h3 : c ≤ XM;  h4 : b ≤ OE + a;  h5 : a ≤ OE + b;  h6 : c ≤ OE + b
  --> h7 : b ≤ OE + c;  h8 : a + c ≤ 16384 + 2 * b;  h9 : 2 * b ≤ 16384 + (a + c)
  have : DN a b c ≤ 32768 := by unfold DN; /-> ⊢ 16384 + (a + c) - 2 * b ≤ 32768 -/ omega
  have e : (DN a b c : ℝ) = 16384 + (a + c - 2 * b) := by rw [DN, Nat.cast_sub h9]; push_cast; /-> ⊢ 16384 + (↑a + ↑c) - 2 * ↑b = 16384 + (↑a + ↑c - 2 * ↑b) -/ ring
  rify at h1 h2 h3 h4 h5 h6 h7 h8 h9
  --> h1 : ↑a ≤ ↑XM;  h2 : ↑b ≤ ↑XM;  h3 : ↑c ≤ ↑XM;  h4 : ↑b ≤ ↑OE + ↑a;  h5 : ↑a ≤ ↑OE + ↑b
  --> h6 : ↑c ≤ ↑OE + ↑b;  h7 : ↑b ≤ ↑OE + ↑c;  h8 : ↑a + ↑c ≤ 16384 + 2 * ↑b
  --> h9 : 2 * ↑b ≤ 16384 + (↑a + ↑c)
  refine ⟨h1, h2, h3, ?_, ?_, ?_, e, this⟩ <;> exact abs_le.2 ⟨by linarith, by linarith⟩

/-- The table `w` holds the coefficients of the first `N` cells of `c`. -/
def Good (c : ℤ → ℝ) (w : ℕ → ℕ) (N : ℕ) : Prop :=
  ∀ k : ℕ, k < N → c k = w k ∧ c (k + 1) = w (k + 1) ∧ c (k + 2) = w (k + 2) ∧ Ok3 (w k) (w (k + 1)) (w (k + 2))

section good
variable {c : ℤ → ℝ} {w : ℕ → ℕ} {N : ℕ} (G : Good c w N)
include G

lemma Good.bounds {y : ℝ} (h0 : 0 ≤ y) (h1 : y < N) : |sp c y| ≤ XM ∧ |sp' c y| ≤ OE ∧ |d2 c ⌊y⌋| ≤ 16384 := by
  obtain ⟨e0, e1, e2, ok⟩ := G ⌊y⌋₊ ((Nat.floor_lt h0).2 h1)
  --> e0 : c ↑⌊y⌋₊ = ↑(w ⌊y⌋₊);  e1 : c (↑⌊y⌋₊ + 1) = ↑(w (⌊y⌋₊ + 1));  e2 : c (↑⌊y⌋₊ + 2) = ↑(w (⌊y⌋₊ + 2))
  --> ok : Ok3 (w ⌊y⌋₊) (w (⌊y⌋₊ + 1)) (w (⌊y⌋₊ + 2))
  obtain ⟨a, b, d, u, v, z, -⟩ := ok.real
  --> a : ↑(w ⌊y⌋₊) ≤ ↑XM;  b : ↑(w (⌊y⌋₊ + 1)) ≤ ↑XM;  d : ↑(w (⌊y⌋₊ + 2)) ≤ ↑XM
  --> u : |↑(w (⌊y⌋₊ + 1)) - ↑(w ⌊y⌋₊)| ≤ ↑OE;  v : |↑(w (⌊y⌋₊ + 2)) - ↑(w (⌊y⌋₊ + 1))| ≤ ↑OE
  --> z : |↑(w ⌊y⌋₊) + ↑(w (⌊y⌋₊ + 2)) - 2 * ↑(w (⌊y⌋₊ + 1))| ≤ 16384
  have f0 := sub_nonneg.2 (Nat.floor_le h0)
  --> f0 : 0 ≤ y - ↑⌊y⌋₊
  have f1 : 0 ≤ 1 - (y - ⌊y⌋₊) := by linarith [Nat.lt_floor_add_one y]
  simp only [sp, sp', pc, pc', d2, ← Int.natCast_floor_eq_floor h0, e0, e1, e2, Int.cast_natCast]
  --> ⊢ |(↑(w ⌊y⌋₊) + ↑(w (⌊y⌋₊ + 1))) / 2 + (↑(w (⌊y⌋₊ + 1)) - ↑(w ⌊y⌋₊)) * (y - ↑⌊y⌋₊) + (↑(w ⌊y⌋₊) + ↑(w (⌊y⌋₊ + 2)) - 2 * ↑(w (⌊y⌋₊ + 1))) / 2 * (y - ↑⌊y⌋₊) ^ 2| ≤ ↑XM ∧ |↑(w (⌊y⌋₊ + 1)) - ↑(w ⌊y⌋₊) + (↑(w ⌊y⌋₊) + ↑(w (⌊y⌋₊ + 2)) - 2 * ↑(w (⌊y⌋₊ + 1))) * (y - ↑⌊y⌋₊)| ≤ ↑OE ∧ |↑(w ⌊y⌋₊) + ↑(w (⌊y⌋₊ + 2)) - 2 * ↑(w (⌊y⌋₊ + 1))| ≤ 16384
  generalize y - ⌊y⌋₊ = f at *
  --> f : ℝ;  f0 : 0 ≤ f;  f1 : 0 ≤ 1 - f
  --> ⊢ |(↑(w ⌊y⌋₊) + ↑(w (⌊y⌋₊ + 1))) / 2 + (↑(w (⌊y⌋₊ + 1)) - ↑(w ⌊y⌋₊)) * f + … * f ^ 2| ≤ ↑XM ∧ |↑(w (⌊y⌋₊ + 1)) - ↑(w ⌊y⌋₊) + … * f| ≤ ↑OE ∧ …
  generalize w ⌊y⌋₊ = A at *; generalize w (⌊y⌋₊ + 1) = B at *; generalize w (⌊y⌋₊ + 2) = D at *
  --> A : ℕ;  e0 : c ↑⌊y⌋₊ = ↑A;  a : ↑A ≤ ↑XM;  B : ℕ;  e1 : c (↑⌊y⌋₊ + 1) = ↑B;  b : ↑B ≤ ↑XM
  --> u : |↑B - ↑A| ≤ ↑OE;  D : ℕ;  e2 : c (↑⌊y⌋₊ + 2) = ↑D;  d : ↑D ≤ ↑XM;  v : |↑D - ↑B| ≤ ↑OE
  --> ok : Ok3 A B D;  z : |↑A + ↑D - 2 * ↑B| ≤ 16384
  --> ⊢ |(↑A + ↑B) / 2 + (↑B - ↑A) * f + (↑A + ↑D - 2 * ↑B) / 2 * f ^ 2| ≤ ↑XM ∧ |↑B - ↑A + (↑A + ↑D - 2 * ↑B) * f| ≤ ↑OE ∧ |↑A + ↑D - 2 * ↑B| ≤ 16384
  rw [abs_le] at u v
  --> u : -↑OE ≤ ↑B - ↑A ∧ ↑B - ↑A ≤ ↑OE;  v : -↑OE ≤ ↑D - ↑B ∧ ↑D - ↑B ≤ ↑OE
  refine ⟨?_, abs_le.2 ⟨by linear_combination (1 - f) * u.1 + f * v.1, by linear_combination (1 - f) * u.2 + f * v.2⟩, z⟩
  --> ⊢ |(↑A + ↑B) / 2 + (↑B - ↑A) * f + (↑A + ↑D - 2 * ↑B) / 2 * f ^ 2| ≤ ↑XM
  rw [show ((A : ℝ) + B) / 2 + (B - A) * f + (A + D - 2 * B) / 2 * f ^ 2 = A * ((1 - f) ^ 2 / 2) + B * (1 / 2 + f * (1 - f)) + D * (f ^ 2 / 2) by ring,
    abs_of_nonneg (by positivity)]
  --> ⊢ ↑A * ((1 - f) ^ 2 / 2) + ↑B * (1 / 2 + f * (1 - f)) + ↑D * (f ^ 2 / 2) ≤ ↑XM
  grw [a, b, d]; /-> ⊢ ↑XM * ((1 - f) ^ 2 / 2) + ↑XM * (1 / 2 + f * (1 - f)) + ↑XM * (f ^ 2 / 2) ≤ ↑XM -/ linarith

lemma Good.lip {x y : ℝ} (hx : x ∈ Ico (0 : ℝ) N) (hy : y ∈ Ico (0 : ℝ) N) :
    |sp c y - sp c x| ≤ OE * |y - x| ∧ |sp' c y - sp' c x| ≤ 16384 * |y - x| := by
  wlog h : x ≤ y generalizing x y
  --> this : ∀ {x y : ℝ}, x ∈ Ico 0 ↑N → y ∈ Ico 0 ↑N → x ≤ y → |sp c y - sp c x| ≤ ↑OE * |y - x| ∧ |sp' c y - sp' c x| ≤ 16384 * |y - x|
  --> h : ¬x ≤ y
  · simpa only [abs_sub_comm] using this hy hx (by linarith)
  --> h : x ≤ y
  rw [abs_of_nonneg (sub_nonneg.2 h)]
  --> ⊢ |sp c y - sp c x| ≤ ↑OE * (y - x) ∧ |sp' c y - sp' c x| ≤ 16384 * (y - x)
  have B := fun z (hz : z ∈ Ico x y) => G.bounds (hx.1.trans hz.1) (hz.2.trans hy.2)
  --> B : ∀ z ∈ Ico x y, |sp c z| ≤ ↑XM ∧ |sp' c z| ≤ ↑OE ∧ |d2 c ⌊z⌋| ≤ 16384
  exact ⟨norm_image_sub_le_of_norm_deriv_right_le_segment (sp_cont c).continuousOn (fun z _ => (sp_deriv c z).hasDerivWithinAt) (fun z hz => (B z hz).2.1) y ⟨h, le_rfl⟩,
    norm_image_sub_le_of_norm_deriv_right_le_segment (sp'_cont c).continuousOn (fun z _ => glue_right (pc'_glue c) (pc'_deriv c _ z)) (fun z hz => (B z hz).2.2) y ⟨h, le_rfl⟩⟩

/-- The derivative of a spline composed with a nearly affine map. -/
lemma Good.bub {g g' : ℝ → ℝ} (hg : ∀ t, HasDerivAt g (g' t) t) {k : ℕ} {f l s δ ω : ℝ} (k0 : 1 ≤ k) (k1 : k + f + l + 1 < N)
    (f0 : 0 ≤ f) (f1 : f ≤ 1) (l0 : 0 ≤ l) (l1 : l ≤ 1) (s0 : 0 ≤ s) (s1 : s ≤ 1) (hs : l * s = max (f + l - 1) 0)
    (h0 : |g 0 - (k + f)| ≤ δ) (h1 : |g 1 - (k + f + l)| ≤ δ) (ho : ∀ t ∈ Icc (0 : ℝ) 1, |g' t - g' 0| ≤ ω) (hη : 2 * ω + 3 * δ ≤ 1) :
    Bub (fun t => sp' c (g t) * g' t) (l ^ 2 * d2 c k + (d2 c (k + 1) - d2 c k) * l ^ 2 * (s ^ 2 * (3 - 2 * s)))
      (|d2 c (k + 1) - d2 c k| * (l * s * (l - l * s))) (OE * ω + 49152 * (2 * ω + 3 * δ)) := by
  refine ((Bub.line (l ^ 2 * d2 c k)).add (Bub.ramp s0 s1) ((d2 c (k + 1) - d2 c k) * l ^ 2)).weaken (sp' c (k + f) * g' 0)
    (OE * ω + 49152 * (2 * ω + 3 * δ)) 0 (fun t ht => ?_) (by simp) (by rw [abs_mul, abs_sq]; linarith) (by simp)
  --> t : ℝ;  ht : t ∈ Icc 0 1
  --> ⊢ |sp' c (g t) * g' t - (l ^ 2 * d2 c ↑k * t + (d2 c (↑k + 1) - d2 c ↑k) * l ^ 2 * max (t - (1 - s)) 0) - sp' c (↑k + f) * g' 0| ≤ ↑OE * ω + 49152 * (2 * ω + 3 * δ)
  have k0' : (1 : ℝ) ≤ k := by exact_mod_cast k0
  have mv : ∀ t ∈ Icc (0 : ℝ) 1, |g t - g' 0 * t - (g 0 - g' 0 * 0)| ≤ ω * (t - 0) :=
    norm_image_sub_le_of_norm_deriv_le_segment' (f := fun t => g t - g' 0 * t) (fun t _ => ((hg t).fun_sub ((hasDerivAt_id' t).const_mul _)).hasDerivWithinAt)
      fun t ht => by simpa using ho t ⟨ht.1, ht.2.le⟩
  have m1 := abs_le.1 (mv 1 (by simp)); have mt := abs_le.1 (mv t ht); have ot := abs_le.1 (ho t ht)
  --> m1 : -(ω * (1 - 0)) ≤ g 1 - g' 0 * 1 - (g 0 - g' 0 * 0) ∧ g 1 - g' 0 * 1 - (g 0 - g' 0 * 0) ≤ ω * (1 - 0)
  --> mt : -(ω * (t - 0)) ≤ g t - g' 0 * t - (g 0 - g' 0 * 0) ∧ g t - g' 0 * t - (g 0 - g' 0 * 0) ≤ ω * (t - 0)
  --> ot : -ω ≤ g' t - g' 0 ∧ g' t - g' 0 ≤ ω
  have ω0 : 0 ≤ ω := by linarith
  have t0 := ht.1; have t1 := ht.2
  --> t0 : 0 ≤ t;  t1 : t ≤ 1
  rw [abs_le] at h0 h1
  --> h0 : -δ ≤ g 0 - (↑k + f) ∧ g 0 - (↑k + f) ≤ δ;  h1 : -δ ≤ g 1 - (↑k + f + l) ∧ g 1 - (↑k + f + l) ≤ δ
  have lt0 := mul_nonneg l0 t0
  --> lt0 : 0 ≤ l * t
  have lt1 := mul_le_of_le_one_right l0 t1
  --> lt1 : l * t ≤ l
  have ωt := mul_le_of_le_one_right ω0 t1
  --> ωt : ω * t ≤ ω
  have a1 := abs_le.1 (abs_mul_le (a := g' 0 - l) (A := ω + 2 * δ) (abs_le.2 ⟨by linarith, by linarith⟩) ((abs_of_nonneg t0).trans_le t1))
  --> a1 : -((ω + 2 * δ) * 1) ≤ (g' 0 - l) * t ∧ (g' 0 - l) * t ≤ (ω + 2 * δ) * 1
  have a2 : |g t - (k + f + l * t)| ≤ 2 * ω + 3 * δ := abs_le.2 ⟨by linarith, by linarith⟩
  have a3 : |g' t - l| ≤ 2 * ω + 3 * δ := abs_le.2 ⟨by linarith, by linarith⟩
  have a2' := abs_le.1 a2
  --> a2' : -(2 * ω + 3 * δ) ≤ g t - (↑k + f + l * t) ∧ g t - (↑k + f + l * t) ≤ 2 * ω + 3 * δ
  have r0 : k + f ∈ Ico (0 : ℝ) N := ⟨by linarith, by linarith⟩
  have r1 : k + f + l * t ∈ Ico (0 : ℝ) N := ⟨by linarith, by linarith⟩
  have r2 : g t ∈ Ico (0 : ℝ) N := ⟨by linarith, by linarith⟩
  have a4 : |g t - (k + f)| ≤ 2 := abs_le.2 ⟨by linarith, by linarith⟩
  have b1 := abs_le.1 (abs_mul_le (G.bounds r0.1 r0.2).2.1 (ho t ht))
  --> b1 : -(↑OE * ω) ≤ sp' c (↑k + f) * (g' t - g' 0) ∧ sp' c (↑k + f) * (g' t - g' 0) ≤ ↑OE * ω
  have b2 := abs_le.1 (abs_mul_le ((G.lip r0 r2).2.trans (mul_le_mul_of_nonneg_left a4 (by norm_num))) a3)
  --> b2 : -(16384 * 2 * (2 * ω + 3 * δ)) ≤ (sp' c (g t) - sp' c (↑k + f)) * (g' t - l) ∧ (sp' c (g t) - sp' c (↑k + f)) * (g' t - l) ≤ 16384 * 2 * (2 * ω + 3 * δ)
  have b3 := abs_le.1 (abs_mul_le ((G.lip r1 r2).2.trans (mul_le_mul_of_nonneg_left a2 (by norm_num))) ((abs_of_nonneg l0).trans_le l1))
  --> b3 : -(16384 * (2 * ω + 3 * δ) * 1) ≤ (sp' c (g t) - sp' c (↑k + f + l * t)) * l ∧ (sp' c (g t) - sp' c (↑k + f + l * t)) * l ≤ 16384 * (2 * ω + 3 * δ) * 1
  have e1 : l * max (t - (1 - s)) 0 = max (f + l * t - 1) 0 := by
    rw [mul_max_of_nonneg _ _ l0, mul_zero]
    --> ⊢ max (l * (t - (1 - s))) 0 = max (f + l * t - 1) 0
    rcases le_total (f + l - 1) 0 with h | h
    --> h : f + l - 1 ≤ 0
    · rw [max_eq_right h] at hs; /-> hs : l * s = 0 -/ rw [max_eq_right (by linarith), max_eq_right (by linarith)]
    --> h : 0 ≤ f + l - 1
    · rw [max_eq_left h] at hs; congr 1; /-> hs : l * s = f + l - 1  ⊢ l * (t - (1 - s)) = f + l * t - 1 -/ linarith
  have e2 : sp' c (k + f + l * t) = sp' c (k + f) + d2 c k * (l * t) + (d2 c (k + 1) - d2 c k) * (l * max (t - (1 - s)) 0) := by
    rw [e1, sp'_eq c (k := k) (y := k + f) (by push_cast; linarith) (by push_cast; /-> ⊢ ↑k + f ≤ ↑k + 1 -/ linarith)]
    --> ⊢ sp' c (↑k + f + l * t) = pc' c (↑k) (↑k + f) + d2 c ↑k * (l * t) + (d2 c (↑k + 1) - d2 c ↑k) * max (f + l * t - 1) 0
    rcases le_total (f + l * t - 1) 0 with h | h
    --> h : f + l * t - 1 ≤ 0
    · rw [max_eq_right h, sp'_eq c (k := k) (by push_cast; linarith) (by push_cast; linarith)]; unfold pc'; /-> ⊢ c (↑k + 1) - c ↑k + d2 c ↑k * (↑k + f + l * t - ↑↑k) = c (↑k + 1) - c ↑k + d2 c ↑k * (↑k + f - ↑↑k) + d2 c ↑k * (l * t) + (d2 c (↑k + 1) - d2 c ↑k) * 0 -/ ring
    --> h : 0 ≤ f + l * t - 1
    · rw [max_eq_left h, sp'_eq c (k := k + 1) (by push_cast; linarith) (by push_cast; /-> ⊢ ↑k + f + l * t ≤ ↑k + 1 + 1 -/ linarith)]
      --> ⊢ pc' c (↑k + 1) (↑k + f + l * t) = … + (d2 c (↑k + 1) - d2 c ↑k) * (f + l * t - 1)
      have := pc'_glue c k; unfold pc' at *; push_cast at *; /-> this : c (↑k + 1 + 1) - c (↑k + 1) + d2 c (↑k + 1) * (↑k + 1 - (↑k + 1)) = c (↑k + 1) - c ↑k + d2 c ↑k * (↑k + 1 - ↑k)  ⊢ c (↑k + 1 + 1) - c (↑k + 1) + d2 c (↑k + 1) * (↑k + f + l * t - (↑k + 1)) = c (↑k + 1) - c ↑k + d2 c ↑k * (↑k + f - ↑k) + d2 c ↑k * (l * t) + … -/ linear_combination this
  rw [e2] at b3
  --> b3 : -(16384 * (2 * ω + 3 * δ) * 1) ≤ (sp' c (g t) - (sp' c (↑k + f) + d2 c ↑k * (l * t) + (d2 c (↑k + 1) - d2 c ↑k) * (l * max (t - (1 - s)) 0))) * l ∧ (sp' c (g t) - (sp' c (↑k + f) + d2 c ↑k * (l * t) + (d2 c (↑k + 1) - d2 c ↑k) * (l * max (t - (1 - s)) 0))) * l ≤ 16384 * (2 * ω + 3 * δ) * 1
  exact abs_le.2 ⟨by linear_combination b1.1 + b2.1 + b3.1, by linear_combination b1.2 + b2.2 + b3.2⟩
end good

lemma node3_spec (H : Hyp) {a b c u : ℕ} (h : Ok3 a b c) {f : ℝ} (hu : u < 1099511627776) (f0 : u ≤ f * 1099511627776) (f1 : f * 1099511627776 ≤ u + 1) :
    |(node3 a b c u : ℝ) / 65536 - 4202496 - ((a + b) / 2 + (b - a) * f + (a + c - 2 * b) / 2 * f ^ 2)| ≤ 1 / 32768 := by
  obtain ⟨-, -, -, he, -, hd, hD, -⟩ := h.real
  --> he : |↑b - ↑a| ≤ ↑OE;  hd : |↑a + ↑c - 2 * ↑b| ≤ 16384;  hD : ↑(DN a b c) = 16384 + (↑a + ↑c - 2 * ↑b)
  have h5 := h.2.2.2.2.2.2.2.1
  --> h5 : a ≤ OE + b
  have hOE := H.hOE
  --> hOE : OE ≤ 4194304
  have g1 : u / 256 * (u / 256) ≤ 4294967296 * 4294967296 := Nat.mul_le_mul (by omega) (by omega)
  have g2 : 256 * (u / 256) ≤ u ∧ u + 1 ≤ 256 * (u / 256) + 256 ∧ u / 256 + 1 ≤ 4294967296 := by omega
  unfold node3
  --> ⊢ |↑((a + b) * 32768 + (4620693217682128896 - (u * 4194304 + u / 256 * (u / 256) / 33554432 * 16384) + u * (4194304 + b - a) + u / 256 * (u / 256) / 33554432 * DN a b c) / 16777216) / 65536 - 4202496 - …| ≤ 1 / 32768
  generalize u / 256 = g at *
  --> g : ℕ;  g1 : g * g ≤ 4294967296 * 4294967296
  --> g2 : 256 * g ≤ u ∧ u + 1 ≤ 256 * g + 256 ∧ g + 1 ≤ 4294967296
  --> ⊢ |↑((a + b) * 32768 + (4620693217682128896 - (u * 4194304 + g * g / 33554432 * 16384) + u * (4194304 + b - a) + g * g / 33554432 * DN a b c) / 16777216) / 65536 - 4202496 - …| ≤ 1 / 32768
  obtain ⟨e, e0, e1, hv⟩ := cast_div (g * g) 33554432
  --> e : ℝ;  e0 : 0 ≤ e;  e1 : e ≤ 1;  hv : ↑(g * g / 33554432) = ↑(g * g) / ↑33554432 - e
  have v1 : g * g / 33554432 ≤ 549755813888 := by omega
  generalize g * g / 33554432 = v at *
  --> v : ℕ;  hv : ↑v = ↑(g * g) / ↑33554432 - e;  v1 : v ≤ 549755813888
  --> ⊢ |↑((a + b) * 32768 + (4620693217682128896 - (u * 4194304 + v * 16384) + u * (4194304 + b - a) + v * DN a b c) / 16777216) / 65536 - 4202496 - …| ≤ 1 / 32768
  rify at g2; push_cast at hv
  --> g2 : 256 * ↑g ≤ ↑u ∧ ↑u + 1 ≤ 256 * ↑g + 256 ∧ ↑g + 1 ≤ 4294967296;  hv : ↑v = ↑g * ↑g / 33554432 - e
  have g0 := g.cast_nonneg (α := ℝ)
  --> g0 : 0 ≤ ↑g
  have s1 := mul_self_le_mul_self g0 (by linarith : (g : ℝ) ≤ f * 4294967296)
  --> s1 : ↑g * ↑g ≤ f * 4294967296 * (f * 4294967296)
  have s2 := mul_self_le_mul_self (by linarith) (by linarith : f * 4294967296 ≤ (g : ℝ) + 1)
  --> s2 : f * 4294967296 * (f * 4294967296) ≤ (↑g + 1) * (↑g + 1)
  have b1 := abs_le.1 (abs_mul_le (he.trans (by exact_mod_cast hOE : (OE : ℝ) ≤ 4194304)) (b := u - f * 1099511627776) (B := 1) (abs_le.2 ⟨by linarith, by linarith⟩))
  --> b1 : -(4194304 * 1) ≤ (↑b - ↑a) * (↑u - f * 1099511627776) ∧ (↑b - ↑a) * (↑u - f * 1099511627776) ≤ 4194304 * 1
  have b2 := abs_le.1 (abs_mul_le hd (b := v - f ^ 2 * 549755813888) (B := 512) (abs_le.2 ⟨by linarith, by linarith⟩))
  --> b2 : -(16384 * 512) ≤ (↑a + ↑c - 2 * ↑b) * (↑v - f ^ 2 * 549755813888) ∧ (↑a + ↑c - 2 * ↑b) * (↑v - f ^ 2 * 549755813888) ≤ 16384 * 512
  obtain ⟨e', e0', e1', hr⟩ := cast_div (4620693217682128896 - (u * 4194304 + v * 16384) + u * (4194304 + b - a) + v * DN a b c) 16777216
  --> e' : ℝ;  e0' : 0 ≤ e';  e1' : e' ≤ 1
  --> hr : ↑((4620693217682128896 - (u * 4194304 + v * 16384) + u * (4194304 + b - a) + v * DN a b c) / 16777216) = ↑(4620693217682128896 - (u * 4194304 + v * 16384) + u * (4194304 + b - a) + v * DN a b c) / ↑16777216 - e'
  rw [Nat.cast_add, hr, Nat.cast_add, Nat.cast_add, Nat.cast_sub (by omega), Nat.cast_mul u (_ - _), Nat.cast_sub (by omega)]
  --> ⊢ |(↑((a + b) * 32768) + ((↑4620693217682128896 - ↑(u * 4194304 + v * 16384) + ↑u * (↑(4194304 + b) - ↑a) + ↑(v * DN a b c)) / ↑16777216 - e')) / 65536 - 4202496 - …| ≤ 1 / 32768
  push_cast; rw [hD]
  --> ⊢ |((↑a + ↑b) * 32768 + ((4620693217682128896 - (↑u * 4194304 + ↑v * 16384) + ↑u * (4194304 + ↑b - ↑a) + ↑v * (16384 + (↑a + ↑c - 2 * ↑b))) / 16777216 - e')) / 65536 - 4202496 - …| ≤ 1 / 32768
  exact abs_le.2 ⟨by linarith, by linarith⟩

lemma curv4_spec {L S D J : ℕ} (hL : L ≤ 1073741824) (hS : S ≤ L) (hD : D ≤ 32768) (hJ : J ≤ 32768) :
    ∃ s : ℝ, 0 ≤ s ∧ s ≤ 1 ∧ L * s = S ∧ curv4 L S D J ≤ 562949953421312 ∧
      |((L : ℝ) / 1073741824) ^ 2 * (D - 16384) + (J - D) * (L / 1073741824) ^ 2 * (s ^ 2 * (3 - 2 * s)) - (curv4 L S D J / 1073741824 - 131072)| ≤ 1 / 8192 ∧
      |(J : ℝ) - D| * (S / 1073741824 * (L / 1073741824 - S / 1073741824)) ≤ kink4 L S D J / 1073741824 := by
  have s0 : (0 : ℝ) ≤ S / L := by positivity
  have s1 : (S : ℝ) / L ≤ 1 := div_le_one_of_le₀ (by exact_mod_cast hS) (by positivity)
  have s2 : (L : ℝ) * (S / L) = S := mul_div_cancel_of_imp' fun h => by norm_cast at h ⊢; /-> h : L = 0  ⊢ S = 0 -/ omega
  have sq : ∀ x ≤ 1073741824, sqN x ≤ 1073741824 := fun x h => by have := Nat.mul_le_mul h h; unfold sqN; /-> x : ℕ;  h : x ≤ 1073741824;  this : x * x ≤ 1073741824 * 1073741824  ⊢ x * x / 1073741824 ≤ 1073741824 -/ omega
  have q1 := sq L hL
  --> q1 : sqN L ≤ 1073741824
  have q2 := sq S (by omega)
  --> q2 : sqN S ≤ 1073741824
  have t1 : sqN S * S / L ≤ sqN S := Nat.div_le_of_le_mul (by rw [mul_comm]; /-> ⊢ S * sqN S ≤ L * sqN S -/ gcongr)
  have w1 : WN L S ≤ 3221225472 := by unfold WN; /-> ⊢ 3 * sqN S - 2 * (sqN S * S / L) ≤ 3221225472 -/ omega
  have p1 := Nat.mul_le_mul w1 hD; have p2 := Nat.mul_le_mul w1 hJ; have p3 := Nat.mul_le_mul q1 hD
  --> p1 : WN L S * D ≤ 3221225472 * 32768;  p2 : WN L S * J ≤ 3221225472 * 32768
  --> p3 : sqN L * D ≤ 1073741824 * 32768
  refine ⟨S / L, s0, s1, s2, by unfold curv4; omega, ?_, ?_⟩
  --> ⊢ |… + (↑J - ↑D) * (↑L / 1073741824) ^ 2 * ((↑S / ↑L) ^ 2 * (3 - 2 * (↑S / ↑L))) - …| ≤ 1 / 8192
  · obtain ⟨a, a0, a1, ha⟩ := cast_div (L * L) 1073741824
    --> a : ℝ;  a0 : 0 ≤ a;  a1 : a ≤ 1;  ha : ↑(L * L / 1073741824) = ↑(L * L) / ↑1073741824 - a
    obtain ⟨b, b0, b1, hb⟩ := cast_div (S * S) 1073741824
    --> b : ℝ;  b0 : 0 ≤ b;  b1 : b ≤ 1;  hb : ↑(S * S / 1073741824) = ↑(S * S) / ↑1073741824 - b
    obtain ⟨d, d0, d1, hd⟩ := cast_div (sqN S * S) L
    --> d : ℝ;  d0 : 0 ≤ d;  d1 : d ≤ 1;  hd : ↑(sqN S * S / L) = ↑(sqN S * S) / ↑L - d
    have hW : (WN L S : ℝ) = 3 * sqN S - 2 * (sqN S * (S / L) - d) := by
      rw [WN, Nat.cast_sub (by omega), Nat.cast_mul 2, hd]; push_cast; /-> ⊢ 3 * ↑(sqN S) - 2 * (↑(sqN S) * ↑S / ↑L - d) = 3 * ↑(sqN S) - 2 * (↑(sqN S) * (↑S / ↑L) - d) -/ ring
    rw [curv4, Nat.cast_sub (by omega)]; push_cast
    --> ⊢ |… - ((140737488355328 + ↑(sqN L) * ↑D + ↑(WN L S) * ↑J - (↑(sqN L) * 16384 + ↑(WN L S) * ↑D)) / 1073741824 - 131072)| ≤ 1 / 8192
    rw [hW, sqN, sqN, ha, hb]; push_cast
    --> ⊢ |… - ((140737488355328 + (↑L * ↑L / 1073741824 - a) * ↑D + (3 * (↑S * ↑S / 1073741824 - b) - 2 * ((↑S * ↑S / 1073741824 - b) * (↑S / ↑L) - d)) * ↑J - ((↑L * ↑L / 1073741824 - a) * 16384 + (3 * (↑S * ↑S / 1073741824 - b) - 2 * ((↑S * ↑S / 1073741824 - b) * (↑S / ↑L) - d)) * ↑D)) / 1073741824 - 131072)| ≤ 1 / 8192
    generalize (S : ℝ) / L = s at *
    --> s : ℝ;  s0 : 0 ≤ s;  s1 : s ≤ 1;  s2 : ↑L * s = ↑S
    --> hW : ↑(WN L S) = 3 * ↑(sqN S) - 2 * (↑(sqN S) * s - d)
    --> ⊢ |… + (↑J - ↑D) * (↑L / 1073741824) ^ 2 * (s ^ 2 * (3 - 2 * s)) - ((… + (3 * (↑S * ↑S / 1073741824 - b) - 2 * ((↑S * ↑S / 1073741824 - b) * s - d)) * ↑J - ((↑L * ↑L / 1073741824 - a) * 16384 + (3 * (↑S * ↑S / 1073741824 - b) - 2 * ((↑S * ↑S / 1073741824 - b) * s - d)) * ↑D)) / 1073741824 - 131072)| ≤ 1 / 8192
    rw [← s2]
    --> ⊢ |… - ((… + (3 * (↑L * s * (↑L * s) / 1073741824 - b) - 2 * ((↑L * s * (↑L * s) / 1073741824 - b) * s - d)) * ↑J - ((↑L * ↑L / 1073741824 - a) * 16384 + (3 * (↑L * s * (↑L * s) / 1073741824 - b) - 2 * ((↑L * s * (↑L * s) / 1073741824 - b) * s - d)) * ↑D)) / 1073741824 - 131072)| ≤ 1 / 8192
    rify at hD hJ
    --> hD : ↑D ≤ 32768;  hJ : ↑J ≤ 32768
    have := D.cast_nonneg (α := ℝ); have := J.cast_nonneg (α := ℝ)
    --> this✝ : 0 ≤ ↑D;  this : 0 ≤ ↑J
    have := mul_nonneg b0 s0; have := mul_le_of_le_one_right b0 s1
    --> this✝ : 0 ≤ b * s;  this : b * s ≤ b
    have u := abs_le.1 (abs_mul_le (a := (D : ℝ) - 16384) (A := 16384) (abs_le.2 ⟨by linarith, by linarith⟩) ((abs_of_nonneg a0).trans_le a1))
    --> u : -(16384 * 1) ≤ (↑D - 16384) * a ∧ (↑D - 16384) * a ≤ 16384 * 1
    have v := abs_le.1 (abs_mul_le (a := (J : ℝ) - D) (A := 32768) (abs_le.2 ⟨by linarith, by linarith⟩) (b := b * (3 - 2 * s) - 2 * d) (B := 3) (abs_le.2 ⟨by linarith, by linarith⟩))
    --> v : -(32768 * 3) ≤ (↑J - ↑D) * (b * (3 - 2 * s) - 2 * d) ∧ (↑J - ↑D) * (b * (3 - 2 * s) - 2 * d) ≤ 32768 * 3
    exact abs_le.2 ⟨by linear_combination (u.1 + v.1) / 1073741824, by linear_combination (u.2 + v.2) / 1073741824⟩
  --> ⊢ |↑J - ↑D| * (↑S / 1073741824 * (↑L / 1073741824 - ↑S / 1073741824)) ≤ ↑(kink4 L S D J) / 1073741824
  · obtain ⟨a, a0, a1, ha⟩ := cast_div (S * (L - S)) 1073741824
    --> a : ℝ;  a0 : 0 ≤ a;  a1 : a ≤ 1;  ha : ↑(S * (L - S) / 1073741824) = ↑(S * (L - S)) / ↑1073741824 - a
    rw [kink4, ← dist', Nat.cast_mul, cast_dist, Nat.cast_add, ha, Nat.cast_mul, Nat.cast_sub hS]; push_cast
    --> ⊢ … ≤ |↑J - ↑D| * (↑S * (↑L - ↑S) / 1073741824 - a + 1) / 1073741824
    linear_combination |(J : ℝ) - D| * a1 / 1073741824

lemma mulN_spec {v : ℕ} (h : v ≤ 562949953421312) (p : ℝ) (a b : ℕ) : |(mulN v a b : ℝ) / 10000 - p * v| ≤ mulErr p a b := by
  obtain ⟨x, x0, x1, hx⟩ := cast_div (v / 1048576 * b) 32768
  --> x : ℝ;  x0 : 0 ≤ x;  x1 : x ≤ 1;  hx : ↑(v / 1048576 * b / 32768) = ↑(v / 1048576 * b) / ↑32768 - x
  obtain ⟨y, y0, y1, hy⟩ := cast_div v 1048576
  --> y : ℝ;  y0 : 0 ≤ y;  y1 : y ≤ 1;  hy : ↑(v / 1048576) = ↑v / ↑1048576 - y
  rify at h
  --> h : ↑v ≤ 562949953421312
  have b0 := b.cast_nonneg (α := ℝ)
  --> b0 : 0 ≤ ↑b
  have := abs_le.1 (abs_mul_le ((abs_of_nonneg v.cast_nonneg).trans_le h) (le_refl |p - (a + b / 34359738368) / 10000|))
  --> this : -(562949953421312 * |p - (↑a + ↑b / 34359738368) / 10000|) ≤ ↑v * (p - (↑a + ↑b / 34359738368) / 10000) ∧ ↑v * (p - (↑a + ↑b / 34359738368) / 10000) ≤ 562949953421312 * |p - (↑a + ↑b / 34359738368) / 10000|
  have := mul_nonneg b0 y0; have := mul_le_of_le_one_right b0 y1
  --> this✝ : 0 ≤ ↑b * y;  this : ↑b * y ≤ ↑b
  rw [mulN, Nat.cast_add, hx, Nat.cast_mul (v / _), hy, mulErr]; push_cast
  --> ⊢ |(↑v * ↑a + ((↑v / 1048576 - y) * ↑b / 32768 - x)) / 10000 - p * ↑v| ≤ 562949953421312 * |p - (↑a + ↑b / 34359738368) / 10000| + (↑b / 32768 + 1) / 10000
  exact abs_le.2 ⟨by linarith, by linarith⟩

lemma cubN_spec (a0 a1 a2 a3 j : ℕ) : ∃ x y : ℝ, (0 ≤ x ∧ x ≤ 1 ∧ 0 ≤ y ∧ y ≤ 1) ∧ (cubN a0 a1 a2 a3 j : ℝ) = a0 + j * (a1 - x + j * (a2 - y + j * a3 / 2048) / 4096) := by
  obtain ⟨x, x0, x1, hx⟩ := cast_div (j * (a2 + j * a3 / 2048)) 4096
  --> x : ℝ;  x0 : 0 ≤ x;  x1 : x ≤ 1
  --> hx : ↑(j * (a2 + j * a3 / 2048) / 4096) = ↑(j * (a2 + j * a3 / 2048)) / ↑4096 - x
  obtain ⟨y, y0, y1, hy⟩ := cast_div (j * a3) 2048
  --> y : ℝ;  y0 : 0 ≤ y;  y1 : y ≤ 1;  hy : ↑(j * a3 / 2048) = ↑(j * a3) / ↑2048 - y
  refine ⟨x, y, ⟨x0, x1, y0, y1⟩, ?_⟩
  --> ⊢ ↑(cubN a0 a1 a2 a3 j) = ↑a0 + ↑j * (↑a1 - x + ↑j * (↑a2 - y + ↑j * ↑a3 / 2048) / 4096)
  simp only [cubN, Nat.cast_add, Nat.cast_mul, hx, hy]; push_cast; /-> ⊢ ↑a0 + ↑j * (↑a1 + (↑j * (↑a2 + (↑j * ↑a3 / 2048 - y)) / 4096 - x)) = … -/ ring

lemma sub_div_spec {a b d : ℕ} (h : 0 < (a - b) / d) : ∃ e : ℝ, 0 ≤ e ∧ e ≤ 1 ∧ (((a - b) / d : ℕ) : ℝ) = (a - b) / d - e := by
  have := Nat.pos_of_div_pos h
  --> this : 0 < a - b
  rw [← Nat.cast_sub (by omega)]; /-> ⊢ ∃ e, 0 ≤ e ∧ e ≤ 1 ∧ ↑((a - b) / d) = ↑(a - b) / ↑d - e -/ exact cast_div _ _

lemma word_spec {R C K a b c : ℕ} (h : 0 < word R C K a b c) : 0 < R ∧ 0 < C ∧ 0 < a ∧ 0 < b ∧ 0 < c ∧ 2 * b ≤ 4294967296 + (a + c) ∧
    fR (word R C K a b c) = R ∧ fC (word R C K a b c) = C ∧ fK (word R C K a b c) = K := by
  unfold fR fC fK word at *; /-> h : 0 < if 0 < R ∧ R < 33554432 ∧ 0 < C ∧ C < 8388608 ∧ 0 < a ∧ 0 < b ∧ 0 < c ∧ 2 * b ≤ 4294967296 + (a + c) then R + 33554432 * (C + 8388608 * K) else 0  ⊢ (long) -/ split_ifs at h ⊢ <;> omega

lemma YN_spec (H : Hyp) {a0 a1 a2 a3 c0 c1 d k : ℕ} (h0 : c0 ≤ XM) (h1 : c1 ≤ XM) (he : |(c1 : ℝ) - c0| ≤ OE) (h : 0 < YN a0 a1 a2 a3 c0 c1 d k)
    {e : ℝ} (hd : |c1 - c0 - e| ≤ 16384) : |(YN a0 a1 a2 a3 c0 c1 d k : ℝ) / 65536 -
      ((cubN a0 a1 a2 a3 k - cubN 0 2251799813685248 9007199254740992 70368744177664 k + 1099511627776) / 655360000 + pA * (c0 + eps * e) - d)| ≤ errY := by
  have X := H.hXM; have E := H.hep; have q0 := H.hq.le
  --> X : XM ≤ 1073741824;  E : ep + Numerics.em ≤ 1073741824;  q0 : 0 ≤ pA
  have m := abs_le.1 (mulN_spec (v := c0 * 65536) (by omega) pA qa qb)
  --> m : -mulErr pA qa qb ≤ ↑(mulN (c0 * 65536) qa qb) / 10000 - pA * ↑(c0 * 65536) ∧ ↑(mulN (c0 * 65536) qa qb) / 10000 - pA * ↑(c0 * 65536) ≤ mulErr pA qa qb
  have le : ep * c0 + Numerics.em * c1 ≤ 1152921504606846976 + (ep * c1 + Numerics.em * c0) := by
    have := Nat.mul_le_mul_left ep (h0.trans X); have := Nat.mul_le_mul_left Numerics.em (h1.trans X); /-> this✝ : ep * c0 ≤ ep * 1073741824;  this : Numerics.em * c1 ≤ Numerics.em * 1073741824 -/ omega
  obtain ⟨y, y0, y1, hy⟩ := cast_div (1152921504606846976 + (ep * c1 + Numerics.em * c0) - (ep * c0 + Numerics.em * c1)) 1048576
  --> y : ℝ;  y0 : 0 ≤ y;  y1 : y ≤ 1
  --> hy : ↑((1152921504606846976 + (ep * c1 + Numerics.em * c0) - (ep * c0 + Numerics.em * c1)) / 1048576) = ↑(1152921504606846976 + (ep * c1 + Numerics.em * c0) - (ep * c0 + Numerics.em * c1)) / ↑1048576 - y
  rw [Nat.cast_sub le] at hy
  --> hy : … = (↑(1152921504606846976 + (ep * c1 + Numerics.em * c0)) - ↑(ep * c0 + Numerics.em * c1)) / ↑1048576 - y
  rw [YN] at h ⊢
  --> h : 0 < (cubN a0 a1 a2 a3 k + mulN (c0 * 65536) qa qb + (1152921504606846976 + (ep * c1 + Numerics.em * c0) - (ep * c0 + Numerics.em * c1)) / 1048576 - (cubN 0 2251799813685248 9007199254740992 70368744177664 k + 655360000 * d)) / 10000
  --> ⊢ |↑((cubN a0 a1 a2 a3 k + mulN (c0 * 65536) qa qb + (1152921504606846976 + (ep * c1 + Numerics.em * c0) - (ep * c0 + Numerics.em * c1)) / 1048576 - (cubN 0 2251799813685248 9007199254740992 70368744177664 k + 655360000 * d)) / 10000) / 65536 - …| ≤ errY
  obtain ⟨x, x0, x1, hx⟩ := sub_div_spec h
  --> x : ℝ;  x0 : 0 ≤ x;  x1 : x ≤ 1
  have u := abs_le.1 (abs_mul_le (le_refl |((ep : ℝ) - Numerics.em) / 687194767360000 - pA * eps|) (he.trans (by exact_mod_cast H.hOE : (OE : ℝ) ≤ 4194304)))
  --> u : -(|(↑ep - ↑Numerics.em) / 687194767360000 - pA * eps| * 4194304) ≤ ((↑ep - ↑Numerics.em) / 687194767360000 - pA * eps) * (↑c1 - ↑c0) ∧ ((↑ep - ↑Numerics.em) / 687194767360000 - pA * eps) * (↑c1 - ↑c0) ≤ |(↑ep - ↑Numerics.em) / 687194767360000 - pA * eps| * 4194304
  have v := abs_le.1 (abs_mul_le ((abs_of_nonneg q0).trans_le (by linarith [pA_eq, H.hp] : pA ≤ 1)) (abs_mul_le (le_refl |eps|) hd))
  --> v : -(1 * (|eps| * 16384)) ≤ pA * (eps * (↑c1 - ↑c0 - e)) ∧ pA * (eps * (↑c1 - ↑c0 - e)) ≤ 1 * (|eps| * 16384)
  simp only [hx, Nat.cast_add, hy, errY]; push_cast at m ⊢
  --> m : -mulErr pA qa qb ≤ ↑(mulN (c0 * 65536) qa qb) / 10000 - pA * (↑c0 * 65536) ∧ ↑(mulN (c0 * 65536) qa qb) / 10000 - pA * (↑c0 * 65536) ≤ mulErr pA qa qb
  --> ⊢ (long)
  exact abs_le.2 ⟨by linarith only [m.1, u.1, v.1, x1, y1], by linarith only [m.2, u.2, v.2, x0, y0]⟩

lemma RN_spec (H : Hyp) {N a b c r : ℕ} (hN : N ≤ 562949953421312) (hr : r ≤ mm) (h : 0 < RN N (alignN a b c r)) :
    |(RN N (alignN a b c r) : ℝ) * 4 + 70368744177664 - (pB * N + (a * ((1 - r / mm) ^ 2 / 2) + b * (1 / 2 + r / mm * (1 - r / mm)) + c * ((r / mm) ^ 2 / 2)))| ≤
      mulErr pB pa pb + 6 := by
  have m0 := H.mr
  --> m0 : 0 < ↑mm
  have m := abs_le.1 (mulN_spec hN pB pa pb)
  --> m : -mulErr pB pa pb ≤ ↑(mulN N pa pb) / 10000 - pB * ↑N ∧ ↑(mulN N pa pb) / 10000 - pB * ↑N ≤ mulErr pB pa pb
  obtain ⟨z, z0, z1, hz⟩ := cast_div (a * ((mm - r) * (mm - r)) + b * (mm * mm + 2 * r * (mm - r)) + c * (r * r)) (2 * (mm * mm))
  --> z : ℝ;  z0 : 0 ≤ z;  z1 : z ≤ 1
  --> hz : ↑((a * ((mm - r) * (mm - r)) + b * (mm * mm + 2 * r * (mm - r)) + c * (r * r)) / (2 * (mm * mm))) = ↑(a * ((mm - r) * (mm - r)) + b * (mm * mm + 2 * r * (mm - r)) + c * (r * r)) / ↑(2 * (mm * mm)) - z
  have e : (a * ((1 - r / mm) ^ 2 / 2) + b * (1 / 2 + r / mm * (1 - r / mm)) + c * ((r / mm) ^ 2 / 2) : ℝ) = alignN a b c r + z := by
    rw [alignN, hz]; push_cast [hr]; field_simp; /-> ⊢ ↑a * (↑mm - ↑r) ^ 2 + ↑b * (↑mm ^ 2 + ↑r * (↑mm - ↑r) * 2) + ↑r ^ 2 * ↑c = ↑a * (↑mm - ↑r) ^ 2 + ↑b * (↑mm ^ 2 + ↑r * (↑mm - ↑r) * 2) + ↑r ^ 2 * ↑c - ↑mm ^ 2 * 2 * z + ↑mm ^ 2 * 2 * z -/ ring
  obtain ⟨y, y0, y1, hy⟩ := cast_div (mulN N pa pb) 10000
  --> y : ℝ;  y0 : 0 ≤ y;  y1 : y ≤ 1;  hy : ↑(mulN N pa pb / 10000) = ↑(mulN N pa pb) / ↑10000 - y
  rw [RN] at h ⊢
  --> h : 0 < (mulN N pa pb / 10000 + alignN a b c r - 70368744177664) / 4
  --> ⊢ |↑((mulN N pa pb / 10000 + alignN a b c r - 70368744177664) / 4) * 4 + 70368744177664 - …| ≤ mulErr pB pa pb + 6
  obtain ⟨x, x0, x1, hx⟩ := sub_div_spec h
  --> x : ℝ;  x0 : 0 ≤ x;  x1 : x ≤ 1
  --> hx : ↑((mulN N pa pb / 10000 + alignN a b c r - 70368744177664) / 4) = (↑(mulN N pa pb / 10000 + alignN a b c r) - ↑70368744177664) / ↑4 - x
  simp only [e, hx, Nat.cast_add, hy]; push_cast
  --> ⊢ |((↑(mulN N pa pb) / 10000 - y + ↑(alignN a b c r) - 70368744177664) / 4 - x) * 4 + 70368744177664 - (pB * ↑N + (↑(alignN a b c r) + z))| ≤ mulErr pB pa pb + 6
  exact abs_le.2 ⟨by linarith only [m.1, x1, y1, z1], by linarith only [m.2, x0, y0, z0]⟩

lemma CN_spec {B a b c : ℕ} (hN : B ≤ 562949953421312) (hb : 2 * b ≤ 4294967296 + (a + c)) (h : 0 < CN B a b c) :
    |(CN B a b c : ℝ) * 524288 - 2199023255552 - (pB * (B - 140737488355328) + (a + c - 2 * b) * 16384 / (mm * mm))| ≤
      mulErr pB pa pb + 524290 + |pB * 140737488355328 + 70368744177664 / ((mm * mm : ℕ) : ℝ) - 2199023255552 - cs| := by
  have m := abs_le.1 (mulN_spec hN pB pa pb)
  --> m : -mulErr pB pa pb ≤ ↑(mulN B pa pb) / 10000 - pB * ↑B ∧ ↑(mulN B pa pb) / 10000 - pB * ↑B ≤ mulErr pB pa pb
  obtain ⟨z, z0, z1, hz⟩ := cast_div ((4294967296 + (a + c) - 2 * b) * 16384) (mm * mm)
  --> z : ℝ;  z0 : 0 ≤ z;  z1 : z ≤ 1
  --> hz : ↑((4294967296 + (a + c) - 2 * b) * 16384 / (mm * mm)) = ↑((4294967296 + (a + c) - 2 * b) * 16384) / ↑(mm * mm) - z
  obtain ⟨y, y0, y1, hy⟩ := cast_div (mulN B pa pb) 10000
  --> y : ℝ;  y0 : 0 ≤ y;  y1 : y ≤ 1;  hy : ↑(mulN B pa pb / 10000) = ↑(mulN B pa pb) / ↑10000 - y
  have u := abs_le.1 (le_refl |pB * 140737488355328 + 70368744177664 / ((mm * mm : ℕ) : ℝ) - 2199023255552 - cs|)
  --> u : -|pB * 140737488355328 + 70368744177664 / ↑(mm * mm) - 2199023255552 - ↑cs| ≤ pB * 140737488355328 + 70368744177664 / ↑(mm * mm) - 2199023255552 - ↑cs ∧ pB * 140737488355328 + 70368744177664 / ↑(mm * mm) - 2199023255552 - ↑cs ≤ |pB * 140737488355328 + 70368744177664 / ↑(mm * mm) - 2199023255552 - ↑cs|
  rw [CN] at h ⊢
  --> h : 0 < (mulN B pa pb / 10000 + (4294967296 + (a + c) - 2 * b) * 16384 / (mm * mm) - cs) / 524288
  --> ⊢ |↑((mulN B pa pb / 10000 + (4294967296 + (a + c) - 2 * b) * 16384 / (mm * mm) - cs) / 524288) * 524288 - 2199023255552 - …| ≤ …
  obtain ⟨x, x0, x1, hx⟩ := sub_div_spec h
  --> x : ℝ;  x0 : 0 ≤ x;  x1 : x ≤ 1
  --> hx : ↑((mulN B pa pb / 10000 + (4294967296 + (a + c) - 2 * b) * 16384 / (mm * mm) - cs) / 524288) = (↑(mulN B pa pb / 10000 + (4294967296 + (a + c) - 2 * b) * 16384 / (mm * mm)) - ↑cs) / ↑524288 - x
  simp only [hx, Nat.cast_add, hy, hz, Nat.cast_mul, Nat.cast_sub hb, Nat.cast_ofNat] at u ⊢
  --> u : -|pB * 140737488355328 + 70368744177664 / (↑mm * ↑mm) - 2199023255552 - ↑cs| ≤ pB * 140737488355328 + 70368744177664 / (↑mm * ↑mm) - 2199023255552 - ↑cs ∧ pB * 140737488355328 + 70368744177664 / (↑mm * ↑mm) - 2199023255552 - ↑cs ≤ |pB * 140737488355328 + 70368744177664 / (↑mm * ↑mm) - 2199023255552 - ↑cs|
  --> ⊢ |((↑(mulN B pa pb) / 10000 - y + ((4294967296 + (↑a + ↑c) - 2 * ↑b) * 16384 / (↑mm * ↑mm) - z) - ↑cs) / 524288 - x) * 524288 - 2199023255552 - …| ≤ mulErr pB pa pb + 524290 + |pB * 140737488355328 + 70368744177664 / (↑mm * ↑mm) - 2199023255552 - ↑cs|
  exact abs_le.2 ⟨by linear_combination m.1 + u.1 + 524288 * x1 + y1 + z1, by linear_combination m.2 + u.2 + 524288 * x0 + y0 + z0⟩

lemma KN_spec (H : Hyp) (K : ℕ) : pB * (K / 1073741824) ≤ (KN K : ℝ) / 32 := by
  obtain ⟨y, -, y1, hy⟩ := cast_div (K * (pa + 1)) 335544320000
  --> y : ℝ;  y1 : y ≤ 1;  hy : ↑(K * (pa + 1) / 335544320000) = ↑(K * (pa + 1)) / ↑335544320000 - y
  have u := mul_le_mul_of_nonneg_left H.hpa K.cast_nonneg
  --> u : ↑K * (pB * 10000) ≤ ↑K * ↑(pa + 1)
  simp only [KN, Nat.cast_add, hy, Nat.cast_mul, Nat.cast_ofNat, Nat.cast_one] at u ⊢
  --> u : ↑K * (pB * 10000) ≤ ↑K * (↑pa + 1)
  --> ⊢ pB * (↑K / 1073741824) ≤ (↑K * (↑pa + 1) / 335544320000 - y + 1) / 32
  linarith only [u, y1]

/-- A spline's value and slope at a slightly shifted point. -/
lemma Good.shifted {c w N} (G : Good c w N) {k : ℕ} (k0 : 1 ≤ k) (k1 : k + 3 ≤ N) {y e : ℝ} (y0 : k ≤ y) (y1 : y ≤ k + 1) (he : |e| < 1) :
    |sp c (y + e) - sp c y - e * (c (k + 2) - c (k + 1))| ≤ |e| * 32768 ∧ |sp' c (y + e) - sp' c y| ≤ 16384 * |e| := by
  rify at k0 k1
  --> k0 : 1 ≤ ↑k;  k1 : ↑k + 3 ≤ ↑N
  have := abs_lt.1 he
  --> this : -1 < e ∧ e < 1
  constructor
  --> ⊢ |sp c (y + e) - sp c y - e * (c (↑k + 2) - c (↑k + 1))| ≤ |e| * 32768
  · have s : sp' c (k + 1) = c (k + 2) - c (k + 1) := by rw [sp'_eq c (k := k) (by simp) (by simp), pc', d2]; push_cast; /-> ⊢ c (↑k + 1) - c ↑k + (c ↑k + c (↑k + 2) - 2 * c (↑k + 1)) * (↑k + 1 - ↑k) = c (↑k + 2) - c (↑k + 1) -/ ring
    have := (convex_Icc ((k : ℝ) - 1) (k + 2)).norm_image_sub_le_of_norm_hasDerivWithin_le (C := 32768) (x := y) (y := y + e)
      (fun z _ => ((sp_deriv c z).fun_sub ((hasDerivAt_id' z).mul_const (sp' c (k + 1)))).hasDerivWithinAt)
      (fun z hz => by
        --> z : ℝ;  hz : z ∈ Icc (↑k - 1) (↑k + 2)  ⊢ ‖sp' c z - 1 * sp' c (↑k + 1)‖ ≤ 32768
        obtain ⟨a, b⟩ := hz
        --> a : ↑k - 1 ≤ z;  b : z ≤ ↑k + 2
        rw [one_mul]
        --> ⊢ ‖sp' c z - sp' c (↑k + 1)‖ ≤ 32768
        refine (G.lip ⟨by linarith, by linarith⟩ ⟨by linarith, by linarith⟩).2.trans ?_
        --> ⊢ 16384 * |z - (↑k + 1)| ≤ 32768
        linarith [(abs_le.2 ⟨by linarith, by linarith⟩ : |z - (k + 1)| ≤ 2)]) ⟨by linarith, by linarith⟩ ⟨by linarith, by linarith⟩
    --> this : ‖sp c (y + e) - (y + e) * sp' c (↑k + 1) - (sp c y - y * sp' c (↑k + 1))‖ ≤ 32768 * ‖y + e - y‖
    rw [add_sub_cancel_left, s, mul_comm 32768] at this
    --> this : ‖sp c (y + e) - (y + e) * (c (↑k + 2) - c (↑k + 1)) - (sp c y - y * (c (↑k + 2) - c (↑k + 1)))‖ ≤ ‖e‖ * 32768
    exact le_of_eq_of_le (congrArg abs (by ring)) this
  --> ⊢ |sp' c (y + e) - sp' c y| ≤ 16384 * |e|
  · simpa using (G.lip (x := y) (y := y + e) ⟨by linarith, by linarith⟩ ⟨by linarith, by linarith⟩).2

/-- What four integers say about a function on one cell. -/
structure One (f : ℝ → ℝ) (r s c k : ℕ) (en ed : ℝ) : Prop where
  cd : ContDiff ℝ 1 f
  left : |f 0 - (r / 16384 - 1024)| ≤ en
  right : |f 1 - (s / 16384 - 1024)| ≤ en
  bub : Bub (deriv f) (c / 2048 - 2048) (k / 2048) ed
  le : c ≤ 8388608

lemma av3_eq {c : ℕ} (h : c ≤ 8388608) (r s : ℕ) : (av3 r s c : ℝ) = 3 * (r + s) + 4 * (8388608 - c) := by
  simp only [av3, Nat.cast_add, Nat.cast_mul, Nat.cast_sub h, Nat.cast_ofNat]

lemma One.final {f r s c k en ed} (O : One f r s c k en ed) : |(∫ t in 0..1, f t) - (av3 r s c - 117440512) / 98304| ≤ en + ed / 3 ∧
    (∫ t in 0..1, f t ^ 2) + (beta / 12 - 1 / 8) * ∫ t in 0..1, deriv f t ^ 2 ≤ 1.004 * square4 r s c k / 9663676416 + 251 * (1 + beta / 3) * (en + ed) ^ 2 := by
  obtain ⟨e0, a, b⟩ := O.bub.final (cd_hd O.cd) (O.cd.continuous_deriv le_rfl) O.left O.right
  --> e0 : 0 ≤ ed
  --> a : |(∫ (t : ℝ) in 0..1, f t) - ((↑r / 16384 - 1024 + (↑s / 16384 - 1024)) / 2 - (↑c / 2048 - 2048) / 12)| ≤ en + ed / 3
  --> b : ∫ (t : ℝ) in 0..1, deriv f t ^ 2 ≤ 1.004 * ((↑s / 16384 - 1024 - (↑r / 16384 - 1024)) ^ 2 + (↑c / 2048 - 2048) ^ 2 / 12 + (↑k / 2048) ^ 2 / 12) + 251 * (2 * (en + ed)) ^ 2
  have d := sq_near (a.trans (by linarith : en + ed / 3 ≤ en + ed))
  --> d : (∫ (t : ℝ) in 0..1, f t) ^ 2 ≤ 1.004 * ((↑r / 16384 - 1024 + (↑s / 16384 - 1024)) / 2 - (↑c / 2048 - 2048) / 12) ^ 2 + 251 * (en + ed) ^ 2
  have p := poincare (cd_hd O.cd) (O.cd.continuous_deriv le_rfl)
  --> p : ∫ (t : ℝ) in 0..1, f t ^ 2 ≤ (∫ (t : ℝ) in 0..1, f t) ^ 2 + (∫ (t : ℝ) in 0..1, deriv f t ^ 2) / 8
  rw [square4]; simp only [Nat.cast_add, Nat.cast_mul, cast_dist, abs_mul_abs_self, Nat.cast_ofNat, av3_eq O.le]
  --> ⊢ |(∫ (t : ℝ) in 0..1, f t) - (3 * (↑r + ↑s) + 4 * (8388608 - ↑c) - 117440512) / 98304| ≤ en + ed / 3 ∧ … ≤ 1.004 * ((3 * (↑r + ↑s) + 4 * (8388608 - ↑c) - 117440512) * (3 * (↑r + ↑s) + 4 * (8388608 - ↑c) - 117440512) + ↑beta * (3 * ((↑s - ↑r) * (↑s - ↑r)) + 16 * ((↑c - 4194304) * (↑c - 4194304) + ↑k * ↑k))) / 9663676416 + …
  exact ⟨le_of_eq_of_le (congrArg abs (by ring)) a, by linear_combination p + d + (beta : ℝ) / 12 * b⟩

lemma One.mono {f r s c k en ed en' ed'} (O : One f r s c k en ed) (a : en ≤ en') (b : ed ≤ ed') : One f r s c k en' ed' :=
  ⟨O.cd, O.left.trans a, O.right.trans a, O.bub.weaken 0 0 0 (by simp) (by simp) le_rfl (by linarith), O.le⟩

/-! ## The filter along an orbit -/

def mixN (a x z up : ℕ) : ℕ := (a * x + (256 - a) * z) / 256 + up
def filtN (up : ℕ) (x : ℕ → ℕ) : ℕ → ℕ
  | 0 => x 0
  | i + 1 => mixN (ka (i + 1)) (x (i + 1)) (filtN up x i) up
def filt (x : ℕ → ℝ) : ℕ → ℝ
  | 0 => x 0
  | i + 1 => ka (i + 1) / 256 * x (i + 1) + (1 - ka (i + 1) / 256) * filt x i

def upto (f : ℕ → ℕ) : ℕ → ℕ
  | 0 => 0
  | n + 1 => upto f n + f n
def rN (x : ℕ → ℕ) := filtN 0 fun i => fR (x i)
def cN (x : ℕ → ℕ) := filtN 0 fun i => fC (x i)
def kN (x : ℕ → ℕ) := filtN 1 fun i => fK (x i) * 64
def termN (x y : ℕ → ℕ) (i : ℕ) : ℕ := ku i * square4 (rN x i) (rN y i) (cN x i) (kN x i)

lemma formF_eq (x y : ℕ → ℕ) : formF x y = ∑ i ∈ Finset.range 32,
    ku i * square4 (filtN 0 (fun i => fR (x i)) i) (filtN 0 (fun i => fR (y i)) i) (filtN 0 (fun i => fC (x i)) i) (filtN 1 (fun i => fK (x i) * 64) i) := by
  have e : ∀ (f : ℕ → ℕ) n, ∑ i ∈ Finset.range n, f i = upto f n := fun f n => by
    induction n with
    | zero => rfl
    | succ n ih => rw [Finset.sum_range_succ, ih, upto]
  rw [e, formF]
  change _ = upto (termN x y) 32
  name_lets [r0 := rN x 0, s0 := rN y 0, c0 := cN x 0, q0 := kN x 0, t0 := upto (termN x y) 1,
    r1 := rN x 1, s1 := rN y 1, c1 := cN x 1, q1 := kN x 1, t1 := upto (termN x y) 2,
    r2 := rN x 2, s2 := rN y 2, c2 := cN x 2, q2 := kN x 2, t2 := upto (termN x y) 3,
    r3 := rN x 3, s3 := rN y 3, c3 := cN x 3, q3 := kN x 3, t3 := upto (termN x y) 4,
    r4 := rN x 4, s4 := rN y 4, c4 := cN x 4, q4 := kN x 4, t4 := upto (termN x y) 5,
    r5 := rN x 5, s5 := rN y 5, c5 := cN x 5, q5 := kN x 5, t5 := upto (termN x y) 6,
    r6 := rN x 6, s6 := rN y 6, c6 := cN x 6, q6 := kN x 6, t6 := upto (termN x y) 7,
    … (23 more lines like those above)
    r30 := rN x 30, s30 := rN y 30, c30 := cN x 30, q30 := kN x 30, t30 := upto (termN x y) 31,
    r31 := rN x 31, s31 := rN y 31, c31 := cN x 31, q31 := kN x 31, t31 := upto (termN x y) 32]

lemma One.mix {f g r s c k r' s' c' k' en ed} (O : One f r s c k en ed) (P : One g r' s' c' k' (en + 1 / 2048) (ed + 1 / 512)) {a : ℕ} (a0 : 32 ≤ a) (a1 : a ≤ 256) :
    One (fun t => a / 256 * f t + (1 - a / 256) * g t) (mixN a r r' 0) (mixN a s s' 0) (mixN a c c' 0) (mixN a k k' 1) (en + 1 / 2048) (ed + 1 / 512) := by
  have m : ∀ x z up, ∃ e : ℝ, 0 ≤ e ∧ e ≤ 1 ∧ (mixN a x z up : ℝ) = a / 256 * x + (1 - a / 256) * z - e + up := fun x z up => by
    --> x z up : ℕ  ⊢ ∃ e, 0 ≤ e ∧ e ≤ 1 ∧ ↑(mixN a x z up) = ↑a / 256 * ↑x + (1 - ↑a / 256) * ↑z - e + ↑up
    obtain ⟨e, e0, e1, h⟩ := cast_div (a * x + (256 - a) * z) 256
    --> e : ℝ;  e0 : 0 ≤ e;  e1 : e ≤ 1
    --> h : ↑((a * x + (256 - a) * z) / 256) = ↑(a * x + (256 - a) * z) / ↑256 - e
    exact ⟨e, e0, e1, by simp only [mixN, Nat.cast_add, h, Nat.cast_mul, Nat.cast_sub a1, Nat.cast_ofNat]; /-> ⊢ (↑a * ↑x + (256 - ↑a) * ↑z) / 256 - e + ↑up = ↑a / 256 * ↑x + (1 - ↑a / 256) * ↑z - e + ↑up -/ ring⟩
  rify at a0 a1
  --> a0 : 32 ≤ ↑a;  a1 : ↑a ≤ 256
  have b0 : (1 / 8 : ℝ) ≤ a / 256 := by linarith
  have b1 : (0 : ℝ) ≤ 1 - a / 256 := by linarith
  have b2 : (0 : ℝ) ≤ a / 256 := by linarith
  generalize (a : ℝ) / 256 = b at *
  --> b : ℝ;  m : ∀ (x z up : ℕ), ∃ e, 0 ≤ e ∧ e ≤ 1 ∧ ↑(mixN a x z up) = b * ↑x + (1 - b) * ↑z - e + ↑up
  --> b0 : 1 / 8 ≤ b;  b1 : 0 ≤ 1 - b;  b2 : 0 ≤ b
  --> ⊢ One (fun t => b * f t + (1 - b) * g t) (mixN a r r' 0) (mixN a s s' 0) (mixN a c c' 0) (mixN a k k' 1) (en + 1 / 2048) (ed + 1 / 512)
  have node : ∀ {u v : ℝ} {x z : ℕ}, |u - (x / 16384 - 1024)| ≤ en → |v - (z / 16384 - 1024)| ≤ en + 1 / 2048 →
      |b * u + (1 - b) * v - (mixN a x z 0 / 16384 - 1024)| ≤ en + 1 / 2048 := by
    intro u v x z h k
    --> O : One f r s c k✝ en ed;  u v : ℝ;  x z : ℕ;  h : |u - (↑x / 16384 - 1024)| ≤ en
    --> k : |v - (↑z / 16384 - 1024)| ≤ en + 1 / 2048
    obtain ⟨e, e0, e1, he⟩ := m x z 0
    --> e : ℝ;  e0 : 0 ≤ e;  e1 : e ≤ 1;  he : ↑(mixN a x z 0) = b * ↑x + (1 - b) * ↑z - e + ↑0
    rw [he, Nat.cast_zero]; rw [abs_le] at h k ⊢
    --> h : -en ≤ u - (↑x / 16384 - 1024) ∧ u - (↑x / 16384 - 1024) ≤ en
    --> k : -(en + 1 / 2048) ≤ v - (↑z / 16384 - 1024) ∧ v - (↑z / 16384 - 1024) ≤ en + 1 / 2048
    --> ⊢ -(en + 1 / 2048) ≤ b * u + (1 - b) * v - ((b * ↑x + (1 - b) * ↑z - e + 0) / 16384 - 1024) ∧ b * u + (1 - b) * v - ((b * ↑x + (1 - b) * ↑z - e + 0) / 16384 - 1024) ≤ en + 1 / 2048
    exact ⟨by linear_combination b * h.1 + (1 - b) * k.1 + e0 / 16384 + b0 / 2048, by linear_combination b * h.2 + (1 - b) * k.2 + e1 / 16384 + b0 / 2048⟩
  obtain ⟨e, e0, e1, he⟩ := m c c' 0
  --> e : ℝ;  e0 : 0 ≤ e;  e1 : e ≤ 1;  he : ↑(mixN a c c' 0) = b * ↑c + (1 - b) * ↑c' - e + ↑0
  obtain ⟨d, d0, d1, hd⟩ := m k k' 1
  --> d : ℝ;  d0 : 0 ≤ d;  d1 : d ≤ 1;  hd : ↑(mixN a k k' 1) = b * ↑k + (1 - b) * ↑k' - d + ↑1
  refine ⟨by have := O.cd; have := P.cd; fun_prop, node O.left P.left, node O.right P.right,
    (((Bub.line 0).add O.bub b).add P.bub (1 - b)).weaken 0 0 (1 / 2048) (fun t _ => ?_) ?_ ?_ ?_, ?_⟩
  --> t : ℝ;  x✝ : t ∈ Icc 0 1
  --> ⊢ |deriv (fun t => b * f t + (1 - b) * g t) t - (0 * t + b * deriv f t + (1 - b) * deriv g t) - 0| ≤ 0
  · rw [(((cd_hd O.cd t).const_mul b).fun_add ((cd_hd P.cd t).const_mul (1 - b))).deriv]; /-> ⊢ |b * deriv f t + (1 - b) * deriv g t - (0 * t + b * deriv f t + (1 - b) * deriv g t) - 0| ≤ 0 -/ simp
  --> ⊢ |0 + b * (↑c / 2048 - 2048) + (1 - b) * (↑c' / 2048 - 2048) - (↑(mixN a c c' 0) / 2048 - 2048)| ≤ 1 / 2048
  · rw [he, Nat.cast_zero]; /-> ⊢ |… - ((b * ↑c + (1 - b) * ↑c' - e + 0) / 2048 - 2048)| ≤ 1 / 2048 -/ exact abs_le.2 ⟨by linarith, by linarith⟩
  --> ⊢ 0 + |b| * (↑k / 2048) + |1 - b| * (↑k' / 2048) ≤ ↑(mixN a k k' 1) / 2048
  · rw [hd, abs_of_nonneg b1, abs_of_nonneg b2, Nat.cast_one]; /-> ⊢ 0 + b * (↑k / 2048) + (1 - b) * (↑k' / 2048) ≤ (b * ↑k + (1 - b) * ↑k' - d + 1) / 2048 -/ linarith
  --> ⊢ 0 + |b| * ed + |1 - b| * (ed + 1 / 512) + 0 + 1 / 2048 / 2 ≤ ed + 1 / 512
  · rw [abs_of_nonneg b1, abs_of_nonneg b2]; /-> ⊢ 0 + b * ed + (1 - b) * (ed + 1 / 512) + 0 + 1 / 2048 / 2 ≤ ed + 1 / 512 -/ linarith
  --> ⊢ mixN a c c' 0 ≤ 8388608
  · have u := O.le; have v := P.le
    --> u : c ≤ 8388608;  v : c' ≤ 8388608
    rify at u v ⊢; rw [he, Nat.cast_zero]; /-> u : ↑c ≤ 8388608;  v : ↑c' ≤ 8388608  ⊢ b * ↑c + (1 - b) * ↑c' - e + 0 ≤ 8388608 -/ linear_combination b * u + (1 - b) * v + e0

lemma kalman (H : Hyp) (W f V : ℕ → ℝ) (hV : ∀ i < 31, (W (i + 1) - W i) ^ 2 ≤ (V i - W i) ^ 2) :
    ∑ i ∈ Finset.range 32, (2 * W i * f i - kappa0 * W i ^ 2 - edge0 * (V i - W i) ^ 2) ≤ ∑ i ∈ Finset.range 32, ku i * filt f i ^ 2 := by
  have e0 := H.he0
  --> e0 : 0 < edge0
  have key : ∀ n ≤ 31, ∑ i ∈ Finset.range n, (2 * W i * f i - kappa0 * W i ^ 2 - edge0 * (V i - W i) ^ 2) + (2 * W n * f n - kappa0 * W n ^ 2) ≤
      ∑ i ∈ Finset.range n, ku i * filt f i ^ 2 + 2 * (ks n * filt f n) * W n - kh n * W n ^ 2 := by
    intro n hn
    --> n : ℕ;  hn : n ≤ 31
    induction n with
    --> hn : 0 ≤ 31
    --> ⊢ ∑ i ∈ Finset.range 0, … + (2 * W 0 * f 0 - kappa0 * W 0 ^ 2) ≤ ∑ i ∈ Finset.range 0, ↑(ku i) * filt f i ^ 2 + 2 * (ks 0 * filt f 0) * W 0 - kh 0 * W 0 ^ 2
    | zero => simp only [ks, kh, filt, H.ka0, if_true, Finset.sum_range_zero]; push_cast; /-> ⊢ 0 + (2 * W 0 * f 0 - kappa0 * W 0 ^ 2) ≤ 0 + 2 * (256 / 256 * f 0) * W 0 - kappa0 * W 0 ^ 2 -/ linarith
    | succ n ih =>
      --> ih : n ≤ 31 → ∑ i ∈ Finset.range n, (2 * W i * f i - kappa0 * W i ^ 2 - edge0 * (V i - W i) ^ 2) + (2 * W n * f n - kappa0 * W n ^ 2) ≤ ∑ i ∈ Finset.range n, ↑(ku i) * filt f i ^ 2 + 2 * (ks n * filt f n) * W n - kh n * W n ^ 2
      --> hn : n + 1 ≤ 31
      --> ⊢ ∑ i ∈ Finset.range (n + 1), … + (2 * W (n + 1) * f (n + 1) - kappa0 * W (n + 1) ^ 2) ≤ ∑ i ∈ Finset.range (n + 1), ↑(ku i) * filt f i ^ 2 + 2 * (ks (n + 1) * filt f (n + 1)) * W (n + 1) - kh (n + 1) * W (n + 1) ^ 2
      obtain ⟨g0, u, h⟩ := H.ku0 n hn
      --> g0 : 0 < kg n;  u : ks n ^ 2 * kg n / edge0 ≤ ↑(ku n);  h : edge0 * (1 / kg n - 1) ≤ kh n
      have a0 : (0 : ℝ) < ka n := Nat.cast_pos.2 (by have := H.ka1 n (by omega); /-> this : 32 ≤ ka n ∧ ka n ≤ 256  ⊢ 0 < ka n -/ omega)
      have a1 : (0 : ℝ) < ka (n + 1) := Nat.cast_pos.2 (by have := H.ka1 (n + 1) (by omega); /-> this : 32 ≤ ka (n + 1) ∧ ka (n + 1) ≤ 256  ⊢ 0 < ka (n + 1) -/ omega)
      have s : ks (n + 1) * filt f (n + 1) = f (n + 1) + kg n * (ks n * filt f n) := by simp only [filt, kg, ks]; /-> ⊢ 256 / ↑(ka (n + 1)) * (↑(ka (n + 1)) / 256 * f (n + 1) + (1 - ↑(ka (n + 1)) / 256) * filt f n) = f (n + 1) + (256 / ↑(ka (n + 1)) - 1) / (256 / ↑(ka n)) * (256 / ↑(ka n) * filt f n) -/ field_simp
      have q : 0 ≤ (kg n * ks n * filt f n - edge0 * (W n - kg n * W (n + 1))) ^ 2 / (edge0 * kg n) := by positivity
      rw [show (kg n * ks n * filt f n - edge0 * (W n - kg n * W (n + 1))) ^ 2 / (edge0 * kg n) = ks n ^ 2 * kg n / edge0 * filt f n ^ 2 -
        2 * ks n * filt f n * (W n - kg n * W (n + 1)) + edge0 * (1 / kg n * W n ^ 2 - 2 * W n * W (n + 1) + kg n * W (n + 1) ^ 2) by field_simp; ring] at q
      --> q : 0 ≤ ks n ^ 2 * kg n / edge0 * filt f n ^ 2 - 2 * ks n * filt f n * (W n - kg n * W (n + 1)) + edge0 * (1 / kg n * W n ^ 2 - 2 * W n * W (n + 1) + kg n * W (n + 1) ^ 2)
      rw [Finset.sum_range_succ, Finset.sum_range_succ, s, kh.eq_1 (n + 1), if_neg n.succ_ne_zero, Nat.add_sub_cancel]
      --> ⊢ ∑ x ∈ Finset.range n, (2 * W x * f x - kappa0 * W x ^ 2 - edge0 * (V x - W x) ^ 2) + (2 * W n * f n - kappa0 * W n ^ 2 - edge0 * (V n - W n) ^ 2) + … ≤ ∑ x ∈ Finset.range n, ↑(ku x) * filt f x ^ 2 + ↑(ku n) * filt f n ^ 2 + 2 * (f (n + 1) + kg n * (ks n * filt f n)) * W (n + 1) - (kappa0 + edge0 * (1 - kg n)) * W (n + 1) ^ 2
      linear_combination ih (by omega) + q + filt f n ^ 2 * u + W n ^ 2 * h + edge0 * hV n hn
  have h0 := H.kh1
  --> h0 : 0 < kh 31
  have q : 0 ≤ (ks 31 * filt f 31 - kh 31 * W 31) ^ 2 / kh 31 := by positivity
  rw [show (ks 31 * filt f 31 - kh 31 * W 31) ^ 2 / kh 31 = ks 31 ^ 2 / kh 31 * filt f 31 ^ 2 - 2 * ks 31 * filt f 31 * W 31 + kh 31 * W 31 ^ 2 by
    generalize filt f 31 = z; generalize kh 31 = h at h0; field_simp; ring] at q
  --> q : 0 ≤ ks 31 ^ 2 / kh 31 * filt f 31 ^ 2 - 2 * ks 31 * filt f 31 * W 31 + kh 31 * W 31 ^ 2
  rw [Finset.sum_range_succ _ 31, Finset.sum_range_succ _ 31]
  --> ⊢ ∑ x ∈ Finset.range 31, (2 * W x * f x - kappa0 * W x ^ 2 - edge0 * (V x - W x) ^ 2) + (2 * W 31 * f 31 - kappa0 * W 31 ^ 2 - edge0 * (V 31 - W 31) ^ 2) ≤ ∑ x ∈ Finset.range 31, ↑(ku x) * filt f x ^ 2 + ↑(ku 31) * filt f 31 ^ 2
  linear_combination key 31 le_rfl + q + filt f 31 ^ 2 * H.ku1 + edge0 * sq_nonneg (V 31 - W 31)

/-- One column of cells along an orbit. -/
lemma column (H : Hyp) {f : ℕ → ℝ → ℝ} {x y : ℕ → ℕ} (O : ∀ i < 32, One (f i) (fR (x i)) (fR (y i)) (fC (x i)) (fK (x i) * 64) EN ED)
    {F : ℝ → ℝ} (cF : Continuous F) (hF : ∀ t, F t ≤ ∑ i ∈ Finset.range 32, ku i * filt (fun l => f l t) i ^ 2 +
      1 / (omg * omg) * ∑ i ∈ Finset.range 32, ku i * filt (fun l => deriv (f l) t) i ^ 2) :
    ∫ t in 0..1, F t ≤ 1.004 * ((formF x y / 1048576 + 1 : ℕ) : ℝ) / 9216 + noise := by
  have Z : ∀ i < 32, One (fun t => filt (fun l => f l t) i) (filtN 0 (fun i => fR (x i)) i) (filtN 0 (fun i => fR (y i)) i) (filtN 0 (fun i => fC (x i)) i)
      (filtN 1 (fun i => fK (x i) * 64) i) (EN + 1 / 2048) (ED + 1 / 512) ∧ ∀ t, HasDerivAt (fun t => filt (fun l => f l t) i) (filt (fun l => deriv (f l) t) i) t := by
    intro i hi
    --> i : ℕ;  hi : i < 32
    induction i with
    --> hi : 0 < 32
    --> ⊢ One (fun t => filt (fun l => f l t) 0) (filtN 0 (fun i => fR (x i)) 0) (filtN 0 (fun i => fR (y i)) 0) (filtN 0 (fun i => fC (x i)) 0) (filtN 1 (fun i => fK (x i) * 64) 0) (EN + 1 / 2048) (ED + 1 / 512) ∧ ∀ (t : ℝ), HasDerivAt (fun t => filt (fun l => f l t) 0) (filt (fun l => deriv (f l) t) 0) t
    | zero => simp only [filt, filtN]; /-> ⊢ One (fun t => f 0 t) (fR (x 0)) (fR (y 0)) (fC (x 0)) (fK (x 0) * 64) (EN + 1 / 2048) (ED + 1 / 512) ∧ ∀ (t : ℝ), HasDerivAt (fun t => f 0 t) (deriv (f 0) t) t -/ exact ⟨(O 0 hi).mono (by linarith) (by linarith), cd_hd (O 0 hi).cd⟩
    | succ i ih =>
      --> ih : i < 32 → One (fun t => filt (fun l => f l t) i) (filtN 0 (fun i => fR (x i)) i) (filtN 0 (fun i => fR (y i)) i) (filtN 0 (fun i => fC (x i)) i) (filtN 1 (fun i => fK (x i) * 64) i) (EN + 1 / 2048) (ED + 1 / 512) ∧ ∀ (t : ℝ), HasDerivAt (fun t => filt (fun l => f l t) i) (filt (fun l => deriv (f l) t) i) t
      --> hi : i + 1 < 32
      --> ⊢ One (fun t => filt (fun l => f l t) (i + 1)) (filtN 0 (fun i => fR (x i)) (i + 1)) (filtN 0 (fun i => fR (y i)) (i + 1)) (filtN 0 (fun i => fC (x i)) (i + 1)) (filtN 1 (fun i => fK (x i) * 64) (i + 1)) (EN + 1 / 2048) (ED + 1 / 512) ∧ ∀ (t : ℝ), HasDerivAt (fun t => filt (fun l => f l t) (i + 1)) (filt (fun l => deriv (f l) t) (i + 1)) t
      obtain ⟨a, b⟩ := ih (by omega)
      --> a : One (fun t => filt (fun l => f l t) i) (filtN 0 (fun i => fR (x i)) i) (filtN 0 (fun i => fR (y i)) i) (filtN 0 (fun i => fC (x i)) i) (filtN 1 (fun i => fK (x i) * 64) i) (EN + 1 / 2048) (ED + 1 / 512)
      --> b : ∀ (t : ℝ), HasDerivAt (fun t => filt (fun l => f l t) i) (filt (fun l => deriv (f l) t) i) t
      simp only [filt, filtN]
      exact ⟨(O _ hi).mix a (H.ka1 _ hi).1 (H.ka1 _ hi).2, fun t => ((cd_hd (O _ hi).cd t).const_mul _).fun_add ((b t).const_mul _)⟩
  obtain ⟨G, hG⟩ : ∃ G : ℕ → ℝ → ℝ, ∀ i t, G i t = ku i * (filt (fun l => f l t) i ^ 2 + 1 / (omg * omg) * filt (fun l => deriv (f l) t) i ^ 2) := ⟨_, fun _ _ => rfl⟩
  have B : ∀ i ∈ Finset.range 32, Continuous (G i) ∧ ∫ t in 0..1, G i t ≤ 1.004 / 9663676416 * ((ku i * square4 (filtN 0 (fun i => fR (x i)) i) (filtN 0 (fun i => fR (y i)) i)
      (filtN 0 (fun i => fC (x i)) i) (filtN 1 (fun i => fK (x i) * 64) i) : ℕ) : ℝ) + 251 * (1 + beta / 3) * (EN + 1 / 2048 + (ED + 1 / 512)) ^ 2 * ku i := by
    intro i hi
    --> i : ℕ;  hi : i ∈ Finset.range 32
    obtain ⟨a, b⟩ := Z i (Finset.mem_range.1 hi)
    --> a : One (fun t => filt (fun l => f l t) i) (filtN 0 (fun i => fR (x i)) i) (filtN 0 (fun i => fR (y i)) i) (filtN 0 (fun i => fC (x i)) i) (filtN 1 (fun i => fK (x i) * 64) i) (EN + 1 / 2048) (ED + 1 / 512)
    --> b : ∀ (t : ℝ), HasDerivAt (fun t => filt (fun l => f l t) i) (filt (fun l => deriv (f l) t) i) t
    obtain ⟨g, hg⟩ : ∃ g : ℝ → ℝ, ∀ t, filt (fun l => f l t) i = g t := ⟨_, fun _ => rfl⟩
    simp only [hg] at a b
    --> a : One (fun t => g t) (filtN 0 (fun i => fR (x i)) i) (filtN 0 (fun i => fR (y i)) i) (filtN 0 (fun i => fC (x i)) i) … (EN + 1 / 2048) (ED + 1 / 512)
    --> b : ∀ (t : ℝ), HasDerivAt (fun t => g t) (filt (fun l => deriv (f l) t) i) t
    rw [show G i = fun t => ku i * (g t ^ 2 + 1 / (omg * omg) * deriv g t ^ 2) from funext fun t => by rw [hG, hg, (b t).deriv]]
    --> ⊢ (Continuous fun t => ↑(ku i) * (g t ^ 2 + 1 / (omg * omg) * deriv g t ^ 2)) ∧ ∫ (t : ℝ) in 0..1, (fun t => ↑(ku i) * (g t ^ 2 + 1 / (omg * omg) * deriv g t ^ 2)) t ≤ …
    have c0 : Continuous g := a.cd.continuous; have c1 : Continuous (deriv g) := a.cd.continuous_deriv le_rfl
    have d0 : 0 ≤ ∫ t in 0..1, deriv g t ^ 2 := intervalIntegral.integral_nonneg zero_le_one fun _ _ => sq_nonneg _
    refine ⟨by fun_prop, ?_⟩
    --> ⊢ ∫ (t : ℝ) in 0..1, (fun t => ↑(ku i) * (g t ^ 2 + 1 / (omg * omg) * deriv g t ^ 2)) t ≤ 1.004 / 9663676416 * ↑(ku i * square4 (filtN 0 (fun i => fR (x i)) i) (filtN 0 (fun i => fR (y i)) i) (filtN 0 (fun i => fC (x i)) i) (filtN 1 (fun i => fK (x i) * 64) i)) + 251 * (1 + ↑beta / 3) * (EN + 1 / 2048 + (ED + 1 / 512)) ^ 2 * ↑(ku i)
    isimp; rw [Nat.cast_mul]
    --> ⊢ ↑(ku i) * ((∫ (x : ℝ) in 0..1, g x ^ 2) + 1 / (omg * omg) * ∫ (x : ℝ) in 0..1, deriv g x ^ 2) ≤ 1.004 / 9663676416 * (↑(ku i) * ↑(square4 (filtN 0 (fun i => fR (x i)) i) (filtN 0 (fun i => fR (y i)) i) (filtN 0 (fun i => fC (x i)) i) …)) + …
    linear_combination (ku i : ℝ) * (a.final.2 + (∫ t in 0..1, deriv g t ^ 2) * H.hβ)
  have a := i_mono zero_le_one F (fun t => ∑ i ∈ Finset.range 32, G i t) (fun t _ => (hF t).trans_eq (by
    --> t : ℝ;  x✝ : t ∈ Icc 0 1
    --> ⊢ ∑ i ∈ Finset.range 32, ↑(ku i) * filt (fun l => f l t) i ^ 2 + 1 / (omg * omg) * ∑ i ∈ Finset.range 32, ↑(ku i) * filt (fun l => deriv (f l) t) i ^ 2 = ∑ i ∈ Finset.range 32, G i t
    rw [Finset.mul_sum, ← Finset.sum_add_distrib]; exact Finset.sum_congr rfl fun i _ => by rw [hG]; ring)) cF (continuous_finsetSum _ fun i hi => (B i hi).1)
  --> a : ∫ (x : ℝ) in 0..1, F x ≤ ∫ (x : ℝ) in 0..1, ∑ i ∈ Finset.range 32, G i x
  rw [intervalIntegral.integral_finsetSum fun i hi => (B i hi).1.intervalIntegrable _ _] at a
  --> a : ∫ (x : ℝ) in 0..1, F x ≤ ∑ i ∈ Finset.range 32, ∫ (x : ℝ) in 0..1, G i x
  have b := a.trans (Finset.sum_le_sum fun i hi => (B i hi).2)
  --> b : ∫ (x : ℝ) in 0..1, F x ≤ ∑ i ∈ Finset.range 32, (1.004 / 9663676416 * ↑(ku i * square4 (filtN 0 (fun i => fR (x i)) i) (filtN 0 (fun i => fR (y i)) i) (filtN 0 (fun i => fC (x i)) i) (filtN 1 (fun i => fK (x i) * 64) i)) + 251 * (1 + ↑beta / 3) * (EN + 1 / 2048 + (ED + 1 / 512)) ^ 2 * ↑(ku i))
  rw [Finset.sum_add_distrib, ← Finset.mul_sum, ← Finset.mul_sum, ← Nat.cast_sum, ← Nat.cast_sum, ← formF_eq] at b
  --> b : ∫ (x : ℝ) in 0..1, F x ≤ 1.004 / 9663676416 * ↑(formF x y) + … * ↑(∑ x ∈ Finset.range 32, ku x)
  obtain ⟨e, -, e1, he⟩ := cast_div (formF x y) 1048576
  --> e : ℝ;  e1 : e ≤ 1;  he : ↑(formF x y / 1048576) = ↑(formF x y) / ↑1048576 - e
  simp only [Nat.cast_add, he, noise, Nat.cast_ofNat, Nat.cast_one]
  --> ⊢ ∫ (t : ℝ) in 0..1, F t ≤ 1.004 * (↑(formF x y) / 1048576 - e + 1) / 9216 + ↑(∑ i ∈ Finset.range 32, ku i) * (251 * (1 + ↑beta / 3) * (EN + 1 / 2048 + (ED + 1 / 512)) ^ 2)
  linear_combination b + 1.004 / 9216 * e1

section width
variable [Wd]
lemma rn_eq : rn = (nn : ℝ) := rfl
lemma nn_eq : nn = nc * mm := rfl
lemma rn_mul : rn = (nc : ℝ) * mm := by rw [rn_eq, nn_eq, Nat.cast_mul]
lemma Hyp.hnc (H : Hyp) : 0 < nc := Wd.pos
lemma Hyp.n0 (H : Hyp) : 0 < rn := rn_mul ▸ mul_pos (Nat.cast_pos.2 H.hnc) H.mr

/-- `P j / 2^53` is nearly `g j`, and `g` is nearly affine on each cell. -/
structure Mv (P : ℕ → ℕ) (g : ℝ → ℝ) (N : ℕ) (δ ω : ℝ) : Prop where
  cd : ContDiff ℝ 1 g
  node : ∀ j ≤ nn, 9007199254740992 ≤ P j ∧ iN (P j) + 3 ≤ N ∧ |g j - P j / 9007199254740992| ≤ δ
  step : ∀ j < nn, P j ≤ P (j + 1) ∧ P (j + 1) ≤ 9007199254740992 + P j ∧ ∀ t ∈ Icc (0 : ℝ) 1, |deriv g (j + t) - deriv g j| ≤ ω
  small : 2 * ω + 3 * δ ≤ 0.5

lemma term_node (H : Hyp) {c w N P g δ ω} (G : Good c w N) (M : Mv P g N δ ω) {j : ℕ} (hj : j ≤ nn) :
    nodeN w (P j) ≤ 562949953421312 ∧ |(nodeN w (P j) : ℝ) / 65536 - 4202496 - sp c (g j)| ≤ OE * δ + 1 / 32768 := by
  obtain ⟨p0, p1, p2⟩ := M.node j hj
  --> p0 : 9007199254740992 ≤ P j;  p1 : iN (P j) + 3 ≤ N;  p2 : |g ↑j - ↑(P j) / 9007199254740992| ≤ δ
  have ω0 := (abs_nonneg _).trans ((M.step 0 (Nat.mul_pos H.hnc H.m0)).2.2 0 (by simp))
  --> ω0 : 0 ≤ ω
  have sm := M.small
  --> sm : 2 * ω + 3 * δ ≤ 0.5
  generalize P j = p at *
  --> p : ℕ;  p0 : 9007199254740992 ≤ p;  p1 : iN p + 3 ≤ N;  p2 : |g ↑j - ↑p / 9007199254740992| ≤ δ
  --> ⊢ nodeN w p ≤ 562949953421312 ∧ |↑(nodeN w p) / 65536 - 4202496 - sp c (g ↑j)| ≤ ↑OE * δ + 1 / 32768
  obtain ⟨e0, e1, e2, ok⟩ := G (iN p) (by omega)
  --> e0 : c ↑(iN p) = ↑(w (iN p));  e1 : c (↑(iN p) + 1) = ↑(w (iN p + 1))
  --> e2 : c (↑(iN p) + 2) = ↑(w (iN p + 2));  ok : Ok3 (w (iN p)) (w (iN p + 1)) (w (iN p + 2))
  have hu : p % 9007199254740992 / 8192 < 1099511627776 := by omega
  have k : 9007199254740992 * iN p + 8192 * (p % 9007199254740992 / 8192) ≤ p ∧ p ≤ 9007199254740992 * iN p + 8192 * (p % 9007199254740992 / 8192 + 1) ∧
    p ≤ 9007199254740992 * (iN p + 1) := by unfold iN; /-> ⊢ 9007199254740992 * (p / 9007199254740992) + … ≤ p ∧ p ≤ 9007199254740992 * (p / 9007199254740992) + … ∧ p ≤ 9007199254740992 * (p / 9007199254740992 + 1) -/ omega
  unfold nodeN
  --> ⊢ node3 (w (iN p)) (w (iN p + 1)) (w (iN p + 2)) (p % 9007199254740992 / 8192) ≤ 562949953421312 ∧ |↑(node3 (w (iN p)) (w (iN p + 1)) (w (iN p + 2)) (p % 9007199254740992 / 8192)) / 65536 - 4202496 - sp c (g ↑j)| ≤ ↑OE * δ + 1 / 32768
  generalize p % 9007199254740992 / 8192 = u at *
  --> u : ℕ;  hu : u < 1099511627776
  --> k : 9007199254740992 * iN p + 8192 * u ≤ p ∧ p ≤ 9007199254740992 * iN p + 8192 * (u + 1) ∧ p ≤ 9007199254740992 * (iN p + 1)
  --> ⊢ node3 (w (iN p)) (w (iN p + 1)) (w (iN p + 2)) u ≤ 562949953421312 ∧ |↑(node3 (w (iN p)) (w (iN p + 1)) (w (iN p + 2)) u) / 65536 - 4202496 - sp c (g ↑j)| ≤ ↑OE * δ + 1 / 32768
  generalize iN p = i at *
  --> i : ℕ;  p1 : i + 3 ≤ N;  e0 : c ↑i = ↑(w i);  e1 : c (↑i + 1) = ↑(w (i + 1))
  --> e2 : c (↑i + 2) = ↑(w (i + 2));  ok : Ok3 (w i) (w (i + 1)) (w (i + 2))
  --> k : 9007199254740992 * i + 8192 * u ≤ p ∧ p ≤ 9007199254740992 * i + 8192 * (u + 1) ∧ p ≤ 9007199254740992 * (i + 1)
  --> ⊢ node3 (w i) (w (i + 1)) (w (i + 2)) u ≤ 562949953421312 ∧ |↑(node3 (w i) (w (i + 1)) (w (i + 2)) u) / 65536 - 4202496 - sp c (g ↑j)| ≤ ↑OE * δ + 1 / 32768
  have := u.cast_nonneg (α := ℝ)
  --> this : 0 ≤ ↑u
  rify at k p0 p1
  --> k : 9007199254740992 * ↑i + 8192 * ↑u ≤ ↑p ∧ ↑p ≤ 9007199254740992 * ↑i + 8192 * (↑u + 1) ∧ ↑p ≤ 9007199254740992 * (↑i + 1)
  --> p0 : 9007199254740992 ≤ ↑p;  p1 : ↑i + 3 ≤ ↑N
  have h := node3_spec H ok hu (f := p / 9007199254740992 - i) (by linarith) (by linarith)
  --> h : |↑(node3 (w i) (w (i + 1)) (w (i + 2)) u) / 65536 - 4202496 - ((↑(w i) + ↑(w (i + 1))) / 2 + (↑(w (i + 1)) - ↑(w i)) * (↑p / 9007199254740992 - ↑i) + (↑(w i) + ↑(w (i + 2)) - 2 * ↑(w (i + 1))) / 2 * (↑p / 9007199254740992 - ↑i) ^ 2)| ≤ 1 / 32768
  have e := sp_eq c (k := i) (y := p / 9007199254740992) (by push_cast; linarith) (by push_cast; /-> ⊢ ↑p / 9007199254740992 ≤ ↑i + 1 -/ linarith)
  --> e : sp c (↑p / 9007199254740992) = pc c (↑i) (↑p / 9007199254740992)
  rw [pc, d2, e0, e1, e2, Int.cast_natCast] at e
  --> e : sp c (↑p / 9007199254740992) = (↑(w i) + ↑(w (i + 1))) / 2 + (↑(w (i + 1)) - ↑(w i)) * (↑p / 9007199254740992 - ↑i) + (↑(w i) + ↑(w (i + 2)) - 2 * ↑(w (i + 1))) / 2 * (↑p / 9007199254740992 - ↑i) ^ 2
  rw [← e, abs_le] at h
  --> h : -(1 / 32768) ≤ … - sp c (↑p / 9007199254740992) ∧ ↑(node3 (w i) (w (i + 1)) (w (i + 2)) u) / 65536 - 4202496 - sp c (↑p / 9007199254740992) ≤ 1 / 32768
  have p3 := abs_le.1 p2
  --> p3 : -δ ≤ g ↑j - ↑p / 9007199254740992 ∧ g ↑j - ↑p / 9007199254740992 ≤ δ
  have r : (p : ℝ) / 9007199254740992 ∈ Ico (0 : ℝ) N := ⟨by linarith, by linarith⟩
  have l := abs_le.1 ((G.lip r (y := g j) ⟨by linarith, by linarith⟩).1.trans (mul_le_mul_of_nonneg_left p2 OE.cast_nonneg))
  --> l : -(↑OE * δ) ≤ sp c (g ↑j) - sp c (↑p / 9007199254740992) ∧ sp c (g ↑j) - sp c (↑p / 9007199254740992) ≤ ↑OE * δ
  have b := abs_le.1 (G.bounds r.1 r.2).1
  --> b : -↑XM ≤ sp c (↑p / 9007199254740992) ∧ sp c (↑p / 9007199254740992) ≤ ↑XM
  have x := H.hXM
  --> x : XM ≤ 1073741824
  rify at x ⊢
  --> x : ↑XM ≤ 1073741824
  --> ⊢ … ≤ 562949953421312 ∧ |↑(node3 (w i) (w (i + 1)) (w (i + 2)) u) / 65536 - 4202496 - sp c (g ↑j)| ≤ ↑OE * δ + 1 / 32768
  exact ⟨by linarith, abs_le.2 ⟨by linarith, by linarith⟩⟩

lemma term_bub {c w N P g δ ω} (G : Good c w N) (M : Mv P g N δ ω) {j : ℕ} (hj : j < nn) {R : ℝ}
    (hR : R = kinkN w (P j) (P (j + 1)) / 1073741824 ∨ SN (P j) (P (j + 1)) = 0 ∧ R = 0) : curvN w (P j) (P (j + 1)) ≤ 562949953421312 ∧
    Bub (fun t => sp' c (g (j + t)) * deriv g (j + t)) (curvN w (P j) (P (j + 1)) / 1073741824 - 131072) R ((OE + 98304) * ω + 147456 * δ + 0.0002) := by
  obtain ⟨p0, p1, p2⟩ := M.node j hj.le
  --> p0 : 9007199254740992 ≤ P j;  p1 : iN (P j) + 3 ≤ N;  p2 : |g ↑j - ↑(P j) / 9007199254740992| ≤ δ
  obtain ⟨-, r1, r2⟩ := M.node (j + 1) hj
  --> r1 : iN (P (j + 1)) + 3 ≤ N;  r2 : |g ↑(j + 1) - ↑(P (j + 1)) / 9007199254740992| ≤ δ
  obtain ⟨m0, m1, m2⟩ := M.step j hj
  --> m0 : P j ≤ P (j + 1);  m1 : P (j + 1) ≤ 9007199254740992 + P j
  --> m2 : ∀ t ∈ Icc 0 1, |deriv g (↑j + t) - deriv g ↑j| ≤ ω
  have sm := M.small
  --> sm : 2 * ω + 3 * δ ≤ 0.5
  generalize P j = p at *; generalize P (j + 1) = r at *
  --> p : ℕ;  p0 : 9007199254740992 ≤ p;  p1 : iN p + 3 ≤ N;  p2 : |g ↑j - ↑p / 9007199254740992| ≤ δ
  --> r : ℕ;  r1 : iN r + 3 ≤ N;  r2 : |g ↑(j + 1) - ↑r / 9007199254740992| ≤ δ
  --> hR : R = ↑(kinkN w p r) / 1073741824 ∨ SN p r = 0 ∧ R = 0;  m0 : p ≤ r;  m1 : r ≤ 9007199254740992 + p
  --> ⊢ curvN w p r ≤ 562949953421312 ∧ Bub … (↑(curvN w p r) / 1073741824 - 131072) R …
  have dd : ∀ k < N, d2 c k = DN (w k) (w (k + 1)) (w (k + 2)) - 16384 ∧ DN (w k) (w (k + 1)) (w (k + 2)) ≤ 32768 := fun k hk => by
    --> k : ℕ;  hk : k < N
    --> ⊢ d2 c ↑k = ↑(DN (w k) (w (k + 1)) (w (k + 2))) - 16384 ∧ DN (w k) (w (k + 1)) (w (k + 2)) ≤ 32768
    obtain ⟨e0, e1, e2, ok⟩ := G k hk
    --> e0 : c ↑k = ↑(w k);  e1 : c (↑k + 1) = ↑(w (k + 1));  e2 : c (↑k + 2) = ↑(w (k + 2))
    --> ok : Ok3 (w k) (w (k + 1)) (w (k + 2))
    obtain ⟨-, -, -, -, -, -, a, b⟩ := ok.real
    --> a : ↑(DN (w k) (w (k + 1)) (w (k + 2))) = 16384 + (↑(w k) + ↑(w (k + 2)) - 2 * ↑(w (k + 1)))
    --> b : DN (w k) (w (k + 1)) (w (k + 2)) ≤ 32768
    exact ⟨by rw [a, d2, e0, e1, e2]; ring, b⟩
  obtain ⟨d0, d0'⟩ : d2 c (iN p) = D0 w p - 16384 ∧ D0 w p ≤ 32768 := by rw [D0]; /-> ⊢ d2 c ↑(iN p) = ↑(DN (w (iN p)) (w (iN p + 1)) (w (iN p + 2))) - 16384 ∧ DN (w (iN p)) (w (iN p + 1)) (w (iN p + 2)) ≤ 32768 -/ exact dd (iN p) (by omega)
  obtain ⟨d1, d1'⟩ : d2 c (iN p + 1) = D1 w p - 16384 ∧ D1 w p ≤ 32768 := by
    rw [D1]; /-> ⊢ d2 c (↑(iN p) + 1) = ↑(DN (w (iN p + 1)) (w (iN p + 2)) (w (iN p + 3))) - 16384 ∧ DN (w (iN p + 1)) (w (iN p + 2)) (w (iN p + 3)) ≤ 32768 -/ simpa only [Nat.cast_add, Nat.cast_one, Nat.add_assoc, Nat.reduceAdd] using dd (iN p + 1) (by omega)
  have hL : LN p r ≤ 1073741824 := by unfold LN; /-> ⊢ r / 8388608 - p / 8388608 ≤ 1073741824 -/ omega
  obtain ⟨s, s0, s1, hs, c1, c2, c3⟩ := curv4_spec (S := SN p r) hL (by unfold SN; omega) d0' d1'
  --> s : ℝ;  s0 : 0 ≤ s;  s1 : s ≤ 1;  hs : ↑(LN p r) * s = ↑(SN p r)
  --> c1 : curv4 (LN p r) (SN p r) (D0 w p) (D1 w p) ≤ 562949953421312
  --> c2 : |(↑(LN p r) / 1073741824) ^ 2 * (↑(D0 w p) - 16384) + (↑(D1 w p) - ↑(D0 w p)) * (↑(LN p r) / 1073741824) ^ 2 * (s ^ 2 * (3 - 2 * s)) - (↑(curv4 (LN p r) (SN p r) (D0 w p) (D1 w p)) / 1073741824 - 131072)| ≤ 1 / 8192
  --> c3 : |↑(D1 w p) - ↑(D0 w p)| * (↑(SN p r) / 1073741824 * (↑(LN p r) / 1073741824 - ↑(SN p r) / 1073741824)) ≤ ↑(kink4 (LN p r) (SN p r) (D0 w p) (D1 w p)) / 1073741824
  rw [kinkN] at hR
  --> hR : R = ↑(kink4 (LN p r) (SN p r) (D0 w p) (D1 w p)) / 1073741824 ∨ SN p r = 0 ∧ R = 0
  rw [curvN]
  --> ⊢ curv4 (LN p r) (SN p r) (D0 w p) (D1 w p) ≤ 562949953421312 ∧ Bub … (↑(curv4 (LN p r) (SN p r) (D0 w p) (D1 w p)) / 1073741824 - 131072) R …
  refine ⟨c1, ?_⟩
  --> ⊢ Bub (fun t => sp' c (g (↑j + t)) * deriv g (↑j + t)) (↑(curv4 (LN p r) (SN p r) (D0 w p) (D1 w p)) / 1073741824 - 131072) R ((↑OE + 98304) * ω + 147456 * δ + 2e-4)
  obtain ⟨F, k0, kS, k⟩ : ∃ F : ℕ, 1 ≤ iN p ∧ 1073741824 + SN p r = max (F + LN p r) 1073741824 ∧ F ≤ 1073741824 ∧ 9007199254740992 * iN p + 8388608 * F ≤ p ∧
      p ≤ 9007199254740992 * iN p + 8388608 * (F + 1) ∧ 9007199254740992 * iN p + 8388608 * (F + LN p r) ≤ r ∧
      r ≤ 9007199254740992 * iN p + 8388608 * (F + LN p r + 1) ∧ 18014398509481984 + r ≤ 9007199254740992 * N :=
    ⟨p / 8388608 % 1073741824, by clear * - p0 r1 m0; unfold SN LN iN at *; /-> r1 : r / 9007199254740992 + 3 ≤ N  ⊢ (long) -/ omega⟩
  clear dd m0 m1 p0 p1 r1
  generalize SN p r = S at *; generalize LN p r = L at *; generalize iN p = i at *
  --> S L : ℕ;  hL : L ≤ 1073741824;  hR : R = ↑(kink4 L S (D0 w p) (D1 w p)) / 1073741824 ∨ S = 0 ∧ R = 0
  --> hs : ↑L * s = ↑S;  c1 : curv4 L S (D0 w p) (D1 w p) ≤ 562949953421312
  --> c2 : |(↑L / 1073741824) ^ 2 * (↑(D0 w p) - 16384) + (↑(D1 w p) - ↑(D0 w p)) * (↑L / 1073741824) ^ 2 * (s ^ 2 * (3 - 2 * s)) - (↑(curv4 L S (D0 w p) (D1 w p)) / 1073741824 - 131072)| ≤ 1 / 8192
  --> c3 : |↑(D1 w p) - ↑(D0 w p)| * (↑S / 1073741824 * (↑L / 1073741824 - ↑S / 1073741824)) ≤ ↑(kink4 L S (D0 w p) (D1 w p)) / 1073741824
  --> kS : 1073741824 + S = max (F + L) 1073741824;  i : ℕ;  d0 : d2 c ↑i = ↑(D0 w p) - 16384
  --> d1 : d2 c (↑i + 1) = ↑(D1 w p) - 16384;  k0 : 1 ≤ i
  --> k : F ≤ 1073741824 ∧ 9007199254740992 * i + 8388608 * F ≤ p ∧ p ≤ 9007199254740992 * i + 8388608 * (F + 1) ∧ 9007199254740992 * i + 8388608 * (F + L) ≤ r ∧ r ≤ 9007199254740992 * i + 8388608 * (F + L + 1) ∧ …
  --> ⊢ Bub … (↑(curv4 L S (D0 w p) (D1 w p)) / 1073741824 - 131072) R …
  rify at k hL
  --> k : ↑F ≤ 1073741824 ∧ 9007199254740992 * ↑i + 8388608 * ↑F ≤ ↑p ∧ ↑p ≤ 9007199254740992 * ↑i + 8388608 * (↑F + 1) ∧ 9007199254740992 * ↑i + 8388608 * (↑F + ↑L) ≤ ↑r ∧ ↑r ≤ 9007199254740992 * ↑i + 8388608 * (↑F + ↑L + 1) ∧ 18014398509481984 + ↑r ≤ 9007199254740992 * ↑N
  --> hL : ↑L ≤ 1073741824
  have kS' : (1073741824 : ℝ) + S = max ((F : ℝ) + L) 1073741824 := by exact_mod_cast kS
  have ls : (L : ℝ) / 1073741824 * s = S / 1073741824 := by linarith
  push_cast at r2
  --> r2 : |g (↑j + 1) - ↑r / 9007199254740992| ≤ δ
  rw [abs_le] at p2 r2
  --> p2 : -δ ≤ g ↑j - ↑p / 9007199254740992 ∧ g ↑j - ↑p / 9007199254740992 ≤ δ
  --> r2 : -δ ≤ g (↑j + 1) - ↑r / 9007199254740992 ∧ g (↑j + 1) - ↑r / 9007199254740992 ≤ δ
  have := G.bub (g := fun t => g (j + t)) (g' := fun t => deriv g (j + t)) (fun t => (cd_hd M.cd _).comp_const_add _ t) (k := i)
    (f := F / 1073741824) (l := L / 1073741824) (δ := δ + 1 / 1073741824) (ω := ω) k0 (by linarith) (by positivity) (by linarith) (by positivity) (by linarith) s0 s1
    (by
      --> ⊢ ↑L / 1073741824 * s = max (↑F / 1073741824 + ↑L / 1073741824 - 1) 0
      rcases le_total ((F : ℝ) + L) 1073741824 with h | h
      --> h : ↑F + ↑L ≤ 1073741824
      · rw [max_eq_right h] at kS'; rw [max_eq_right (by linarith)]; /-> kS' : 1073741824 + ↑S = 1073741824  ⊢ ↑L / 1073741824 * s = 0 -/ linarith
      --> h : 1073741824 ≤ ↑F + ↑L
      · rw [max_eq_left h] at kS'; rw [max_eq_left (by linarith)]; /-> kS' : 1073741824 + ↑S = ↑F + ↑L  ⊢ ↑L / 1073741824 * s = ↑F / 1073741824 + ↑L / 1073741824 - 1 -/ linarith)
    (by rw [add_zero]; exact abs_le.2 ⟨by linarith, by linarith⟩) (abs_le.2 ⟨by linarith, by linarith⟩) (by simpa only [add_zero] using m2) (by linarith)
  --> this : Bub (fun t => sp' c (g (↑j + t)) * deriv g (↑j + t)) ((↑L / 1073741824) ^ 2 * d2 c ↑i + (d2 c (↑i + 1) - d2 c ↑i) * (↑L / 1073741824) ^ 2 * (s ^ 2 * (3 - 2 * s))) (|d2 c (↑i + 1) - d2 c ↑i| * (↑L / 1073741824 * s * (↑L / 1073741824 - ↑L / 1073741824 * s))) (↑OE * ω + 49152 * (2 * ω + 3 * (δ + 1 / 1073741824)))
  rw [d0, d1, sub_sub_sub_cancel_right, ls] at this
  --> this : Bub … ((↑L / 1073741824) ^ 2 * (↑(D0 w p) - 16384) + (↑(D1 w p) - ↑(D0 w p)) * (↑L / 1073741824) ^ 2 * (s ^ 2 * (3 - 2 * s))) (|↑(D1 w p) - ↑(D0 w p)| * (↑S / 1073741824 * (↑L / 1073741824 - ↑S / 1073741824))) …
  refine this.weaken 0 0 _ (by simp) c2 ?_ (by linarith)
  --> ⊢ |↑(D1 w p) - ↑(D0 w p)| * (↑S / 1073741824 * (↑L / 1073741824 - ↑S / 1073741824)) ≤ R
  rcases hR with h | ⟨h, h'⟩
  --> h : R = ↑(kink4 L S (D0 w p) (D1 w p)) / 1073741824
  · rwa [h]
  --> h : S = 0;  h' : R = 0
  · simp [h, h']

/-- The coefficients of the quadratic spline that is nearly the cubic. -/
def hat (s : ℕ → ℝ) (k : ℝ) : ℝ := perS s 0 + perS s 1 * (k - 1.5) + perS s 2 * ((k - 1.5) ^ 2 - 1 / 4) + perS s 3 * ((k - 1.5) ^ 3 - 3 / 4 * (k - 1.5))

lemma YF_spec (H : Hyp) (s : ℕ → ℝ) {wA wI : ℕ → ℕ} {k : ℕ} (hk : k ≤ nc + 3) (ok : Ok3 (wA k) (wA (k + 1)) (wA (k + 2))) (h : 0 < YF s wA wI k)
    {e : ℝ} (hd : |wA (k + 1) - wA k - e| ≤ 16384) : |(YF s wA wI k : ℝ) / 65536 - (hat s k + Numerics.lift + pA * (wA k + eps * e) - wI k)| ≤ eyF s := by
  rw [YF] at h ⊢
  --> h : 0 < YN (got s 0) (got s 1) (got s 2) (got s 3) (wA k) (wA (k + 1)) (wI k) k
  --> ⊢ |↑(YN (got s 0) (got s 1) (got s 2) (got s 3) (wA k) (wA (k + 1)) (wI k) k) / 65536 - …| ≤ eyF s
  have Y := YN_spec H ok.2.2.2.1 ok.2.2.2.2.1 ok.real.2.2.2.1 h hd
  --> Y : |↑(YN (got s 0) (got s 1) (got s 2) (got s 3) (wA k) (wA (k + 1)) (wI k) k) / 65536 - ((↑(cubN (got s 0) (got s 1) (got s 2) (got s 3) k) - ↑(cubN 0 2251799813685248 9007199254740992 70368744177664 k) + 1099511627776) / 655360000 + pA * (↑(wA k) + eps * e) - ↑(wI k))| ≤ errY
  have k1 : (k : ℝ) ≤ ((nc + 3 : ℕ) : ℝ) := Nat.cast_le.2 hk
  obtain ⟨x, y, b, e1⟩ := cubN_spec (got s 0) (got s 1) (got s 2) (got s 3) k
  --> x y : ℝ;  b : 0 ≤ x ∧ x ≤ 1 ∧ 0 ≤ y ∧ y ≤ 1
  --> e1 : ↑(cubN (got s 0) (got s 1) (got s 2) (got s 3) k) = ↑(got s 0) + ↑k * (↑(got s 1) - x + ↑k * (↑(got s 2) - y + ↑k * ↑(got s 3) / 2048) / 4096)
  obtain ⟨x', y', b', e2⟩ := cubN_spec 0 2251799813685248 9007199254740992 70368744177664 k
  --> x' y' : ℝ;  b' : 0 ≤ x' ∧ x' ≤ 1 ∧ 0 ≤ y' ∧ y' ≤ 1
  --> e2 : ↑(cubN 0 2251799813685248 9007199254740992 70368744177664 k) = ↑0 + ↑k * (↑2251799813685248 - x' + ↑k * (↑9007199254740992 - y' + ↑k * ↑70368744177664 / 2048) / 4096)
  have hx : |x - x'| ≤ 1 := abs_le.2 ⟨by linarith, by linarith⟩
  have hy : |y - y'| ≤ 1 := abs_le.2 ⟨by linarith, by linarith⟩
  obtain ⟨d, hd⟩ : ∃ d : ℕ → ℝ, ∀ k, want s k - got s k = d k := ⟨_, fun _ => rfl⟩
  have P : |(d 0 + k * (d 1 + (x - x') + k * (d 2 + (y - y') + k * d 3 / 2048) / 4096)) / 655360000| ≤ eyF s - errY := by
    rw [eyF, add_sub_cancel_right]; simp only [miss, hd]
    --> ⊢ … ≤ (|d 0| + ↑(nc + 3) * (|d 1| + 1 + ↑(nc + 3) * (|d 2| + 1 + ↑(nc + 3) * |d 3| / 2048) / 4096)) / 655360000
    grw [abs_div, abs_add_le, abs_mul, abs_add_le, abs_add_le, hx, abs_div, abs_mul, abs_add_le, abs_add_le, hy, abs_div, abs_mul]
    --> ⊢ (|d 0| + |↑k| * (|d 1| + 1 + |↑k| * (|d 2| + 1 + |↑k| * |d 3| / |2048|) / |4096|)) / |655360000| ≤ …
    simp only [Nat.abs_cast, Nat.abs_ofNat]; /-> ⊢ (|d 0| + ↑k * (|d 1| + 1 + ↑k * (|d 2| + 1 + ↑k * |d 3| / 2048) / 4096)) / 655360000 ≤ … -/ gcongr
  rw [e1, e2] at Y
  --> Y : |… - ((↑(got s 0) + ↑k * (↑(got s 1) - x + ↑k * (↑(got s 2) - y + ↑k * ↑(got s 3) / 2048) / 4096) - (↑0 + ↑k * (↑2251799813685248 - x' + ↑k * (↑9007199254740992 - y' + ↑k * ↑70368744177664 / 2048) / 4096)) + 1099511627776) / 655360000 + pA * (↑(wA k) + eps * e) - ↑(wI k))| ≤ errY
  simp only [← hd, want, Nat.reduceEqDiff, if_true, if_false, one_ne_zero] at P
  push_cast at Y
  --> Y : |… - ((… - (0 + ↑k * (2251799813685248 - x' + ↑k * (9007199254740992 - y' + ↑k * 70368744177664 / 2048) / 4096)) + 1099511627776) / 655360000 + pA * (↑(wA k) + eps * e) - ↑(wI k))| ≤ errY
  rw [hat]; rw [abs_le] at Y P ⊢
  --> Y : -errY ≤ … ∧ ↑(YN (got s 0) (got s 1) (got s 2) (got s 3) (wA k) (wA (k + 1)) (wI k) k) / 65536 - ((↑(got s 0) + ↑k * (↑(got s 1) - x + ↑k * (↑(got s 2) - y + ↑k * ↑(got s 3) / 2048) / 4096) - (0 + ↑k * (2251799813685248 - x' + ↑k * (9007199254740992 - y' + ↑k * 70368744177664 / 2048) / 4096)) + 1099511627776) / 655360000 + pA * (↑(wA k) + eps * e) - ↑(wI k)) ≤ errY
  --> ⊢ (long)
  exact ⟨by linear_combination Y.1 + P.2, by linear_combination Y.2 + P.1⟩

/-- What the table `z` says about the residual `ρ`. -/
def Cells (ρ : ℝ → ℝ) (z : ℕ → ℕ) (en ed : ℝ) : Prop := ContDiff ℝ 1 ρ ∧
  ∀ j < nn, One (fun t => ρ (j + t)) (fR (z j)) (fR (z (j + 1))) (fC (z j)) (fK (z j) * 64) en ed

lemma cells_of (H : Hyp) {cA cB cI wA wB wI NB PB gB δ ω S s es} {Y z : ℕ → ℕ} (GA : Good cA wA (4 * lI)) (GB : Good cB wB NB) (GI : Good cI wI (4 * lI))
    (MB : Mv PB gB NB δ ω) (T : TM rn S s es) (hY : ∀ k < nc + 4, Y k = YF s wA wI k) (hz : ∀ j ≤ nn, 0 < z j ∧ z j = cellN Y wB PB j) :
    Cells (fun t => S t + pA * sp cA (1 + t / mm + eps) + pB * sp cB (gB t) - sp cI (1 + t / mm)) z (enF s es δ) (edF s es δ ω) := by
  have q0 := H.hq.le; have p0 := H.hp.le; have m0 := H.mr; have n0 := H.n0
  --> q0 : 0 ≤ pA;  p0 : 0 ≤ pB;  m0 : 0 < ↑mm;  n0 : 0 < rn
  have nc0 : (0 : ℝ) < nc := Nat.cast_pos.2 H.hnc
  have q1 : |pA| ≤ 1 := (abs_of_nonneg q0).trans_le (by linarith [pA_eq])
  have hl : nc + 6 ≤ 4 * lI := by unfold lI; /-> ⊢ nc + 6 ≤ 4 * ((nc + 9) / 4) -/ omega
  have three : ∀ i ≤ nc, 0 < Y (i + 1) → 0 < Y (i + 2) → 0 < Y (i + 3) → ∀ k : ℕ, k = i + 1 →
      |(Y (i + 1) : ℝ) / 65536 - (hat s k + Numerics.lift + pA * (cA k + eps * (cA (k + 2) - cA (k + 1))) - cI k)| ≤ eyF s ∧
      |(Y (i + 2) : ℝ) / 65536 - (hat s (k + 1) + Numerics.lift + pA * (cA (k + 1) + eps * (cA (k + 2) - cA (k + 1))) - cI (k + 1))| ≤ eyF s ∧
      |(Y (i + 3) : ℝ) / 65536 - (hat s (k + 2) + Numerics.lift + pA * (cA (k + 2) + eps * (cA (k + 2) - cA (k + 1))) - cI (k + 2))| ≤ eyF s := by
    intro i hi y0 y1 y2 k hk
    --> i : ℕ;  hi : i ≤ nc;  y0 : 0 < Y (i + 1);  y1 : 0 < Y (i + 2);  y2 : 0 < Y (i + 3);  k : ℕ
    --> hk : k = i + 1
    rw [show i + 3 = k + 2 by omega] at y2 ⊢; rw [show i + 2 = k + 1 by omega] at y1 ⊢; rw [← hk] at y0 ⊢
    --> y0 : 0 < Y k;  y1 : 0 < Y (k + 1);  y2 : 0 < Y (k + 2)
    --> ⊢ |↑(Y k) / 65536 - …| ≤ eyF s ∧ |↑(Y (k + 1)) / 65536 - …| ≤ eyF s ∧ |↑(Y (k + 2)) / 65536 - …| ≤ eyF s
    rw [hY _ (by omega)] at y0 y1 y2
    --> y0 : 0 < YF s wA wI k;  y1 : 0 < YF s wA wI (k + 1);  y2 : 0 < YF s wA wI (k + 2)
    obtain ⟨a0, a1, a2, o0⟩ := GA k (by omega)
    --> a0 : cA ↑k = ↑(wA k);  a1 : cA (↑k + 1) = ↑(wA (k + 1));  a2 : cA (↑k + 2) = ↑(wA (k + 2))
    --> o0 : Ok3 (wA k) (wA (k + 1)) (wA (k + 2))
    obtain ⟨i0, i1, i2, -⟩ := GI k (by omega)
    --> i0 : cI ↑k = ↑(wI k);  i1 : cI (↑k + 1) = ↑(wI (k + 1));  i2 : cI (↑k + 2) = ↑(wI (k + 2))
    have o1 := (GA (k + 1) (by omega)).2.2.2; have o2 := (GA (k + 2) (by omega)).2.2.2
    --> o1 : Ok3 (wA (k + 1)) (wA (k + 1 + 1)) (wA (k + 1 + 2))
    --> o2 : Ok3 (wA (k + 2)) (wA (k + 2 + 1)) (wA (k + 2 + 2))
    have d0 := o0.real.2.2.2.2.2.1; have d1 := o1.real.2.2.2.2.2.1
    --> d0 : |↑(wA k) + ↑(wA (k + 2)) - 2 * ↑(wA (k + 1))| ≤ 16384
    --> d1 : |↑(wA (k + 1)) + ↑(wA (k + 1 + 2)) - 2 * ↑(wA (k + 1 + 1))| ≤ 16384
    have u0 := YF_spec H s (by omega) o0 y0 (e := wA (k + 2) - wA (k + 1)) (by rw [← abs_neg]; /-> ⊢ |(-(↑(wA (k + 1)) - ↑(wA k) - (↑(wA (k + 2)) - ↑(wA (k + 1)))))| ≤ 16384 -/ exact le_of_eq_of_le (congrArg abs (by ring)) d0)
    --> u0 : |↑(YF s wA wI k) / 65536 - (hat s ↑k + lift + pA * (↑(wA k) + eps * (↑(wA (k + 2)) - ↑(wA (k + 1)))) - ↑(wI k))| ≤ eyF s
    have u1 := YF_spec H s (by omega) o1 y1 (e := wA (k + 2) - wA (k + 1)) (by simp)
    --> u1 : |↑(YF s wA wI (k + 1)) / 65536 - (hat s ↑(k + 1) + lift + pA * (↑(wA (k + 1)) + eps * (↑(wA (k + 2)) - ↑(wA (k + 1)))) - ↑(wI (k + 1)))| ≤ eyF s
    have u2 := YF_spec H s (by omega) o2 y2 (e := wA (k + 2) - wA (k + 1)) (le_of_eq_of_le (congrArg abs (by ring_nf)) d1)
    --> u2 : |↑(YF s wA wI (k + 2)) / 65536 - (hat s ↑(k + 2) + lift + pA * (↑(wA (k + 2)) + eps * (↑(wA (k + 2)) - ↑(wA (k + 1)))) - ↑(wI (k + 2)))| ≤ eyF s
    rw [hY _ (by omega), hY _ (by omega), hY _ (by omega), a0, a1, a2, i0, i1, i2]; push_cast at u1 u2
    --> u1 : |↑(YF s wA wI (k + 1)) / 65536 - (hat s (↑k + 1) + lift + … - ↑(wI (k + 1)))| ≤ eyF s
    --> u2 : |↑(YF s wA wI (k + 2)) / 65536 - (hat s (↑k + 2) + lift + … - ↑(wI (k + 2)))| ≤ eyF s
    --> ⊢ |↑(YF s wA wI k) / 65536 - (hat s ↑k + lift + pA * (↑(wA k) + eps * (↑(wA (k + 2)) - ↑(wA (k + 1)))) - ↑(wI k))| ≤ eyF s ∧ |↑(YF s wA wI (k + 1)) / 65536 - (hat s (↑k + 1) + lift + pA * (↑(wA (k + 1)) + eps * (↑(wA (k + 2)) - ↑(wA (k + 1)))) - ↑(wI (k + 1)))| ≤ eyF s ∧ |↑(YF s wA wI (k + 2)) / 65536 - (hat s (↑k + 2) + lift + pA * (↑(wA (k + 2)) + eps * (↑(wA (k + 2)) - ↑(wA (k + 1)))) - ↑(wI (k + 2)))| ≤ eyF s
    exact ⟨u0, u1, u2⟩
  have split : ∀ j ≤ nn, j / mm ≤ nc ∧ j % mm + 1 ≤ mm ∧ (j : ℝ) = mm * (j / mm : ℕ) + (j % mm : ℕ) := fun j hj =>
    ⟨Nat.div_le_of_le_mul (by rwa [nn_eq, mul_comm] at hj), Nat.mod_lt _ H.m0, by exact_mod_cast (Nat.div_add_mod j mm).symm⟩
  have node : ∀ j ≤ nn, |S j + pA * sp cA (1 + j / mm + eps) + pB * sp cB (gB j) - sp cI (1 + j / mm) - (fR (z j) / 16384 - 1024)| ≤ enF s es δ := by
    intro j hj
    --> j : ℕ;  hj : j ≤ nn
    obtain ⟨z0, e⟩ := hz j hj
    --> z0 : 0 < z j;  e : z j = cellN Y wB PB j
    rw [e, cellN] at z0 ⊢
    --> z0 : 0 < word (RN (nodeN wB (PB j)) (alignN (Y (j / mm + 1)) (Y (j / mm + 2)) (Y (j / mm + 3)) (j % mm))) (CN (curvN wB (PB j) (PB (j + 1))) (Y (j / mm + 1)) (Y (j / mm + 2)) (Y (j / mm + 3))) (KN (kinkN wB (PB j) (PB (j + 1)))) (Y (j / mm + 1)) (Y (j / mm + 2)) (Y (j / mm + 3))
    --> ⊢ |… - (↑(fR (word (RN (nodeN wB (PB j)) (alignN (Y (j / mm + 1)) (Y (j / mm + 2)) (Y (j / mm + 3)) (j % mm))) (CN (curvN wB (PB j) (PB (j + 1))) (Y (j / mm + 1)) (Y (j / mm + 2)) (Y (j / mm + 3))) (KN (kinkN wB (PB j) (PB (j + 1)))) (Y (j / mm + 1)) (Y (j / mm + 2)) (Y (j / mm + 3)))) / 16384 - 1024)| ≤ enF s es δ
    obtain ⟨h, -, y0, y1, y2, -, e, -⟩ := word_spec z0
    --> h : 0 < RN (nodeN wB (PB j)) (alignN (Y (j / mm + 1)) (Y (j / mm + 2)) (Y (j / mm + 3)) (j % mm))
    --> y0 : 0 < Y (j / mm + 1);  y1 : 0 < Y (j / mm + 2);  y2 : 0 < Y (j / mm + 3)
    --> e : fR (word (RN (nodeN wB (PB j)) (alignN (Y (j / mm + 1)) (Y (j / mm + 2)) (Y (j / mm + 3)) (j % mm))) (CN (curvN wB (PB j) (PB (j + 1))) (Y (j / mm + 1)) (Y (j / mm + 2)) (Y (j / mm + 3))) (KN (kinkN wB (PB j) (PB (j + 1)))) (Y (j / mm + 1)) (Y (j / mm + 2)) (Y (j / mm + 3))) = RN (nodeN wB (PB j)) (alignN (Y (j / mm + 1)) (Y (j / mm + 2)) (Y (j / mm + 3)) (j % mm))
    obtain ⟨b1, b2⟩ := term_node H GB MB hj
    --> b1 : nodeN wB (PB j) ≤ 562949953421312
    --> b2 : |↑(nodeN wB (PB j)) / 65536 - 4202496 - sp cB (gB ↑j)| ≤ ↑OE * δ + 1 / 32768
    obtain ⟨hi, hr, ej⟩ := split j hj
    --> hi : j / mm ≤ nc;  hr : j % mm + 1 ≤ mm;  ej : ↑j = ↑mm * ↑(j / mm) + ↑(j % mm)
    have R := RN_spec H b1 (by omega) h
    --> R : |↑(RN (nodeN wB (PB j)) (alignN (Y (j / mm + 1)) (Y (j / mm + 2)) (Y (j / mm + 3)) (j % mm))) * 4 + 70368744177664 - (pB * ↑(nodeN wB (PB j)) + (↑(Y (j / mm + 1)) * ((1 - ↑(j % mm) / ↑mm) ^ 2 / 2) + ↑(Y (j / mm + 2)) * (1 / 2 + ↑(j % mm) / ↑mm * (1 - ↑(j % mm) / ↑mm)) + ↑(Y (j / mm + 3)) * ((↑(j % mm) / ↑mm) ^ 2 / 2)))| ≤ mulErr pB pa pb + 6
    rw [e]; clear e h z0
    --> e : z j = cellN Y wB PB j  ⊢ |… - (↑… / 16384 - 1024)| ≤ enF s es δ
    obtain ⟨u0, u1, u2⟩ := three _ hi y0 y1 y2 _ rfl
    --> u0 : |↑(Y (j / mm + 1)) / 65536 - (hat s ↑(j / mm + 1) + lift + pA * (cA ↑(j / mm + 1) + eps * (cA (↑(j / mm + 1) + 2) - cA (↑(j / mm + 1) + 1))) - cI ↑(j / mm + 1))| ≤ eyF s
    --> u1 : |↑(Y (j / mm + 2)) / 65536 - (hat s (↑(j / mm + 1) + 1) + lift + pA * (cA (↑(j / mm + 1) + 1) + eps * (cA (↑(j / mm + 1) + 2) - cA (↑(j / mm + 1) + 1))) - cI (↑(j / mm + 1) + 1))| ≤ eyF s
    --> u2 : |↑(Y (j / mm + 3)) / 65536 - (hat s (↑(j / mm + 1) + 2) + lift + pA * (cA (↑(j / mm + 1) + 2) + eps * (cA (↑(j / mm + 1) + 2) - cA (↑(j / mm + 1) + 1))) - cI (↑(j / mm + 1) + 2))| ≤ eyF s
    generalize j / mm = i at *; generalize j % mm = r at *
    --> i : ℕ;  y0 : 0 < Y (i + 1);  y1 : 0 < Y (i + 2);  y2 : 0 < Y (i + 3);  hi : i ≤ nc
    --> u0 : |↑(Y (i + 1)) / 65536 - (hat s ↑(i + 1) + lift + pA * (cA ↑(i + 1) + eps * (cA (↑(i + 1) + 2) - cA (↑(i + 1) + 1))) - cI ↑(i + 1))| ≤ eyF s
    --> u1 : |↑(Y (i + 2)) / 65536 - (hat s (↑(i + 1) + 1) + lift + pA * (cA (↑(i + 1) + 1) + eps * (cA (↑(i + 1) + 2) - cA (↑(i + 1) + 1))) - cI (↑(i + 1) + 1))| ≤ eyF s
    --> u2 : |↑(Y (i + 3)) / 65536 - (hat s (↑(i + 1) + 2) + lift + pA * (cA (↑(i + 1) + 2) + eps * (cA (↑(i + 1) + 2) - cA (↑(i + 1) + 1))) - cI (↑(i + 1) + 2))| ≤ eyF s
    --> r : ℕ;  hr : r + 1 ≤ mm;  ej : ↑j = ↑mm * ↑i + ↑r
    --> R : |↑(RN (nodeN wB (PB j)) (alignN (Y (i + 1)) (Y (i + 2)) (Y (i + 3)) r)) * 4 + 70368744177664 - (pB * ↑(nodeN wB (PB j)) + (↑(Y (i + 1)) * ((1 - ↑r / ↑mm) ^ 2 / 2) + ↑(Y (i + 2)) * (1 / 2 + ↑r / ↑mm * (1 - ↑r / ↑mm)) + ↑(Y (i + 3)) * ((↑r / ↑mm) ^ 2 / 2)))| ≤ mulErr pB pa pb + 6
    --> ⊢ |… - (↑(RN (nodeN wB (PB j)) (alignN (Y (i + 1)) (Y (i + 2)) (Y (i + 3)) r)) / 16384 - 1024)| ≤ enF s es δ
    have f0 : (0 : ℝ) ≤ r / mm := by positivity
    have f1 : (0 : ℝ) ≤ 1 - r / mm := by rify at hr; rw [sub_nonneg, div_le_one m0]; /-> hr : ↑r + 1 ≤ ↑mm  ⊢ ↑r ≤ ↑mm -/ linarith
    have ey : 1 + (j : ℝ) / mm = (i + 1 : ℕ) + r / mm := by rw [ej]; push_cast; field_simp; /-> ⊢ ↑mm + (↑mm * ↑i + ↑r) = ↑mm * (↑i + 1) + ↑r -/ ring
    have c := T.cubic n0 j.cast_nonneg (Nat.cast_le.2 hj)
    --> c : |S ↑j - (s 0 + s 1 * (↑j / rn) + s 2 * (↑j / rn) ^ 2 + s 3 * (↑j / rn) ^ 3)| ≤ |s 4| + es
    rw [show s 0 + s 1 * (j / rn) + s 2 * (j / rn) ^ 2 + s 3 * (j / rn) ^ 3 = perS s 0 + perS s 1 * (i + r / mm) + perS s 2 * (i + r / mm) ^ 2 + perS s 3 * (i + r / mm) ^ 3 by
      simp only [perS, ej, rn_mul]; push_cast; field_simp] at c
    --> c : |S ↑j - (perS s 0 + perS s 1 * (↑i + ↑r / ↑mm) + perS s 2 * (↑i + ↑r / ↑mm) ^ 2 + perS s 3 * (↑i + ↑r / ↑mm) ^ 3)| ≤ |s 4| + es
    rw [ey]
    --> ⊢ |S ↑j + pA * sp cA (↑(i + 1) + ↑r / ↑mm + eps) + pB * sp cB (gB ↑j) - sp cI (↑(i + 1) + ↑r / ↑mm) - …| ≤ enF s es δ
    generalize (r : ℝ) / mm = f at *
    --> f : ℝ
    --> R : |… - (pB * ↑(nodeN wB (PB j)) + (↑(Y (i + 1)) * ((1 - f) ^ 2 / 2) + ↑(Y (i + 2)) * (1 / 2 + f * (1 - f)) + ↑(Y (i + 3)) * (f ^ 2 / 2)))| ≤ mulErr pB pa pb + 6
    --> f0 : 0 ≤ f;  f1 : 0 ≤ 1 - f;  ey : 1 + ↑j / ↑mm = ↑(i + 1) + f
    --> c : |S ↑j - (perS s 0 + perS s 1 * (↑i + f) + perS s 2 * (↑i + f) ^ 2 + perS s 3 * (↑i + f) ^ 3)| ≤ |s 4| + es
    --> ⊢ |S ↑j + pA * sp cA (↑(i + 1) + f + eps) + pB * sp cB (gB ↑j) - sp cI (↑(i + 1) + f) - …| ≤ enF s es δ
    have sh := abs_le.1 (abs_mul_le q1 (GA.shifted (k := i + 1) (y := (i + 1 : ℕ) + f) (by omega) (by omega) (by linarith only [f0]) (by linarith only [f1]) H.hε).1)
    --> sh : -(1 * (|eps| * 32768)) ≤ pA * (sp cA (↑(i + 1) + f + eps) - sp cA (↑(i + 1) + f) - eps * (cA (↑(i + 1) + 2) - cA (↑(i + 1) + 1))) ∧ pA * (sp cA (↑(i + 1) + f + eps) - sp cA (↑(i + 1) + f) - eps * (cA (↑(i + 1) + 2) - cA (↑(i + 1) + 1))) ≤ 1 * (|eps| * 32768)
    have ev := fun c => sp_eq c (k := (i + 1 : ℕ)) (y := (i + 1 : ℕ) + f) (by push_cast; linarith only [f0]) (by push_cast; /-> c : ℤ → ℝ  ⊢ ↑i + 1 + f ≤ ↑i + 1 + 1 -/ linarith only [f1])
    --> ev : ∀ (c : ℤ → ℝ), sp c (↑(i + 1) + f) = pc c (↑(i + 1)) (↑(i + 1) + f)
    have b3 := abs_le.1 (abs_mul_le (le_refl |perS s 3|) (abs_mul_le (abs_mul_le (a := f) (A := 1) (b := f - 1) (B := 1)
      (abs_le.2 ⟨by linarith only [f0], by linarith only [f1]⟩) (abs_le.2 ⟨by linarith only [f0], by linarith only [f1]⟩))
      (b := f - 1 / 2) (B := 1) (abs_le.2 ⟨by linarith only [f0], by linarith only [f1]⟩)))
    --> b3 : -(|perS s 3| * (1 * 1 * 1)) ≤ perS s 3 * (f * (f - 1) * (f - 1 / 2)) ∧ perS s 3 * (f * (f - 1) * (f - 1 / 2)) ≤ |perS s 3| * (1 * 1 * 1)
    simp only [ev, pc, d2, hat, Int.cast_natCast, add_sub_cancel_left, enF, errN] at sh u0 u1 u2 ⊢
    --> u0 : |↑(Y (i + 1)) / 65536 - (perS s 0 + perS s 1 * (↑(i + 1) - 1.5) + perS s 2 * ((↑(i + 1) - 1.5) ^ 2 - 1 / 4) + perS s 3 * ((↑(i + 1) - 1.5) ^ 3 - 3 / 4 * (↑(i + 1) - 1.5)) + lift + … - cI ↑(i + 1))| ≤ eyF s
    --> u1 : |↑(Y (i + 2)) / 65536 - (perS s 0 + perS s 1 * (↑(i + 1) + 1 - 1.5) + perS s 2 * ((↑(i + 1) + 1 - 1.5) ^ 2 - 1 / 4) + perS s 3 * ((↑(i + 1) + 1 - 1.5) ^ 3 - 3 / 4 * (↑(i + 1) + 1 - 1.5)) + lift + … - cI (↑(i + 1) + 1))| ≤ eyF s
    --> u2 : |↑(Y (i + 3)) / 65536 - (perS s 0 + perS s 1 * (↑(i + 1) + 2 - 1.5) + perS s 2 * ((↑(i + 1) + 2 - 1.5) ^ 2 - 1 / 4) + perS s 3 * ((↑(i + 1) + 2 - 1.5) ^ 3 - 3 / 4 * (↑(i + 1) + 2 - 1.5)) + lift + … - cI (↑(i + 1) + 2))| ≤ eyF s
    --> ⊢ |… - ((cI ↑(i + 1) + cI (↑(i + 1) + 1)) / 2 + (cI (↑(i + 1) + 1) - cI ↑(i + 1)) * f + (cI ↑(i + 1) + cI (↑(i + 1) + 2) - 2 * cI (↑(i + 1) + 1)) / 2 * f ^ 2) - …| ≤ eyF s + |s 4| + es + |perS s 3| + pB * (↑OE * δ) + (|eps| * 32768 + (2 * pB + mulErr pB pa pb + 6) / 65536)
    rw [Nat.cast_succ (R := ℝ) i] at u0 u1 u2 sh ⊢
    --> u0 : |↑(Y (i + 1)) / 65536 - (perS s 0 + perS s 1 * (↑i + 1 - 1.5) + perS s 2 * ((↑i + 1 - 1.5) ^ 2 - 1 / 4) + perS s 3 * ((↑i + 1 - 1.5) ^ 3 - 3 / 4 * (↑i + 1 - 1.5)) + lift + … - cI ↑(i + 1))| ≤ eyF s
    --> u1 : |↑(Y (i + 2)) / 65536 - (perS s 0 + perS s 1 * (↑i + 1 + 1 - 1.5) + perS s 2 * ((↑i + 1 + 1 - 1.5) ^ 2 - 1 / 4) + perS s 3 * ((↑i + 1 + 1 - 1.5) ^ 3 - 3 / 4 * (↑i + 1 + 1 - 1.5)) + lift + … - cI (↑(i + 1) + 1))| ≤ eyF s
    --> u2 : |↑(Y (i + 3)) / 65536 - (perS s 0 + perS s 1 * (↑i + 1 + 2 - 1.5) + perS s 2 * ((↑i + 1 + 2 - 1.5) ^ 2 - 1 / 4) + perS s 3 * ((↑i + 1 + 2 - 1.5) ^ 3 - 3 / 4 * (↑i + 1 + 2 - 1.5)) + lift + … - cI (↑(i + 1) + 2))| ≤ eyF s
    --> ⊢ |S ↑j + pA * sp cA (↑i + 1 + f + eps) + pB * sp cB (gB ↑j) - … - …| ≤ …
    rw [abs_le] at u0 u1 u2 R b2 c ⊢
    --> b2 : -(↑OE * δ + 1 / 32768) ≤ … ∧ ↑(nodeN wB (PB j)) / 65536 - 4202496 - sp cB (gB ↑j) ≤ ↑OE * δ + 1 / 32768
    --> u0 : -eyF s ≤ … ∧ ↑(Y (i + 1)) / 65536 - (perS s 0 + perS s 1 * (↑i + 1 - 1.5) + perS s 2 * ((↑i + 1 - 1.5) ^ 2 - 1 / 4) + perS s 3 * ((↑i + 1 - 1.5) ^ 3 - 3 / 4 * (↑i + 1 - 1.5)) + lift + pA * (cA ↑(i + 1) + eps * (cA (↑(i + 1) + 2) - cA (↑(i + 1) + 1))) - cI ↑(i + 1)) ≤ eyF s
    --> u1 : -eyF s ≤ … ∧ ↑(Y (i + 2)) / 65536 - (perS s 0 + perS s 1 * (↑i + 1 + 1 - 1.5) + perS s 2 * ((↑i + 1 + 1 - 1.5) ^ 2 - 1 / 4) + perS s 3 * ((↑i + 1 + 1 - 1.5) ^ 3 - 3 / 4 * (↑i + 1 + 1 - 1.5)) + lift + pA * (cA (↑(i + 1) + 1) + eps * (cA (↑(i + 1) + 2) - cA (↑(i + 1) + 1))) - cI (↑(i + 1) + 1)) ≤ eyF s
    --> u2 : -eyF s ≤ … ∧ ↑(Y (i + 3)) / 65536 - (perS s 0 + perS s 1 * (↑i + 1 + 2 - 1.5) + perS s 2 * ((↑i + 1 + 2 - 1.5) ^ 2 - 1 / 4) + perS s 3 * ((↑i + 1 + 2 - 1.5) ^ 3 - 3 / 4 * (↑i + 1 + 2 - 1.5)) + lift + pA * (cA (↑(i + 1) + 2) + eps * (cA (↑(i + 1) + 2) - cA (↑(i + 1) + 1))) - cI (↑(i + 1) + 2)) ≤ eyF s
    --> R : -(mulErr pB pa pb + 6) ≤ … ∧ ↑(RN (nodeN wB (PB j)) (alignN (Y (i + 1)) (Y (i + 2)) (Y (i + 3)) r)) * 4 + 70368744177664 - (pB * ↑(nodeN wB (PB j)) + (↑(Y (i + 1)) * ((1 - f) ^ 2 / 2) + ↑(Y (i + 2)) * (1 / 2 + f * (1 - f)) + ↑(Y (i + 3)) * (f ^ 2 / 2))) ≤ mulErr pB pa pb + 6
    --> c : -(|s 4| + es) ≤ … ∧ S ↑j - (perS s 0 + perS s 1 * (↑i + f) + perS s 2 * (↑i + f) ^ 2 + perS s 3 * (↑i + f) ^ 3) ≤ |s 4| + es
    --> ⊢ (long)
    constructor
    --> ⊢ -(… + …) ≤ S ↑j + pA * sp cA (↑i + 1 + f + eps) + pB * sp cB (gB ↑j) - ((cI ↑(i + 1) + cI (↑(i + 1) + 1)) / 2 + (cI (↑(i + 1) + 1) - cI ↑(i + 1)) * f + (cI ↑(i + 1) + cI (↑(i + 1) + 2) - 2 * cI (↑(i + 1) + 1)) / 2 * f ^ 2) - (↑(RN (nodeN wB (PB j)) (alignN (Y (i + 1)) (Y (i + 2)) (Y (i + 3)) r)) / 16384 - 1024)
    · linear_combination (1 - f) ^ 2 / 2 * u0.2 + (1 / 2 + f * (1 - f)) * u1.2 + f ^ 2 / 2 * u2.2 + R.2 / 65536 + pB * b2.2 + c.1 + sh.1 + b3.1 + Numerics.lift.eq_1
    --> ⊢ S ↑j + pA * sp cA (↑i + 1 + f + eps) + pB * sp cB (gB ↑j) - ((cI ↑(i + 1) + cI (↑(i + 1) + 1)) / 2 + (cI (↑(i + 1) + 1) - cI ↑(i + 1)) * f + (cI ↑(i + 1) + cI (↑(i + 1) + 2) - 2 * cI (↑(i + 1) + 1)) / 2 * f ^ 2) - (↑(RN (nodeN wB (PB j)) (alignN (Y (i + 1)) (Y (i + 2)) (Y (i + 3)) r)) / 16384 - 1024) ≤ eyF s + |s 4| + es + |perS s 3| + pB * (↑OE * δ) + (|eps| * 32768 + (2 * pB + mulErr pB pa pb + 6) / 65536)
    · linear_combination (1 - f) ^ 2 / 2 * u0.1 + (1 / 2 + f * (1 - f)) * u1.1 + f ^ 2 / 2 * u2.1 + R.1 / 65536 + pB * b2.1 + c.2 + sh.2 + b3.2 - Numerics.lift.eq_1
  have cB' := MB.cd; have cS := T.1
  --> cB' : ContDiff ℝ 1 gB;  cS : ContDiff ℝ 1 S
  refine ⟨by fun_prop, fun j hj => ⟨by fun_prop, by simpa only [add_zero] using node j hj.le, by simpa only [Nat.cast_succ] using node (j + 1) hj, ?_,
    (Nat.mod_lt _ (by norm_num)).le⟩⟩
  --> j : ℕ;  hj : j < nn
  --> ⊢ Bub (deriv fun t => … (↑j + t)) (↑(fC (z j)) / 2048 - 2048) (↑(fK (z j) * 64) / 2048) (edF s es δ ω)
  obtain ⟨z0, e⟩ := hz j hj.le
  --> z0 : 0 < z j;  e : z j = cellN Y wB PB j
  rw [e, cellN] at z0 ⊢
  --> z0 : 0 < word (RN (nodeN wB (PB j)) (alignN (Y (j / mm + 1)) (Y (j / mm + 2)) (Y (j / mm + 3)) (j % mm))) (CN (curvN wB (PB j) (PB (j + 1))) (Y (j / mm + 1)) (Y (j / mm + 2)) (Y (j / mm + 3))) (KN (kinkN wB (PB j) (PB (j + 1)))) (Y (j / mm + 1)) (Y (j / mm + 2)) (Y (j / mm + 3))
  --> ⊢ (long)
  obtain ⟨-, h, y0, y1, y2, hb, -, e1, e2⟩ := word_spec z0
  --> h : 0 < CN (curvN wB (PB j) (PB (j + 1))) (Y (j / mm + 1)) (Y (j / mm + 2)) (Y (j / mm + 3))
  --> y0 : 0 < Y (j / mm + 1);  y1 : 0 < Y (j / mm + 2);  y2 : 0 < Y (j / mm + 3)
  --> hb : 2 * Y (j / mm + 2) ≤ 4294967296 + (Y (j / mm + 1) + Y (j / mm + 3))
  --> e1 : fC (word (RN (nodeN wB (PB j)) (alignN (Y (j / mm + 1)) (Y (j / mm + 2)) (Y (j / mm + 3)) (j % mm))) (CN (curvN wB (PB j) (PB (j + 1))) (Y (j / mm + 1)) (Y (j / mm + 2)) (Y (j / mm + 3))) (KN (kinkN wB (PB j) (PB (j + 1)))) (Y (j / mm + 1)) (Y (j / mm + 2)) (Y (j / mm + 3))) = CN (curvN wB (PB j) (PB (j + 1))) (Y (j / mm + 1)) (Y (j / mm + 2)) (Y (j / mm + 3))
  --> e2 : fK (word (RN (nodeN wB (PB j)) (alignN (Y (j / mm + 1)) (Y (j / mm + 2)) (Y (j / mm + 3)) (j % mm))) (CN (curvN wB (PB j) (PB (j + 1))) (Y (j / mm + 1)) (Y (j / mm + 2)) (Y (j / mm + 3))) (KN (kinkN wB (PB j) (PB (j + 1)))) (Y (j / mm + 1)) (Y (j / mm + 2)) (Y (j / mm + 3))) = KN (kinkN wB (PB j) (PB (j + 1)))
  --> ⊢ (long)
  obtain ⟨b1, b2⟩ := term_bub GB MB hj (.inl rfl)
  --> b1 : curvN wB (PB j) (PB (j + 1)) ≤ 562949953421312
  --> b2 : Bub (fun t => sp' cB (gB (↑j + t)) * deriv gB (↑j + t)) (↑(curvN wB (PB j) (PB (j + 1))) / 1073741824 - 131072) (↑(kinkN wB (PB j) (PB (j + 1))) / 1073741824) ((↑OE + 98304) * ω + 147456 * δ + 2e-4)
  --> ⊢ (long)
  obtain ⟨-, hr, ej⟩ := split j hj.le
  --> hr : j % mm + 1 ≤ mm;  ej : ↑j = ↑mm * ↑(j / mm) + ↑(j % mm)  ⊢ (long)
  have hi : j / mm + 1 ≤ nc := (Nat.div_lt_iff_lt_mul H.m0).2 hj
  have C := abs_le.1 (CN_spec b1 hb h)
  rw [e1, e2]; clear e e1 e2 h z0 node
  --> ⊢ Bub … (↑(CN (curvN wB (PB j) (PB (j + 1))) (Y (j / mm + 1)) (Y (j / mm + 2)) (Y (j / mm + 3))) / 2048 - 2048) (↑(KN (kinkN wB (PB j) (PB (j + 1))) * 64) / 2048) (edF s es δ ω)
  obtain ⟨u0, u1, u2⟩ := three _ (by omega) y0 y1 y2 _ rfl
  --> u0 : |↑(Y (j / mm + 1)) / 65536 - (hat s ↑(j / mm + 1) + lift + pA * (cA ↑(j / mm + 1) + eps * (cA (↑(j / mm + 1) + 2) - cA (↑(j / mm + 1) + 1))) - cI ↑(j / mm + 1))| ≤ eyF s
  --> u1 : |↑(Y (j / mm + 2)) / 65536 - (hat s (↑(j / mm + 1) + 1) + lift + pA * (cA (↑(j / mm + 1) + 1) + eps * (cA (↑(j / mm + 1) + 2) - cA (↑(j / mm + 1) + 1))) - cI (↑(j / mm + 1) + 1))| ≤ eyF s
  --> u2 : |↑(Y (j / mm + 3)) / 65536 - (hat s (↑(j / mm + 1) + 2) + lift + pA * (cA (↑(j / mm + 1) + 2) + eps * (cA (↑(j / mm + 1) + 2) - cA (↑(j / mm + 1) + 1))) - cI (↑(j / mm + 1) + 2))| ≤ eyF s
  generalize j / mm = i at *; generalize j % mm = r at *
  --> i : ℕ;  y0 : 0 < Y (i + 1);  y1 : 0 < Y (i + 2);  y2 : 0 < Y (i + 3)
  --> hb : 2 * Y (i + 2) ≤ 4294967296 + (Y (i + 1) + Y (i + 3));  hi : i + 1 ≤ nc
  --> u0 : |↑(Y (i + 1)) / 65536 - (hat s ↑(i + 1) + lift + pA * (cA ↑(i + 1) + eps * (cA (↑(i + 1) + 2) - cA (↑(i + 1) + 1))) - cI ↑(i + 1))| ≤ eyF s
  --> u1 : |↑(Y (i + 2)) / 65536 - (hat s (↑(i + 1) + 1) + lift + pA * (cA (↑(i + 1) + 1) + eps * (cA (↑(i + 1) + 2) - cA (↑(i + 1) + 1))) - cI (↑(i + 1) + 1))| ≤ eyF s
  --> u2 : |↑(Y (i + 3)) / 65536 - (hat s (↑(i + 1) + 2) + lift + pA * (cA (↑(i + 1) + 2) + eps * (cA (↑(i + 1) + 2) - cA (↑(i + 1) + 1))) - cI (↑(i + 1) + 2))| ≤ eyF s
  --> r : ℕ;  hr : r + 1 ≤ mm;  ej : ↑j = ↑mm * ↑i + ↑r
  --> ⊢ Bub … (↑(CN (curvN wB (PB j) (PB (j + 1))) (Y (i + 1)) (Y (i + 2)) (Y (i + 3))) / 2048 - 2048) … (edF s es δ ω)
  have in_cell : ∀ t ∈ Icc (0 : ℝ) 1, ((i + 1 : ℕ) : ℝ) ≤ 1 + (j + t) / mm ∧ 1 + (j + t) / mm ≤ ((i + 1 : ℕ) : ℝ) + 1 := fun t ht => by
    --> t : ℝ;  ht : t ∈ Icc 0 1  ⊢ ↑(i + 1) ≤ 1 + (↑j + t) / ↑mm ∧ 1 + (↑j + t) / ↑mm ≤ ↑(i + 1) + 1
    have a : (i : ℝ) ≤ (j + t) / mm := (le_div_iff₀ m0).2 (by linarith only [ej, ht.1, r.cast_nonneg (α := ℝ)])
    have b : (j + t) / mm ≤ (i : ℝ) + 1 := (div_le_iff₀ m0).2 (by rify at hr; /-> hr : ↑r + 1 ≤ ↑mm  ⊢ ↑j + t ≤ (↑i + 1) * ↑mm -/ linarith only [ej, ht.2, hr])
    push_cast; /-> ⊢ ↑i + 1 ≤ 1 + (↑j + t) / ↑mm ∧ 1 + (↑j + t) / ↑mm ≤ ↑i + 1 + 1 -/ exact ⟨by linarith only [a], by linarith only [b]⟩
  refine ((Bub.line (2 * s 2 / (rn * rn) + (pA * d2 cA (i + 1 : ℕ) - d2 cI (i + 1 : ℕ)) / (mm * mm))).add b2 pB).weaken
    (deriv S j + (pA * pc' cA (i + 1 : ℕ) (1 + j / mm) - pc' cI (i + 1 : ℕ) (1 + j / mm)) / mm) (oscBound rn 0 (s 3) (s 4) es + |eps| * 16384)
    (2 * ((2 * eyF s + 3 * |perS s 3| * nc) / (mm * mm) + errC - |eps| * 16384 - pB * 0.0002)) (fun t ht => ?_) ?_ ?_ ?_
  --> t : ℝ;  ht : t ∈ Icc 0 1
  --> ⊢ |deriv (fun t => …) t - ((2 * s 2 / (rn * rn) + (pA * d2 cA ↑(i + 1) - d2 cI ↑(i + 1)) / (↑mm * ↑mm)) * t + pB * (sp' cB (gB (↑j + t)) * deriv gB (↑j + t))) - (deriv S ↑j + (pA * pc' cA (↑(i + 1)) (1 + ↑j / ↑mm) - pc' cI (↑(i + 1)) (1 + ↑j / ↑mm)) / ↑mm)| ≤ oscBound rn 0 (s 3) (s 4) es + |eps| * 16384
  · obtain ⟨t0, t1⟩ := in_cell t ht
    --> t0 : ↑(i + 1) ≤ 1 + (↑j + t) / ↑mm;  t1 : 1 + (↑j + t) / ↑mm ≤ ↑(i + 1) + 1
    have dy := (((hasDerivAt_id' t).const_add (j : ℝ)).div_const (mm : ℝ)).const_add 1
    --> dy : HasDerivAt (fun x => 1 + (↑j + x) / ↑mm) (1 / ↑mm) t
    have d : HasDerivAt (fun t => S (j + t) + pA * sp cA (1 + (j + t) / mm + eps) + pB * sp cB (gB (j + t)) - sp cI (1 + (j + t) / mm)) _ t :=
      ((((cd_hd cS _).comp_const_add (j : ℝ) t).fun_add (((sp_deriv cA _).comp t (dy.add_const eps)).const_mul pA)).fun_add
        (((sp_deriv cB _).comp t ((cd_hd cB' _).comp_const_add (j : ℝ) t)).const_mul pB)).fun_sub ((sp_deriv cI _).comp t dy)
    --> d : HasDerivAt (fun t => S (↑j + t) + pA * sp cA (1 + (↑j + t) / ↑mm + eps) + pB * sp cB (gB (↑j + t)) - sp cI (1 + (↑j + t) / ↑mm)) (deriv S (↑j + t) + pA * (sp' cA (1 + (↑j + t) / ↑mm + eps) * (1 / ↑mm)) + pB * (sp' cB (gB (↑j + t)) * deriv gB (↑j + t)) - sp' cI (1 + (↑j + t) / ↑mm) * (1 / ↑mm)) t
    have sh := abs_le.1 (abs_mul_le (abs_mul_le q1 (GA.shifted (k := i + 1) (by omega) (by omega) t0 t1 H.hε).2) (b := 1 / mm) (B := 1)
      ((abs_of_pos (by positivity)).trans_le ((div_le_one m0).2 (by exact_mod_cast H.m0))))
    --> sh : -(1 * (16384 * |eps|) * 1) ≤ pA * (sp' cA (1 + (↑j + t) / ↑mm + eps) - sp' cA (1 + (↑j + t) / ↑mm)) * (1 / ↑mm) ∧ pA * (sp' cA (1 + (↑j + t) / ↑mm + eps) - sp' cA (1 + (↑j + t) / ↑mm)) * (1 / ↑mm) ≤ 1 * (16384 * |eps|) * 1
    have o := abs_le.1 (T.osc n0 j.cast_nonneg (by rw [rn_eq]; exact_mod_cast hj) ht)
    --> o : -(((6 * |s 3| + 12 * |s 4|) / rn + 10 * es) / rn) ≤ deriv S (↑j + t) - 2 * s 2 / (rn * rn) * t - deriv S ↑j ∧ deriv S (↑j + t) - 2 * s 2 / (rn * rn) * t - deriv S ↑j ≤ ((6 * |s 3| + 12 * |s 4|) / rn + 10 * es) / rn
    have ev := fun c => sp'_eq c (k := (i + 1 : ℕ)) (y := 1 + (j + t) / mm) (by rwa [Int.cast_natCast]) (by rwa [Int.cast_natCast])
    --> ev : ∀ (c : ℤ → ℝ), sp' c (1 + (↑j + t) / ↑mm) = pc' c (↑(i + 1)) (1 + (↑j + t) / ↑mm)
    rw [d.deriv]; simp only [ev, pc', oscBound, abs_zero] at sh ⊢
    --> sh : -(1 * (16384 * |eps|) * 1) ≤ pA * (sp' cA (1 + (↑j + t) / ↑mm + eps) - (cA (↑(i + 1) + 1) - cA ↑(i + 1) + d2 cA ↑(i + 1) * (1 + (↑j + t) / ↑mm - ↑↑(i + 1)))) * (1 / ↑mm) ∧ pA * (sp' cA (1 + (↑j + t) / ↑mm + eps) - (cA (↑(i + 1) + 1) - cA ↑(i + 1) + d2 cA ↑(i + 1) * (1 + (↑j + t) / ↑mm - ↑↑(i + 1)))) * (1 / ↑mm) ≤ 1 * (16384 * |eps|) * 1
    --> ⊢ (long)
    exact abs_le.2 ⟨by linear_combination o.1 + sh.1, by linear_combination o.2 + sh.2⟩
  --> ⊢ |2 * s 2 / (rn * rn) + (pA * d2 cA ↑(i + 1) - d2 cI ↑(i + 1)) / (↑mm * ↑mm) + pB * (↑(curvN wB (PB j) (PB (j + 1))) / 1073741824 - 131072) - …| ≤ 2 * ((2 * eyF s + 3 * |perS s 3| * ↑nc) / (↑mm * ↑mm) + errC - |eps| * 16384 - pB * 2e-4)
  · have b3 := abs_le.1 (abs_mul_le (le_refl |perS s 3|) (b := i + 1 / 2) (B := nc) ((abs_of_pos (by positivity)).trans_le (by rify at hi; /-> hi : ↑i + 1 ≤ ↑nc  ⊢ ↑i + 1 / 2 ≤ ↑nc -/ linarith only [hi])))
    --> b3 : -(|perS s 3| * ↑nc) ≤ perS s 3 * (↑i + 1 / 2) ∧ perS s 3 * (↑i + 1 / 2) ≤ |perS s 3| * ↑nc
    rw [show 2 * s 2 / (rn * rn) = 2 * perS s 2 / (mm * mm) by rw [perS, rn_mul]; push_cast; /-> ⊢ 2 * s 2 / (↑nc * ↑mm * (↑nc * ↑mm)) = 2 * (s 2 / ↑nc ^ 2) / (↑mm * ↑mm) -/ field_simp]
    --> ⊢ |2 * perS s 2 / (↑mm * ↑mm) + … + … - …| ≤ …
    simp only [hat, d2, errC] at u0 u1 u2 ⊢
    --> u0 : |↑(Y (i + 1)) / 65536 - (perS s 0 + perS s 1 * (↑(i + 1) - 1.5) + perS s 2 * ((↑(i + 1) - 1.5) ^ 2 - 1 / 4) + perS s 3 * ((↑(i + 1) - 1.5) ^ 3 - 3 / 4 * (↑(i + 1) - 1.5)) + lift + … - cI ↑(i + 1))| ≤ eyF s
    --> u1 : |↑(Y (i + 2)) / 65536 - (perS s 0 + perS s 1 * (↑(i + 1) + 1 - 1.5) + perS s 2 * ((↑(i + 1) + 1 - 1.5) ^ 2 - 1 / 4) + perS s 3 * ((↑(i + 1) + 1 - 1.5) ^ 3 - 3 / 4 * (↑(i + 1) + 1 - 1.5)) + lift + … - cI (↑(i + 1) + 1))| ≤ eyF s
    --> u2 : |↑(Y (i + 3)) / 65536 - (perS s 0 + perS s 1 * (↑(i + 1) + 2 - 1.5) + perS s 2 * ((↑(i + 1) + 2 - 1.5) ^ 2 - 1 / 4) + perS s 3 * ((↑(i + 1) + 2 - 1.5) ^ 3 - 3 / 4 * (↑(i + 1) + 2 - 1.5)) + lift + … - cI (↑(i + 1) + 2))| ≤ eyF s
    --> ⊢ |2 * perS s 2 / (↑mm * ↑mm) + (pA * (cA ↑(i + 1) + cA (↑(i + 1) + 2) - 2 * cA (↑(i + 1) + 1)) - (cI ↑(i + 1) + cI (↑(i + 1) + 2) - 2 * cI (↑(i + 1) + 1))) / (↑mm * ↑mm) + … - …| ≤ 2 * (… + (|eps| * 16384 + pB * 2e-4 + (mulErr pB pa pb + 524290 + |pB * 140737488355328 + 70368744177664 / ↑(mm * mm) - 2199023255552 - ↑cs|) / 2147483648) - |eps| * 16384 - pB * 2e-4)
    rw [Nat.cast_succ (R := ℝ) i] at u0 u1 u2
    --> u0 : |↑(Y (i + 1)) / 65536 - (perS s 0 + perS s 1 * (↑i + 1 - 1.5) + perS s 2 * ((↑i + 1 - 1.5) ^ 2 - 1 / 4) + perS s 3 * ((↑i + 1 - 1.5) ^ 3 - 3 / 4 * (↑i + 1 - 1.5)) + lift + … - cI ↑(i + 1))| ≤ eyF s
    --> u1 : |↑(Y (i + 2)) / 65536 - (perS s 0 + perS s 1 * (↑i + 1 + 1 - 1.5) + perS s 2 * ((↑i + 1 + 1 - 1.5) ^ 2 - 1 / 4) + perS s 3 * ((↑i + 1 + 1 - 1.5) ^ 3 - 3 / 4 * (↑i + 1 + 1 - 1.5)) + lift + … - cI (↑(i + 1) + 1))| ≤ eyF s
    --> u2 : |↑(Y (i + 3)) / 65536 - (perS s 0 + perS s 1 * (↑i + 1 + 2 - 1.5) + perS s 2 * ((↑i + 1 + 2 - 1.5) ^ 2 - 1 / 4) + perS s 3 * ((↑i + 1 + 2 - 1.5) ^ 3 - 3 / 4 * (↑i + 1 + 2 - 1.5)) + lift + … - cI (↑(i + 1) + 2))| ≤ eyF s
    rw [abs_le] at u0 u1 u2 ⊢
    --> u0 : -eyF s ≤ … ∧ ↑(Y (i + 1)) / 65536 - (perS s 0 + perS s 1 * (↑i + 1 - 1.5) + perS s 2 * ((↑i + 1 - 1.5) ^ 2 - 1 / 4) + perS s 3 * ((↑i + 1 - 1.5) ^ 3 - 3 / 4 * (↑i + 1 - 1.5)) + lift + pA * (cA ↑(i + 1) + eps * (cA (↑(i + 1) + 2) - cA (↑(i + 1) + 1))) - cI ↑(i + 1)) ≤ eyF s
    --> u1 : -eyF s ≤ … ∧ ↑(Y (i + 2)) / 65536 - (perS s 0 + perS s 1 * (↑i + 1 + 1 - 1.5) + perS s 2 * ((↑i + 1 + 1 - 1.5) ^ 2 - 1 / 4) + perS s 3 * ((↑i + 1 + 1 - 1.5) ^ 3 - 3 / 4 * (↑i + 1 + 1 - 1.5)) + lift + pA * (cA (↑(i + 1) + 1) + eps * (cA (↑(i + 1) + 2) - cA (↑(i + 1) + 1))) - cI (↑(i + 1) + 1)) ≤ eyF s
    --> u2 : -eyF s ≤ … ∧ ↑(Y (i + 3)) / 65536 - (perS s 0 + perS s 1 * (↑i + 1 + 2 - 1.5) + perS s 2 * ((↑i + 1 + 2 - 1.5) ^ 2 - 1 / 4) + perS s 3 * ((↑i + 1 + 2 - 1.5) ^ 3 - 3 / 4 * (↑i + 1 + 2 - 1.5)) + lift + pA * (cA (↑(i + 1) + 2) + eps * (cA (↑(i + 1) + 2) - cA (↑(i + 1) + 1))) - cI (↑(i + 1) + 2)) ≤ eyF s
    --> ⊢ (long)
    exact ⟨by linear_combination C.2 / 1073741824 + (u0.2 + u2.2 + 2 * u1.1 + 6 * b3.2) / (mm * mm),
      by linear_combination C.1 / 1073741824 + (u0.1 + u2.1 + 2 * u1.2 + 6 * b3.1) / (mm * mm)⟩
  --> ⊢ 0 + |pB| * (↑(kinkN wB (PB j) (PB (j + 1))) / 1073741824) ≤ ↑(KN (kinkN wB (PB j) (PB (j + 1))) * 64) / 2048
  · simp only [abs_of_nonneg p0, Nat.cast_mul, Nat.cast_ofNat]; /-> ⊢ 0 + pB * (↑(kinkN wB (PB j) (PB (j + 1))) / 1073741824) ≤ ↑(KN (kinkN wB (PB j) (PB (j + 1)))) * 64 / 2048 -/ linear_combination KN_spec H (kinkN wB (PB j) (PB (j + 1)))
  --> ⊢ 0 + |pB| * ((↑OE + 98304) * ω + 147456 * δ + 2e-4) + (oscBound rn 0 (s 3) (s 4) es + |eps| * 16384) + 2 * ((2 * eyF s + 3 * |perS s 3| * ↑nc) / (↑mm * ↑mm) + errC - |eps| * 16384 - pB * 2e-4) / 2 ≤ edF s es δ ω
  · simp only [edF, abs_of_nonneg p0]; push_cast; apply le_of_eq; /-> ⊢ 0 + pB * … + … + … = oscBound rn 0 (s 3) (s 4) es + (2 * eyF s + 3 * |perS s 3| * ↑nc) / (↑mm * ↑mm) + pB * ((↑OE + 98304) * ω + 147456 * δ) + errC -/ ring

lemma sum_mirror (φ : ℕ → ℝ) (a : ℕ) {m : ℕ} (hm : 0 < m) : ∑ j ∈ Finset.range (a * m), φ ((a * m - 1 - j) / m) = m * ∑ k ∈ Finset.range a, φ k := by
  rw [Finset.sum_range_reflect (fun j => φ (j / m))]
  --> ⊢ ∑ j ∈ Finset.range (a * m), φ (j / m) = ↑m * ∑ k ∈ Finset.range a, φ k
  induction a with
  --> ⊢ ∑ j ∈ Finset.range (0 * m), φ (j / m) = ↑m * ∑ k ∈ Finset.range 0, φ k
  | zero => simp
  | succ a ih =>
    --> ih : ∑ j ∈ Finset.range (a * m), φ (j / m) = ↑m * ∑ k ∈ Finset.range a, φ k
    --> ⊢ ∑ j ∈ Finset.range ((a + 1) * m), φ (j / m) = ↑m * ∑ k ∈ Finset.range (a + 1), φ k
    rw [Nat.succ_mul, Finset.sum_range_add, ih, Finset.sum_range_succ, Finset.sum_congr rfl (s₁ := Finset.range m) (g := fun _ => φ a) fun x hx => by
      --> x : ℕ;  hx : x ∈ Finset.range m  ⊢ φ ((a * m + x) / m) = φ a
      rw [Nat.add_comm, Nat.add_mul_div_right _ _ hm, Nat.div_eq_of_lt (Finset.mem_range.1 hx), Nat.zero_add]]
    --> ⊢ ↑m * ∑ k ∈ Finset.range a, φ k + ∑ x ∈ Finset.range m, φ a = ↑m * (∑ x ∈ Finset.range a, φ x + φ a)
    simp [mul_add]

lemma Cells.pairing {ρ z en ed} (C : Cells ρ z en ed) (H : Hyp) {c w N} (G : Good c w N) (hN : nc < N) :
    |(∫ t in 0..rn, ρ t * sp' c (1 + (rn - t) / mm)) - pairV z w| ≤ pairE z w en ed := by
  have c0 := C.1.continuous
  --> c0 : Continuous ρ
  have m0 := H.mr
  --> m0 : 0 < ↑mm
  have m1 : (1 : ℝ) ≤ mm := by exact_mod_cast H.m0
  have one : ∀ j ∈ Finset.range nn, |(∫ t in 0..1, ρ (j + t) * sp' c (1 + (nn - (j + t)) / mm)) - ((productN z w j : ℝ) - 1266637395197952) / 196608| ≤
      (1 / 196608 + 16384 / mm * (en / 6 + ed / 12) + (en + ed / 3) * slopeN w ((nn - 1 - j) / mm) + mu / (24 * mm ^ 2) * bendN w ((nn - 1 - j) / mm)) +
        (fK (z j) * fK (z j)) / (1474560 * mu) := by
    intro j hj
    --> j : ℕ;  hj : j ∈ Finset.range nn
    rw [Finset.mem_range] at hj
    --> hj : j < nn
    have hk : (nn - 1 - j) / mm < nc := (Nat.div_lt_iff_lt_mul H.m0).2 (by rw [← nn_eq]; /-> ⊢ nn - 1 - j < nn -/ omega)
    have hr : (nn - 1 - j) % mm + 1 ≤ mm := Nat.mod_lt _ H.m0
    have hn : nn = mm * ((nn - 1 - j) / mm) + (nn - 1 - j) % mm + 1 + j := by rw [Nat.div_add_mod]; /-> ⊢ nn = nn - 1 - j + 1 + j -/ omega
    have O := C.2 j hj
    --> O : One (fun t => ρ (↑j + t)) (fR (z j)) (fR (z (j + 1))) (fC (z j)) (fK (z j) * 64) en ed
    have a := O.final.1
    --> a : |(∫ (t : ℝ) in 0..1, ρ (↑j + t)) - (↑(av3 (fR (z j)) (fR (z (j + 1))) (fC (z j))) - 117440512) / 98304| ≤ en + ed / 3
    obtain ⟨a1, r0, r1⟩ : av3 (fR (z j)) (fR (z (j + 1))) (fC (z j)) ≤ 234881024 ∧ fR (z j) ≤ 33554432 ∧ fR (z (j + 1)) ≤ 33554432 := by clear * -; unfold av3 fR; /-> ⊢ 3 * (z j % 33554432 + z (j + 1) % 33554432) + 4 * (8388608 - fC (z j)) ≤ 234881024 ∧ z j % 33554432 ≤ 33554432 ∧ z (j + 1) % 33554432 ≤ 33554432 -/ omega
    rw [productN]
    --> ⊢ |… - (↑(prodN (av3 (fR (z j)) (fR (z (j + 1))) (fC (z j))) (midN w ((nn - 1 - j) / mm) (2 * ((nn - 1 - j) % mm) + 1)) (DN (w ((nn - 1 - j) / mm + 1)) (w ((nn - 1 - j) / mm + 2)) (w ((nn - 1 - j) / mm + 3))) (fR (z j)) (fR (z (j + 1)))) - 1266637395197952) / 196608| ≤ …
    generalize (nn - 1 - j) / mm = k at *; generalize (nn - 1 - j) % mm = r at *; generalize av3 (fR (z j)) (fR (z (j + 1))) (fC (z j)) = av at *
    --> k : ℕ;  hk : k < nc;  r : ℕ;  hr : r + 1 ≤ mm;  hn : nn = mm * k + r + 1 + j;  av : ℕ
    --> a : |(∫ (t : ℝ) in 0..1, ρ (↑j + t)) - (↑av - 117440512) / 98304| ≤ en + ed / 3;  a1 : av ≤ 234881024
    --> ⊢ |… - (↑(prodN av (midN w k (2 * r + 1)) (DN (w (k + 1)) (w (k + 2)) (w (k + 3))) (fR (z j)) (fR (z (j + 1)))) - 1266637395197952) / 196608| ≤ … + (en + ed / 3) * ↑(slopeN w k) + mu / (24 * ↑mm ^ 2) * ↑(bendN w k) + …
    generalize fR (z j) = R0 at *; generalize fR (z (j + 1)) = R1 at *
    --> R0 : ℕ;  r0 : R0 ≤ 33554432;  R1 : ℕ;  r1 : R1 ≤ 33554432
    --> O : One (fun t => ρ (↑j + t)) R0 R1 (fC (z j)) (fK (z j) * 64) en ed
    --> ⊢ |… - (↑(prodN av (midN w k (2 * r + 1)) … R0 R1) - 1266637395197952) / 196608| ≤ …
    obtain ⟨e0, e1, e2, ok⟩ := G (k + 1) (by omega)
    --> e0 : c ↑(k + 1) = ↑(w (k + 1));  e1 : c (↑(k + 1) + 1) = ↑(w (k + 1 + 1))
    --> e2 : c (↑(k + 1) + 2) = ↑(w (k + 1 + 2));  ok : Ok3 (w (k + 1)) (w (k + 1 + 1)) (w (k + 1 + 2))
    simp only [Nat.add_assoc, Nat.reduceAdd] at e1 e2 ok
    --> e1 : c (↑(k + 1) + 1) = ↑(w (k + 2));  e2 : c (↑(k + 1) + 2) = ↑(w (k + 3))
    --> ok : Ok3 (w (k + 1)) (w (k + 2)) (w (k + 3))
    obtain ⟨-, -, -, u, v, d, hD, -⟩ := ok.real
    --> u : |↑(w (k + 2)) - ↑(w (k + 1))| ≤ ↑OE;  v : |↑(w (k + 3)) - ↑(w (k + 2))| ≤ ↑OE
    --> d : |↑(w (k + 1)) + ↑(w (k + 3)) - 2 * ↑(w (k + 2))| ≤ 16384
    --> hD : ↑(DN (w (k + 1)) (w (k + 2)) (w (k + 3))) = 16384 + (↑(w (k + 1)) + ↑(w (k + 3)) - 2 * ↑(w (k + 2)))
    have hOE := H.hOE
    --> hOE : OE ≤ 4194304
    obtain ⟨f, hf⟩ : ∃ f : ℝ, f = (r + 1 / 2) / mm := ⟨_, rfl⟩
    obtain ⟨W, hW⟩ : ∃ W : ℝ, W = (1 - f) * (w (k + 2) - w (k + 1)) + f * (w (k + 3) - w (k + 2)) := ⟨_, rfl⟩
    have hmid : (midN w k (2 * r + 1) : ℝ) = 2 * mm * (4194304 + W) := by
      unfold Ok3 at ok
      --> ok : 0 < w (k + 1) ∧ 0 < w (k + 2) ∧ 0 < w (k + 3) ∧ w (k + 1) ≤ XM ∧ w (k + 2) ≤ XM ∧ w (k + 3) ≤ XM ∧ w (k + 2) ≤ OE + w (k + 1) ∧ w (k + 1) ≤ OE + w (k + 2) ∧ w (k + 3) ≤ OE + w (k + 2) ∧ w (k + 2) ≤ OE + w (k + 3) ∧ w (k + 1) + w (k + 3) ≤ 16384 + 2 * w (k + 2) ∧ 2 * w (k + 2) ≤ 16384 + (w (k + 1) + w (k + 3))
      rw [midN, Nat.cast_add, Nat.cast_mul, Nat.cast_mul, Nat.cast_sub (by omega), Nat.cast_sub (by omega), Nat.cast_sub (by omega), hW, hf]
      --> ⊢ (↑(4194304 + w (k + 2)) - ↑(w (k + 1))) * (↑(2 * mm) - ↑(2 * r + 1)) + (↑(4194304 + w (k + 3)) - ↑(w (k + 2))) * ↑(2 * r + 1) = 2 * ↑mm * (4194304 + ((1 - (↑r + 1 / 2) / ↑mm) * (↑(w (k + 2)) - ↑(w (k + 1))) + (↑r + 1 / 2) / ↑mm * (↑(w (k + 3)) - ↑(w (k + 2)))))
      push_cast; field_simp; /-> ⊢ (4194304 + ↑(w (k + 2)) - ↑(w (k + 1))) * (2 * ↑mm - (2 * ↑r + 1)) + (2 * ↑r + 1) * (4194304 + ↑(w (k + 3)) - ↑(w (k + 2))) = 4194304 * 2 * ↑mm + ((2 * ↑mm - (2 * ↑r + 1)) * (↑(w (k + 2)) - ↑(w (k + 1))) + (2 * ↑r + 1) * (↑(w (k + 3)) - ↑(w (k + 2)))) -/ ring
    rify at hr hn a1 hOE
    --> hr : ↑r + 1 ≤ ↑mm;  hn : ↑nn = ↑mm * ↑k + ↑r + 1 + ↑j;  a1 : ↑av ≤ 234881024;  hOE : ↑OE ≤ 4194304
    have f0 : 0 ≤ f := by rw [hf]; /-> ⊢ 0 ≤ (↑r + 1 / 2) / ↑mm -/ positivity
    have f1 : 0 ≤ 1 - f := by rw [hf, sub_nonneg, div_le_one m0]; /-> ⊢ ↑r + 1 / 2 ≤ ↑mm -/ linarith
    have W0 : ∀ B, |(w (k + 2) : ℝ) - w (k + 1)| ≤ B → |(w (k + 3) : ℝ) - w (k + 2)| ≤ B → |W| ≤ B := fun B x y => by
      --> B : ℝ;  x : |↑(w (k + 2)) - ↑(w (k + 1))| ≤ B;  y : |↑(w (k + 3)) - ↑(w (k + 2))| ≤ B  ⊢ |W| ≤ B
      grw [hW, abs_add_le, abs_mul, abs_mul, x, y, abs_of_nonneg f0, abs_of_nonneg f1]; /-> ⊢ (1 - f) * B + f * B ≤ B -/ linarith
    have W1 : |W| ≤ slopeN w k := by rw [slopeN, Nat.cast_max, cast_dist, cast_dist]; /-> ⊢ |W| ≤ max |↑(w (k + 2)) - ↑(w (k + 1))| |↑(w (k + 3)) - ↑(w (k + 2))| -/ exact W0 _ (le_max_left _ _) (le_max_right _ _)
    have av0 := av.cast_nonneg (α := ℝ)
    --> av0 : 0 ≤ ↑av
    have W2 := abs_le.1 (abs_mul_le ((W0 _ u v).trans hOE) (b := av - 117440512) (B := 117440512) (abs_le.2 ⟨by linarith, by linarith⟩))
    --> W2 : -(4194304 * 117440512) ≤ W * (↑av - 117440512) ∧ W * (↑av - 117440512) ≤ 4194304 * 117440512
    generalize midN w k (2 * r + 1) = md at *
    --> md : ℕ;  hmid : ↑md = 2 * ↑mm * (4194304 + W)
    --> ⊢ |… - (↑(prodN av md … R0 R1) - 1266637395197952) / 196608| ≤ …
    generalize DN (w (k + 1)) (w (k + 2)) (w (k + 3)) = D at *
    --> D : ℕ;  hD : ↑D = 16384 + (↑(w (k + 1)) + ↑(w (k + 3)) - 2 * ↑(w (k + 2)))
    --> ⊢ |… - (↑(prodN av md D R0 R1) - 1266637395197952) / 196608| ≤ …
    rify at r0 r1
    --> r0 : ↑R0 ≤ 33554432;  r1 : ↑R1 ≤ 33554432
    have dr := abs_le.1 (abs_mul_le d (b := R1 - R0) (B := 33554432) (abs_le.2 ⟨by linarith only [r0, R1.cast_nonneg (α := ℝ)], by linarith only [r1, R0.cast_nonneg (α := ℝ)]⟩))
    --> dr : -(16384 * 33554432) ≤ (↑(w (k + 1)) + ↑(w (k + 3)) - 2 * ↑(w (k + 2))) * (↑R1 - ↑R0) ∧ (↑(w (k + 1)) + ↑(w (k + 3)) - 2 * ↑(w (k + 2))) * (↑R1 - ↑R0) ≤ 16384 * 33554432
    obtain ⟨x, x0, x1, hx⟩ := cast_div (2251799813685248 * mm + av * md + (D * R0 + 16384 * R1) - (av * (8388608 * mm) + 117440512 * md + (D * R1 + 16384 * R0))) mm
    --> x : ℝ;  x0 : 0 ≤ x;  x1 : x ≤ 1
    --> hx : ↑((2251799813685248 * mm + av * md + (D * R0 + 16384 * R1) - (av * (8388608 * mm) + 117440512 * md + (D * R1 + 16384 * R0))) / mm) = ↑(2251799813685248 * mm + av * md + (D * R0 + 16384 * R1) - (av * (8388608 * mm) + 117440512 * md + (D * R1 + 16384 * R0))) / ↑mm - x
    have hp : (prodN av md D R0 R1 : ℝ) = 1266637395197952 + 2 * W * (av - 117440512) - (w (k + 1) + w (k + 3) - 2 * w (k + 2)) / mm * (R1 - R0) - x := by
      rw [prodN, hx, Nat.cast_sub (by rify; rw [hmid, hD]; /-> ⊢ ↑av * (8388608 * ↑mm) + 117440512 * (2 * ↑mm * (4194304 + W)) + ((16384 + …) * ↑R1 + 16384 * ↑R0) ≤ 2251799813685248 * ↑mm + ↑av * (2 * ↑mm * (4194304 + W)) + ((16384 + (↑(w (k + 1)) + ↑(w (k + 3)) - 2 * ↑(w (k + 2)))) * ↑R0 + 16384 * ↑R1) -/ linear_combination 2 * mm * W2.1 + 281474976710656 * m1 + dr.2)]
      --> ⊢ (↑(2251799813685248 * mm + av * md + (D * R0 + 16384 * R1)) - ↑(av * (8388608 * mm) + 117440512 * md + (D * R1 + 16384 * R0))) / ↑mm - x = …
      push_cast; rw [hmid, hD]; field_simp; /-> ⊢ ↑mm * (2251799813685248 + ↑av * 2 * (4194304 + W)) + ((16384 + …) * ↑R0 + 16384 * ↑R1) - (↑mm * (↑av * 8388608 + 2 * (4194304 + W) * 117440512) + ((16384 + (↑(w (k + 1)) + ↑(w (k + 3)) - 2 * ↑(w (k + 2)))) * ↑R1 + 16384 * ↑R0)) - ↑mm * x = ↑mm * (1266637395197952 + 2 * W * (↑av - 117440512)) - (↑(w (k + 1)) + ↑(w (k + 3)) - 2 * ↑(w (k + 2))) * (↑R1 - ↑R0) - ↑mm * x -/ ring
    have t1 := O.bub.moment (cd_hd O.cd) (O.cd.continuous_deriv le_rfl) O.left O.right H.hμ W
      (s := -(((w (k + 1) : ℝ) + w (k + 3) - 2 * w (k + 2)) / mm)) (S := 16384 / mm) (by rw [abs_neg, abs_div, abs_of_pos m0]; /-> ⊢ |↑(w (k + 1)) + ↑(w (k + 3)) - 2 * ↑(w (k + 2))| / ↑mm ≤ 16384 / ↑mm -/ gcongr)
    --> t1 : |((∫ (t : ℝ) in 0..1, ρ (↑j + t) * (W + -((↑(w (k + 1)) + ↑(w (k + 3)) - 2 * ↑(w (k + 2))) / ↑mm) * (t - 1 / 2))) - W * ∫ (t : ℝ) in 0..1, ρ (↑j + t)) - -((↑(w (k + 1)) + ↑(w (k + 3)) - 2 * ↑(w (k + 2))) / ↑mm) * (↑R1 / 16384 - 1024 - (↑R0 / 16384 - 1024)) / 12| ≤ 16384 / ↑mm * (en / 6 + ed / 12) + mu * (-((↑(w (k + 1)) + ↑(w (k + 3)) - 2 * ↑(w (k + 2))) / ↑mm)) ^ 2 / 24 + (↑(fK (z j) * 64) / 2048) ^ 2 / (1440 * mu)
    rw [← i_congr zero_le_one (fun t => ρ (j + t) * sp' c (1 + (nn - (j + t)) / mm)) (fun t => ρ (j + t) * (W + _ * (t - 1 / 2))) fun t ht => by
      --> t : ℝ;  ht : t ∈ Icc 0 1
      --> ⊢ … = ρ (↑j + t) * (W + -((↑(w (k + 1)) + ↑(w (k + 3)) - 2 * ↑(w (k + 2))) / ↑mm) * (t - 1 / 2))
      have y : 1 + (nn - (j + t)) / mm = k + 1 + (r + 1 - t) / mm := by rw [hn]; field_simp; /-> ⊢ ↑mm + (↑mm * ↑k + ↑r + 1 + ↑j - (↑j + t)) = ↑mm * (↑k + 1) + (↑r + 1 - t) -/ ring
      have y0 : 0 ≤ (r + 1 - t) / mm := div_nonneg (by linarith [ht.2, r.cast_nonneg (α := ℝ)]) m0.le
      have y1 : (r + 1 - t) / mm ≤ 1 := (div_le_one m0).2 (by linarith [ht.1])
      congr 1
      --> ⊢ sp' c (1 + (↑nn - (↑j + t)) / ↑mm) = W + …
      rw [y, sp'_eq c (k := (k + 1 : ℕ)) (by push_cast; linarith) (by push_cast; linarith), pc', d2, e0, e1, e2, hW, hf]; push_cast; ring] at t1
    --> t1 : |((∫ (x : ℝ) in 0..1, ρ (↑j + x) * sp' c (1 + (↑nn - (↑j + x)) / ↑mm)) - W * ∫ (t : ℝ) in 0..1, ρ (↑j + t)) - …| ≤ …
    have t2 := abs_le.1 (abs_mul_le W1 a)
    --> t2 : -(↑(slopeN w k) * (en + ed / 3)) ≤ W * ((∫ (t : ℝ) in 0..1, ρ (↑j + t)) - (↑av - 117440512) / 98304) ∧ W * ((∫ (t : ℝ) in 0..1, ρ (↑j + t)) - (↑av - 117440512) / 98304) ≤ ↑(slopeN w k) * (en + ed / 3)
    rw [hp, bendN, Nat.cast_mul, cast_dist, abs_mul_abs_self]; push_cast at t1 ⊢
    --> t1 : … ≤ … + (↑(fK (z j)) * 64 / 2048) ^ 2 / (1440 * mu)
    --> ⊢ |… - (1266637395197952 + 2 * W * (↑av - 117440512) - (↑(w (k + 1)) + ↑(w (k + 3)) - 2 * ↑(w (k + 2))) / ↑mm * (↑R1 - ↑R0) - x - 1266637395197952) / 196608| ≤ … + mu / (24 * ↑mm ^ 2) * ((↑(w (k + 1)) + ↑(w (k + 3)) - 2 * ↑(w (k + 2))) * (↑(w (k + 1)) + ↑(w (k + 3)) - 2 * ↑(w (k + 2)))) + …
    rw [abs_le] at t1 ⊢
    exact ⟨by linear_combination t1.1 + t2.1 + x0 / 196608, by linear_combination t1.2 + t2.2 + x1 / 196608⟩
  have := (Finset.abs_sum_le_sum_abs _ _).trans (Finset.sum_le_sum one)
  --> this : |∑ i ∈ Finset.range nn, ((∫ (t : ℝ) in 0..1, ρ (↑i + t) * sp' c (1 + (↑nn - (↑i + t)) / ↑mm)) - (↑(productN z w i) - 1266637395197952) / 196608)| ≤ ∑ i ∈ Finset.range nn, (1 / 196608 + 16384 / ↑mm * (en / 6 + ed / 12) + (en + ed / 3) * ↑(slopeN w ((nn - 1 - i) / mm)) + mu / (24 * ↑mm ^ 2) * ↑(bendN w ((nn - 1 - i) / mm)) + ↑(fK (z i)) * ↑(fK (z i)) / (1474560 * mu))
  have sm := sum_mirror (fun k => 1 / 196608 + 16384 / mm * (en / 6 + ed / 12) + (en + ed / 3) * slopeN w k + mu / (24 * mm ^ 2) * bendN w k) nc H.m0
  --> sm : ∑ j ∈ Finset.range (nc * mm), (1 / 196608 + 16384 / ↑mm * (en / 6 + ed / 12) + (en + ed / 3) * ↑(slopeN w ((nc * mm - 1 - j) / mm)) + mu / (24 * ↑mm ^ 2) * ↑(bendN w ((nc * mm - 1 - j) / mm))) = ↑mm * ∑ k ∈ Finset.range nc, (1 / 196608 + 16384 / ↑mm * (en / 6 + ed / 12) + (en + ed / 3) * ↑(slopeN w k) + mu / (24 * ↑mm ^ 2) * ↑(bendN w k))
  rw [← nn_eq] at sm
  --> sm : ∑ j ∈ Finset.range nn, (… + (en + ed / 3) * ↑(slopeN w ((nn - 1 - j) / mm)) + mu / (24 * ↑mm ^ 2) * ↑(bendN w ((nn - 1 - j) / mm))) = …
  rw [Finset.sum_add_distrib, sm] at this
  --> this : … ≤ ↑mm * ∑ k ∈ Finset.range nc, (… + (en + ed / 3) * ↑(slopeN w k) + mu / (24 * ↑mm ^ 2) * ↑(bendN w k)) + ∑ x ∈ Finset.range nn, ↑(fK (z x)) * ↑(fK (z x)) / (1474560 * mu)
  simp only [Finset.sum_add_distrib, Finset.sum_sub_distrib, Finset.sum_const, Finset.card_range, nsmul_eq_mul, ← Finset.mul_sum, ← Finset.sum_div] at this
  rw [pairV, pairE, rn_eq, i_cells (by fun_prop)]; push_cast
  --> ⊢ |(∑ j ∈ Finset.range nn, ∫ (t : ℝ) in 0..1, ρ (↑j + t) * sp' c (1 + (↑nn - (↑j + t)) / ↑mm)) - (∑ x ∈ Finset.range nn, ↑(productN z w x) - ↑nn * 1266637395197952) / 196608| ≤ ↑nn * (1 / 196608 + 16384 / ↑mm * (en / 6 + ed / 12)) + (en + ed / 3) * (↑mm * ∑ x ∈ Finset.range nc, ↑(slopeN w x)) + (mu * ∑ x ∈ Finset.range nc, ↑(bendN w x)) / (24 * ↑mm) + (∑ x ∈ Finset.range nn, ↑(fK (z x)) * ↑(fK (z x))) / (1474560 * mu)
  refine this.trans_eq ?_
  --> ⊢ ↑mm * (↑nc * (1 / 196608) + ↑nc * (16384 / ↑mm * (en / 6 + ed / 12)) + (en + ed / 3) * ∑ i ∈ Finset.range nc, ↑(slopeN w i) + mu / (24 * ↑mm ^ 2) * ∑ i ∈ Finset.range nc, ↑(bendN w i)) + (∑ i ∈ Finset.range nn, ↑(fK (z i)) * ↑(fK (z i))) / (1474560 * mu) = …
  congr 1; rw [nn_eq]; push_cast; /-> ⊢ … = ↑nc * ↑mm * … + … + … -/ field_simp
end width

/-! ## The derivatives of the two sources -/

def zc (m t : ℝ) : ℂ := (za m (m * sin t) : ℝ) + (zb m (m * sin t) (m * cos t) : ℝ) * Complex.I
def quintic (a b c d : ℕ) (z : ℂ) : ℂ := z - a * z ^ 2 + b * z ^ 3 - c * z ^ 4 + d * z ^ 5
def Zc : ℕ → ℂ → ℂ
  | 1, z => -Complex.I * quintic 0 0 0 0 z
  | 2, z => -1 * quintic 1 0 0 0 z
  | 3, z => Complex.I * quintic 3 2 0 0 z
  | 4, z => 1 * quintic 7 12 6 0 z
  | _, z => -Complex.I * quintic 15 50 60 24 z
def FC (m : ℝ) (k : ℕ) (t : ℝ) : ℂ := if k = 0 then (lgf m t : ℝ) + (anf m t : ℝ) * Complex.I else Zc k (zc m t)

lemma FC_eq (m t : ℝ) {k : ℕ} (h0 : k ≠ 0) (h1 : k < 5) : (FC m k t).re = FL m k t ∧ (FC m k t).im = FA m k t := by
  rw [FC, if_neg h0, FL, FA, zc]
  --> ⊢ (Zc k (↑(za m (m * sin t)) + ↑(zb m (m * sin t) (m * cos t)) * Complex.I)).re = dlg k (za m (m * sin t)) (zb m (m * sin t) (m * cos t)) ∧ (Zc k (↑(za m (m * sin t)) + ↑(zb m (m * sin t) (m * cos t)) * Complex.I)).im = dang k (za m (m * sin t)) (zb m (m * sin t) (m * cos t))
  generalize za m _ = a; generalize zb m _ _ = b
  --> a b : ℝ  ⊢ (Zc k (↑a + ↑b * Complex.I)).re = dlg k a b ∧ (Zc k (↑a + ↑b * Complex.I)).im = dang k a b
  have := Nat.pos_of_ne_zero h0
  --> this : 0 < k
  interval_cases k <;> constructor <;> simp [Zc, quintic, dlg, dang, pow_succ] <;> ring

lemma FC_chain {m K : ℝ} (hm : |m| < 1) (hK : fifth m ≤ K) : Chain (fun k t => (FC m k t).re) K ∧ Chain (fun k t => (FC m k t).im) K := by
  have ea : ∀ t, za m (m * sin t) = (m * sin t + m * m) / dn m t := fun _ => rfl
  have eb : ∀ t, zb m (m * sin t) (m * cos t) = m * cos t / dn m t := fun _ => rfl
  have dz : ∀ t, HasDerivAt (zc m) (-Complex.I * (zc m t * (1 - zc m t))) t := fun t => by
    --> t : ℝ  ⊢ HasDerivAt (zc m) (-Complex.I * (zc m t * (1 - zc m t))) t
    have h := (dn_pos hm t).ne'
    --> h : dn m t ≠ 0
    have d : HasDerivAt (dn m) _ t := ((((hasDerivAt_sin t).const_mul m).const_mul 2).const_add 1).add_const (m * m)
    --> d : HasDerivAt (dn m) (2 * (m * cos t)) t
    have := ((((hasDerivAt_sin t).const_mul m).add_const (m * m)).fun_div d h).ofReal_comp.fun_add
      ((((hasDerivAt_cos t).const_mul m).fun_div d h).ofReal_comp.mul_const Complex.I)
    --> this : HasDerivAt (fun i => ↑((m * sin i + m * m) / dn m i) + ↑(m * cos i / dn m i) * Complex.I) (↑((m * cos t * dn m t - (m * sin t + m * m) * (2 * (m * cos t))) / dn m t ^ 2) + ↑((m * -sin t * dn m t - m * cos t * (2 * (m * cos t))) / dn m t ^ 2) * Complex.I) t
    refine this.congr_deriv ?_
    --> ⊢ ↑((m * cos t * dn m t - (m * sin t + m * m) * (2 * (m * cos t))) / dn m t ^ 2) + ↑((m * -sin t * dn m t - m * cos t * (2 * (m * cos t))) / dn m t ^ 2) * Complex.I = -Complex.I * (zc m t * (1 - zc m t))
    have k : ∀ a b a' b' : ℝ, a' = b * (1 - 2 * a) → b' = a * (a - 1) - b * b →
        (a' : ℂ) + b' * Complex.I = -Complex.I * ((a + b * Complex.I) * (1 - (a + b * Complex.I))) := by
      intro a b a' b' u v; /-> a b a' b' : ℝ;  u : a' = b * (1 - 2 * a);  v : b' = a * (a - 1) - b * b -/ apply Complex.ext <;> simp <;> linarith
    apply k <;> rw [ea, eb] <;> field_simp <;> unfold dn
    --> ⊢ m * (-(sin t * (1 + 2 * (m * sin t) + m * m)) - m * cos t ^ 2 * 2) = m * ((sin t + m) * (m * (sin t + m) - (1 + 2 * (m * sin t) + m * m)) - m * cos t ^ 2)
    linear_combination (-m ^ 2) * sin_sq_add_cos_sq t
  have d : ∀ k < 5, ∀ t, HasDerivAt (FC m k) (FC m (k + 1) t) t := fun k hk t => by
    --> k : ℕ;  hk : k < 5;  t : ℝ  ⊢ HasDerivAt (FC m k) (FC m (k + 1) t) t
    have q : ∀ (e : ℂ) (a b c d : ℕ), HasDerivAt (fun t => e * quintic a b c d (zc m t)) _ t := fun e a b c d =>
      (((((dz t).fun_sub (((dz t).fun_pow 2).const_mul (a : ℂ))).fun_add (((dz t).fun_pow 3).const_mul (b : ℂ))).fun_sub
        (((dz t).fun_pow 4).const_mul (c : ℂ))).fun_add (((dz t).fun_pow 5).const_mul (d : ℂ))).const_mul e
    --> q : ∀ (e : ℂ) (a b c d : ℕ), HasDerivAt (fun t => e * quintic a b c d (zc m t)) (e * (-Complex.I * (zc m t * (1 - zc m t)) - ↑a * (↑2 * zc m t ^ (2 - 1) * (-Complex.I * (zc m t * (1 - zc m t)))) + ↑b * (↑3 * zc m t ^ (3 - 1) * (-Complex.I * (zc m t * (1 - zc m t)))) - ↑c * (↑4 * zc m t ^ (4 - 1) * (-Complex.I * (zc m t * (1 - zc m t)))) + ↑d * (↑5 * zc m t ^ (5 - 1) * (-Complex.I * (zc m t * (1 - zc m t)))))) t
    interval_cases k
    --> hk : 0 < 5  ⊢ HasDerivAt (FC m 0) (FC m (0 + 1) t) t
    · refine ((lgf_deriv hm t).ofReal_comp.fun_add ((anf_deriv hm t).ofReal_comp.mul_const Complex.I)).congr_deriv ?_
      --> ⊢ ↑(m * cos t / dn m t) + ↑(-((m * sin t + m * m) / dn m t)) * Complex.I = FC m (0 + 1) t
      obtain ⟨u, v⟩ := FC_eq m t one_ne_zero (by omega)
      --> u : (FC m 1 t).re = FL m 1 t;  v : (FC m 1 t).im = FA m 1 t
      rw [← ea, ← eb]
      --> ⊢ ↑(zb m (m * sin t) (m * cos t)) + ↑(-za m (m * sin t)) * Complex.I = FC m (0 + 1) t
      apply Complex.ext <;> simp [u, v, FL, FA, dlg, dang]
    --> hk : 1 < 5  ⊢ HasDerivAt (FC m 1) (FC m (1 + 1) t) t
    · exact (q (-Complex.I) 0 0 0 0).congr_deriv (by simp [FC, Zc, quintic]; ring_nf; simp; try ring)
    --> hk : 2 < 5  ⊢ HasDerivAt (FC m 2) (FC m (2 + 1) t) t
    · exact (q (-1) 1 0 0 0).congr_deriv (by simp [FC, Zc, quintic]; /-> ⊢ -(2 * zc m t * (Complex.I * (zc m t * (1 - zc m t)))) + Complex.I * (zc m t * (1 - zc m t)) = Complex.I * (zc m t - 3 * zc m t ^ 2 + 2 * zc m t ^ 3) -/ ring)
    --> hk : 3 < 5  ⊢ HasDerivAt (FC m 3) (FC m (3 + 1) t) t
    · exact (q Complex.I 3 2 0 0).congr_deriv (by simp [FC, Zc, quintic]; ring_nf; simp; /-> ⊢ zc m t + -(zc m t ^ 2 * 7) + zc m t ^ 3 * 12 + -(zc m t ^ 4 * 6) = zc m t - zc m t ^ 2 * 7 + zc m t ^ 3 * 12 - zc m t ^ 4 * 6 -/ try ring)
    --> hk : 4 < 5  ⊢ HasDerivAt (FC m 4) (FC m (4 + 1) t) t
    · exact (q 1 7 12 6 0).congr_deriv (by simp [FC, Zc, quintic]; /-> ⊢ -(Complex.I * (zc m t * (1 - zc m t))) + 7 * (2 * zc m t * (Complex.I * (zc m t * (1 - zc m t)))) + -(12 * (3 * zc m t ^ 2 * (Complex.I * (zc m t * (1 - zc m t))))) + 6 * (4 * zc m t ^ 3 * (Complex.I * (zc m t * (1 - zc m t)))) = -(Complex.I * (zc m t - 15 * zc m t ^ 2 + 50 * zc m t ^ 3 - 60 * zc m t ^ 4 + 24 * zc m t ^ 5)) -/ ring)
  have n : ∀ t, ‖FC m 5 t‖ ≤ K := fun t => by
    --> t : ℝ  ⊢ ‖FC m 5 t‖ ≤ K
    have h := dn_pos hm t
    --> h : 0 < dn m t
    have m1 : 0 < 1 - |m| := by linarith
    have : ‖zc m t‖ ≤ |m| / (1 - |m|) := by
      rw [zc, Complex.norm_add_mul_I, ea, eb]
      --> ⊢ √(((m * sin t + m * m) / dn m t) ^ 2 + (m * cos t / dn m t) ^ 2) ≤ |m| / (1 - |m|)
      refine sqrt_le_iff.2 ⟨by positivity, ?_⟩
      --> ⊢ ((m * sin t + m * m) / dn m t) ^ 2 + (m * cos t / dn m t) ^ 2 ≤ (|m| / (1 - |m|)) ^ 2
      calc _ = m ^ 2 / dn m t := by field_simp; unfold dn; /-> ⊢ m ^ 2 * ((sin t + m) ^ 2 + cos t ^ 2) = m ^ 2 * (1 + 2 * (m * sin t) + m * m) -/ linear_combination m ^ 2 * sin_sq_add_cos_sq t
        _ ≤ _ := by rw [div_pow, sq_abs]; gcongr; /-> ⊢ (1 - |m|) ^ 2 ≤ dn m t -/ exact dn_ge m t
    refine le_trans ?_ hK
    --> ⊢ ‖FC m 5 t‖ ≤ fifth m
    change ‖-Complex.I * quintic 15 50 60 24 (zc m t)‖ ≤ _
    --> ⊢ ‖-Complex.I * quintic 15 50 60 24 (zc m t)‖ ≤ fifth m
    rw [norm_mul, norm_neg, Complex.norm_I, one_mul, quintic]
    --> ⊢ ‖zc m t - ↑15 * zc m t ^ 2 + ↑50 * zc m t ^ 3 - ↑60 * zc m t ^ 4 + ↑24 * zc m t ^ 5‖ ≤ fifth m
    grw [norm_add_le, norm_sub_le, norm_add_le, norm_sub_le]
    --> ⊢ ‖zc m t‖ + ‖↑15 * zc m t ^ 2‖ + ‖↑50 * zc m t ^ 3‖ + ‖↑60 * zc m t ^ 4‖ + ‖↑24 * zc m t ^ 5‖ ≤ fifth m
    simp only [norm_mul, norm_pow, Nat.cast_ofNat, Complex.norm_ofNat, fifth]; /-> ⊢ ‖zc m t‖ + 15 * ‖zc m t‖ ^ 2 + 50 * ‖zc m t‖ ^ 3 + 60 * ‖zc m t‖ ^ 4 + 24 * ‖zc m t‖ ^ 5 ≤ |m| / (1 - |m|) + 15 * (|m| / (1 - |m|)) ^ 2 + 50 * (|m| / (1 - |m|)) ^ 3 + 60 * (|m| / (1 - |m|)) ^ 4 + 24 * (|m| / (1 - |m|)) ^ 5 -/ gcongr
  exact ⟨⟨fun k hk t => Complex.reCLM.hasFDerivAt.comp_hasDerivAt t (d k hk t), fun t => (Complex.abs_re_le_norm _).trans (n t)⟩,
    ⟨fun k hk t => Complex.imCLM.hasFDerivAt.comp_hasDerivAt t (d k hk t), fun t => (Complex.abs_im_le_norm _).trans (n t)⟩⟩

lemma TM.congr {n ε : ℝ} {f g : ℝ → ℝ} {a b : ℕ → ℝ} (T : TM n f a ε) (h : ∀ t, g t = f t) (e : ∀ k < 5, b k = a k) : TM n g b ε := by
  rw [funext h]; /-> ⊢ TM n f b ε -/ simpa (disch := omega) only [TM, poly, dpoly, e] using T

/-! ## The integral of a spline against a cubic -/

def primE (w0 w1 w2 w3 : ℝ) (c : ℤ → ℝ) (y : ℝ) (k : ℕ) : ℝ := prim w0 w1 w2 w3 y k (c k) (c (k + 1)) (c (k + 2))
  (∑ i ∈ Finset.range k, c i) (∑ i ∈ Finset.range k, c i * i) (∑ i ∈ Finset.range k, c i * i * i) (∑ i ∈ Finset.range k, c i * (i * i * i))

lemma primE_spec (w0 w1 w2 w3 : ℝ) (c : ℤ → ℝ) {k : ℕ} {y : ℝ} (h0 : k ≤ y) (h1 : y ≤ k + 1) :
    ∫ x in 0..y, sp c x * (w0 + w1 * x + w2 * x ^ 2 + w3 * x ^ 3) = primE w0 w1 w2 w3 c y k - primE w0 w1 w2 w3 c 0 0 := by
  have one : ∀ (k : ℕ) (y : ℝ), k ≤ y → y ≤ k + 1 →
      ∫ x in k..y, sp c x * (w0 + w1 * x + w2 * x ^ 2 + w3 * x ^ 3) = primE w0 w1 w2 w3 c y k - primE w0 w1 w2 w3 c k k := by
    intro k y h0 h1
    --> h0✝ : ↑k✝ ≤ y✝;  h1✝ : y✝ ≤ ↑k✝ + 1
    obtain ⟨f, rfl⟩ : ∃ f, y = k + f := ⟨y - k, by ring⟩
    --> ⊢ ∫ (x : ℝ) in ↑k..↑k + f, … = primE w0 w1 w2 w3 c (↑k + f) k - primE w0 w1 w2 w3 c (↑k) k
    let A := (c k + c (k + 1)) / 2; let E := c (k + 1) - c k; let D := d2 c k / 2
    let v0 := w0 + k * (w1 + k * (w2 + k * w3)); let v1 := w1 + k * (2 * w2 + 3 * k * w3); let v2 := w2 + 3 * k * w3
    rw [i_poly h0 _ (A * v0) (A * v1 + E * v0) (A * v2 + E * v1 + D * v0) (A * w3 + E * v2 + D * v1) (E * w3 + D * v2) (D * w3) fun x _ _ => by
      --> x : ℝ;  x✝¹ : 0 ≤ x;  x✝ : x ≤ ↑k + f - ↑k
      --> ⊢ sp c (↑k + x) * (w0 + w1 * (↑k + x) + w2 * (↑k + x) ^ 2 + w3 * (↑k + x) ^ 3) = A * v0 + (A * v1 + E * v0) * x ^ 1 + (A * v2 + E * v1 + D * v0) * x ^ 2 + (A * w3 + E * v2 + D * v1) * x ^ 3 + (E * w3 + D * v2) * x ^ 4 + D * w3 * x ^ 5
      rw [sp_eq c (k := k) (by push_cast; linarith) (by push_cast; linarith), pc]; simp only [A, E, D, v0, v1, v2]; push_cast; ring]
    --> ⊢ A * v0 * (↑k + f - ↑k) + (A * v1 + E * v0) * (↑k + f - ↑k) ^ 2 / 2 + (A * v2 + E * v1 + D * v0) * (↑k + f - ↑k) ^ 3 / 3 + (A * w3 + E * v2 + D * v1) * (↑k + f - ↑k) ^ 4 / 4 + (E * w3 + D * v2) * (↑k + f - ↑k) ^ 5 / 5 + D * w3 * (↑k + f - ↑k) ^ 6 / 6 = …
    simp only [A, E, D, v0, v1, v2, primE, prim, d2, add_sub_cancel_left, sub_self]; ring
  induction k generalizing y with
  --> h0 : ↑0 ≤ y;  h1 : y ≤ ↑0 + 1  ⊢ … = primE w0 w1 w2 w3 c y 0 - primE w0 w1 w2 w3 c 0 0
  | zero => simpa using one 0 y h0 h1
  | succ k ih =>
    --> ih : ∀ {y : ℝ}, ↑k ≤ y → y ≤ ↑k + 1 → ∫ (x : ℝ) in 0..y, sp c x * (w0 + w1 * x + w2 * x ^ 2 + w3 * x ^ 3) = primE w0 w1 w2 w3 c y k - primE w0 w1 w2 w3 c 0 0
    --> h0 : ↑(k + 1) ≤ y;  h1 : y ≤ ↑(k + 1) + 1
    --> ⊢ … = primE w0 w1 w2 w3 c y (k + 1) - primE w0 w1 w2 w3 c 0 0
    rw [i_split (by fun_prop) 0 (k + 1 : ℕ), ih (by simp) (by simp), one _ _ h0 h1]
    --> ⊢ primE w0 w1 w2 w3 c (↑(k + 1)) k - primE w0 w1 w2 w3 c 0 0 + (primE w0 w1 w2 w3 c y (k + 1) - primE w0 w1 w2 w3 c (↑(k + 1)) (k + 1)) = …
    have : primE w0 w1 w2 w3 c (k + 1 : ℕ) k = primE w0 w1 w2 w3 c (k + 1 : ℕ) (k + 1) := by
      simp only [primE, prim, Finset.sum_range_succ, sub_self]; push_cast
      rw [show (k : ℤ) + 1 + 1 = k + 2 by ring]; ring
    linarith

lemma primW_spec (w0 w1 w2 w3 : ℝ) {c w N} (G : Good c w N) (y : ℝ) {k : ℕ} (hk : k < N) :
    |primE w0 w1 w2 w3 c y k - primW w0 w1 w2 w3 w y k| ≤ |w3| * (N * (XM * 1024)) := by
  obtain ⟨e0, e1, e2, -⟩ := G k hk
  --> e0 : c ↑k = ↑(w k);  e1 : c (↑k + 1) = ↑(w (k + 1));  e2 : c (↑k + 2) = ↑(w (k + 2))
  have e : ∀ i ∈ Finset.range k, c i = w i := fun i hi => (G i ((Finset.mem_range.1 hi).trans hk)).1
  have h : |∑ i ∈ Finset.range k, ((w i : ℝ) * (i * i * i) - 1024 * (w i * (i * i * i / 1024 : ℕ)))| ≤ N * (XM * 1024) := by
    refine (Finset.abs_sum_le_sum_abs _ _).trans ((Finset.sum_le_sum (g := fun _ => (XM : ℝ) * 1024) fun i hi => ?_).trans (by simp; /-> ⊢ ↑k * (↑XM * 1024) ≤ ↑N * (↑XM * 1024) -/ gcongr))
    --> i : ℕ;  hi : i ∈ Finset.range k
    --> ⊢ |↑(w i) * (↑i * ↑i * ↑i) - 1024 * (↑(w i) * ↑(i * i * i / 1024))| ≤ ↑XM * 1024
    obtain ⟨x, x0, x1, hx⟩ := cast_div (i * i * i) 1024
    --> x : ℝ;  x0 : 0 ≤ x;  x1 : x ≤ 1;  hx : ↑(i * i * i / 1024) = ↑(i * i * i) / ↑1024 - x
    have := abs_mul_le ((abs_of_nonneg (w i).cast_nonneg).trans_le (G i ((Finset.mem_range.1 hi).trans hk)).2.2.2.real.1)
      (b := 1024 * x) (B := 1024) (abs_le.2 ⟨by linarith, by linarith⟩)
    --> this : |↑(w i) * (1024 * x)| ≤ ↑XM * 1024
    refine le_of_eq_of_le (congrArg abs ?_) this
    --> ⊢ ↑(w i) * (↑i * ↑i * ↑i) - 1024 * (↑(w i) * ↑(i * i * i / 1024)) = ↑(w i) * (1024 * x)
    rw [hx]; push_cast; /-> ⊢ ↑(w i) * (↑i * ↑i * ↑i) - 1024 * (↑(w i) * (↑i * ↑i * ↑i / 1024 - x)) = ↑(w i) * (1024 * x) -/ ring
  refine le_of_eq_of_le (congrArg abs ?_) (abs_mul_le (le_refl |w3|) h)
  --> ⊢ … = w3 * ∑ i ∈ Finset.range k, (↑(w i) * (↑i * ↑i * ↑i) - 1024 * (↑(w i) * ↑(i * i * i / 1024)))
  simp +contextual only [primE, primW, e0, e1, e2, e, Nat.cast_sum, Nat.cast_mul, Finset.sum_sub_distrib, ← Finset.mul_sum, prim]
  ring

lemma primI_spec {c w N} (G : Good c w N) {k : ℕ} (hk : k < N) : ∫ x in 0..k, sp c x = primI w k - primE 1 0 0 0 c 0 0 := by
  have a := primE_spec 1 0 0 0 c (k := k) le_rfl (by simp)
  --> a : ∫ (x : ℝ) in 0..↑k, sp c x * (1 + 0 * x + 0 * x ^ 2 + 0 * x ^ 3) = primE 1 0 0 0 c (↑k) k - primE 1 0 0 0 c 0 0
  have b := primW_spec 1 0 0 0 G k hk
  --> b : |primE 1 0 0 0 c (↑k) k - primW 1 0 0 0 w (↑k) k| ≤ |0| * (↑N * (↑XM * 1024))
  simp only [zero_mul, add_zero, mul_one, abs_zero, abs_nonpos_iff, sub_eq_zero] at a b
  --> a : ∫ (x : ℝ) in 0..↑k, sp c x = primE 1 0 0 0 c (↑k) k - primE 1 0 0 0 c 0 0
  --> b : primE 1 0 0 0 c (↑k) k = primW 1 0 0 0 w (↑k) k
  rw [a, b]; simp only [primW, primI, prim]; push_cast; ring

/-! ## One map on one block -/

lemma Hyp.L0 (H : Hyp) : 0 < LL := Nat.mul_pos two_pos H.hLH
lemma Hyp.s0 (H : Hyp) : 0 < sig := div_pos two_pi_pos (Nat.cast_pos.2 H.L0)
lemma Hyp.sL (H : Hyp) : sig * LL = 2 * π := div_mul_cancel₀ _ (Nat.cast_pos.2 H.L0).ne'

def θB (bk : ℕ) (t : ℝ) : ℝ := x0 bk + sig / mm * t

section width
variable [Wd]
def GT (m f : ℝ) (bk : ℕ) (t : ℝ) : ℝ := gm m f (θB bk t) / sig + ((2 * LL : ℕ) : ℝ) - base bk

lemma θB_eq (H : Hyp) (bk t) : θB bk t = x0 bk + sig * nc * (t / rn) := by
  have := H.mr; have : (0 : ℝ) < nc := Nat.cast_pos.2 H.hnc
  rw [θB, rn_mul]; /-> ⊢ x0 bk + sig / ↑mm * t = x0 bk + sig * ↑nc * (t / (↑nc * ↑mm)) -/ field_simp

section map
variable (H : Hyp) {m : ℝ} (hm : |m| < 1) (hK : fifth m ≤ k5) (f : ℝ) (bk : ℕ)
include H hm hK

lemma tm_lg : TM rn (fun t => lgf m (θB bk t + f)) (lgT m f bk) epsT := by
  refine ((FC_chain hm hK).1.tm H.n0 (mul_nonneg H.s0.le nc.cast_nonneg) (x0 bk + f)).congr (fun t => ?_) fun k hk => ?_
  --> t : ℝ  ⊢ lgf m (θB bk t + f) = (FC m 0 (x0 bk + f + sig * ↑nc * (t / rn))).re
  · simp [FC, θB_eq H, add_right_comm]
  --> k : ℕ;  hk : k < 5  ⊢ lgT m f bk k = (FC m k (x0 bk + f)).re * ((sig * ↑nc) ^ k / ↑k.factorial)
  · rw [lgT]; split_ifs with h
    --> h : k = 0  ⊢ lg m (m * sin (x0 bk + f)) = (FC m k (x0 bk + f)).re * ((sig * ↑nc) ^ k / ↑k.factorial)
    · simp [h, FC, lg, lgf, dn, -Complex.ofReal_div]
    --> h : ¬k = 0  ⊢ FL m k (x0 bk + f) * pw k = (FC m k (x0 bk + f)).re * ((sig * ↑nc) ^ k / ↑k.factorial)
    · simp only [(FC_eq m _ h hk).1, pw]

lemma tm_an : TM rn (fun t => anf m (θB bk t + f)) (anT m f bk) epsT := by
  refine ((FC_chain hm hK).2.tm H.n0 (mul_nonneg H.s0.le nc.cast_nonneg) (x0 bk + f)).congr (fun t => ?_) fun k hk => ?_
  --> t : ℝ  ⊢ anf m (θB bk t + f) = (FC m 0 (x0 bk + f + sig * ↑nc * (t / rn))).im
  · simp [FC, θB_eq H, add_right_comm]
  --> k : ℕ;  hk : k < 5  ⊢ anT m f bk k = (FC m k (x0 bk + f)).im * ((sig * ↑nc) ^ k / ↑k.factorial)
  · rw [anT]; split_ifs with h
    --> h : k = 0
    --> ⊢ ang (m * sin (x0 bk + f)) (m * cos (x0 bk + f)) = (FC m k (x0 bk + f)).im * ((sig * ↑nc) ^ k / ↑k.factorial)
    · simp [h, FC]; /-> ⊢ ang (m * sin (x0 bk + f)) (m * cos (x0 bk + f)) = anf m (x0 bk + f) -/ rfl
    --> h : ¬k = 0  ⊢ FA m k (x0 bk + f) * pw k = (FC m k (x0 bk + f)).im * ((sig * ↑nc) ^ k / ↑k.factorial)
    · simp only [(FC_eq m _ h hk).2, pw]

lemma tm_G : TM rn (GT m f bk) (gT m f bk) epsG := by
  have s0 := H.s0
  --> s0 : 0 < sig
  refine (tm_an H hm hK f bk).lin H.n0 (tm_an H hm hK f bk) (2 / sig) 0 ((x0 bk + 2 * f) / sig + ((2 * LL : ℕ) : ℝ) - base bk) nc (fun t => ?_) (fun k => ?_) ?_
  --> t : ℝ
  --> ⊢ GT m f bk t = 2 / sig * anf m (θB bk t + f) + 0 * anf m (θB bk t + f) + ((x0 bk + 2 * f) / sig + ↑(2 * LL) - ↑(base bk) + ↑nc * (t / rn))
  · rw [GT, gm]; generalize anf m _ = a; rw [θB_eq H]; field_simp; /-> a : ℝ  ⊢ x0 bk + sig * ↑nc * t / rn + 2 * f + 2 * a + sig * ↑(2 * LL) - sig * ↑(base bk) = a * (2 + sig * 0) + (x0 bk + 2 * f + sig * ↑(2 * LL) - sig * ↑(base bk) + sig * ↑nc * t / rn) -/ ring
  --> k : ℕ
  --> ⊢ gT m f bk k = 2 / sig * anT m f bk k + 0 * anT m f bk k + if k = 0 then (x0 bk + 2 * f) / sig + ↑(2 * LL) - ↑(base bk) else if k = 1 then ↑nc else 0
  · rw [gT]; /-> ⊢ (2 / sig * anT m f bk k + if k = 0 then … else ↑(if k = 1 then nc else 0)) = 2 / sig * anT m f bk k + 0 * anT m f bk k + if k = 0 then (x0 bk + 2 * f) / sig + ↑(2 * LL) - ↑(base bk) else if k = 1 then ↑nc else 0 -/ split_ifs <;> simp
  --> ⊢ |2 / sig| * epsT + |0| * epsT = epsG
  · rw [abs_of_pos (by positivity)]; /-> ⊢ 2 / sig * epsT + |0| * epsT = epsG -/ simp [epsG]

lemma mv_of (ok : OkT m f bk) {δ ω : ℝ} (hδ : dlT m f bk ≤ δ) (hω : omT m f bk ≤ ω) (sm : 2 * ω + 3 * δ ≤ 0.5) :
    Mv (posT m f bk) (GT m f bk) (4 * ulen bk) δ ω := by
  have T := tm_G H hm hK f bk
  --> T : TM rn (GT m f bk) (gT m f bk) epsG
  have n0 := H.n0
  --> n0 : 0 < rn
  obtain ⟨o1, o2, o3, -⟩ := ok
  --> o1 : 2 * nn * q3 ≤ q1 m f bk;  o2 : q1 m f bk + 2 * nn * q2 m f bk ≤ 9007199254740992
  --> o3 : iN (posT m f bk nn) + 3 ≤ 4 * ulen bk
  have o0 : 9007199254740992 ≤ q0 m f bk := by rw [q0]; /-> ⊢ 9007199254740992 ≤ 9007199254740992 + posW m f bk / 1073741824 * 524288 -/ exact Nat.le_add_right _ _
  rw [funext (posT.eq_1 m f bk)] at o3 ⊢
  --> o3 : iN (posN (q0 m f bk) (q1 m f bk) (q2 m f bk) q3 nn) + 3 ≤ 4 * ulen bk
  --> ⊢ Mv (posN (q0 m f bk) (q1 m f bk) (q2 m f bk) q3) (GT m f bk) (4 * ulen bk) δ ω
  rw [dlT] at hδ; rw [omT] at hω
  --> hδ : posBound rn epsG (q0 m f bk) (q1 m f bk) (q2 m f bk) q3 (gT m f bk 0) (gT m f bk 1) (gT m f bk 2) (gT m f bk 3) (gT m f bk 4) ≤ δ
  --> hω : oscBound rn (gT m f bk 2) (gT m f bk 3) (gT m f bk 4) epsG ≤ ω
  generalize q0 m f bk = p0 at *; generalize q1 m f bk = p1 at *; generalize q2 m f bk = p2 at *; generalize q3 = p3 at *
  --> p0 : ℕ;  o0 : 9007199254740992 ≤ p0;  p1 p2 : ℕ;  o2 : p1 + 2 * nn * p2 ≤ 9007199254740992;  p3 : ℕ
  --> o1 : 2 * nn * p3 ≤ p1
  --> hδ : posBound rn epsG p0 p1 p2 p3 (gT m f bk 0) (gT m f bk 1) (gT m f bk 2) (gT m f bk 3) (gT m f bk 4) ≤ δ
  --> o3 : iN (posN p0 p1 p2 p3 nn) + 3 ≤ 4 * ulen bk
  --> ⊢ Mv (posN p0 p1 p2 p3) (GT m f bk) (4 * ulen bk) δ ω
  generalize gT m f bk = a at *; generalize GT m f bk = g at *
  --> a : ℕ → ℝ;  hω : oscBound rn (a 2) (a 3) (a 4) epsG ≤ ω
  --> hδ : posBound rn epsG p0 p1 p2 p3 (a 0) (a 1) (a 2) (a 3) (a 4) ≤ δ;  g : ℝ → ℝ;  T : TM rn g a epsG
  --> ⊢ Mv (posN p0 p1 p2 p3) g (4 * ulen bk) δ ω
  beta_reduce at o3
  rify at o1 o2
  --> o1 : 2 * ↑nn * ↑p3 ≤ ↑p1;  o2 : ↑p1 + 2 * ↑nn * ↑p2 ≤ 9007199254740992
  have z1 := p1.cast_nonneg (α := ℝ); have z2 := p2.cast_nonneg (α := ℝ); have z3 := p3.cast_nonneg (α := ℝ)
  --> z1 : 0 ≤ ↑p1;  z2 : 0 ≤ ↑p2;  z3 : 0 ≤ ↑p3
  have e : ∀ j ≤ nn, (posN p0 p1 p2 p3 j : ℝ) = p0 + j * (p1 + p2 * j - p3 * j) := fun j hj => by
    --> j : ℕ;  hj : j ≤ nn  ⊢ ↑(posN p0 p1 p2 p3 j) = ↑p0 + ↑j * (↑p1 + ↑p2 * ↑j - ↑p3 * ↑j)
    have j0 := j.cast_nonneg (α := ℝ)
    --> j0 : 0 ≤ ↑j
    rw [posN, Nat.cast_add, Nat.cast_mul, Nat.cast_sub (by rify at hj ⊢; nlinarith)]; push_cast; /-> ⊢ ↑p0 + ↑j * (↑p1 + ↑p2 * ↑j - ↑p3 * ↑j) = ↑p0 + ↑j * (↑p1 + ↑p2 * ↑j - ↑p3 * ↑j) -/ ring
  have mono : ∀ i j, i ≤ j → j ≤ nn → posN p0 p1 p2 p3 i ≤ posN p0 p1 p2 p3 j := fun i j hi hj => by
    --> i j : ℕ;  hi : i ≤ j;  hj : j ≤ nn  ⊢ posN p0 p1 p2 p3 i ≤ posN p0 p1 p2 p3 j
    have i0 := i.cast_nonneg (α := ℝ)
    --> i0 : 0 ≤ ↑i
    rify; rw [e i (by omega), e j hj]; rify at hi hj
    --> hi : ↑i ≤ ↑j;  hj : ↑j ≤ ↑nn
    --> ⊢ ↑p0 + ↑i * (↑p1 + ↑p2 * ↑i - ↑p3 * ↑i) ≤ ↑p0 + ↑j * (↑p1 + ↑p2 * ↑j - ↑p3 * ↑j)
    have : (0 : ℝ) ≤ p1 + (p2 - p3) * (i + j) := by nlinarith
    nlinarith [mul_nonneg this (sub_nonneg.2 hi)]
  refine ⟨T.1, fun j hj => ⟨o0.trans (Nat.le_add_right _ _), ?_, ?_⟩, fun j hj => ⟨mono _ _ (by omega) hj, ?_, fun t ht => ?_⟩, sm⟩
  --> j : ℕ;  hj : j ≤ nn  ⊢ iN (posN p0 p1 p2 p3 j) + 3 ≤ 4 * ulen bk
  · have := mono j nn hj le_rfl; clear * - this o3; unfold iN at *; /-> o3 : posN p0 p1 p2 p3 nn / 9007199254740992 + 3 ≤ 4 * ulen bk;  this : posN p0 p1 p2 p3 j ≤ posN p0 p1 p2 p3 nn  ⊢ posN p0 p1 p2 p3 j / 9007199254740992 + 3 ≤ 4 * ulen bk -/ omega
  --> j : ℕ;  hj : j ≤ nn  ⊢ |g ↑j - ↑(posN p0 p1 p2 p3 j) / 9007199254740992| ≤ δ
  · have j1 : (j : ℝ) ≤ rn := Nat.cast_le.2 hj
    have h := T.cubic n0 j.cast_nonneg j1
    --> h : |g ↑j - (a 0 + a 1 * (↑j / rn) + a 2 * (↑j / rn) ^ 2 + a 3 * (↑j / rn) ^ 3)| ≤ |a 4| + epsG
    have s0 : 0 ≤ j / rn := by positivity
    have s1 := (div_le_one n0).2 j1
    --> s1 : ↑j / rn ≤ 1
    have hs : (j : ℝ) = j / rn * rn := by field_simp
    rw [e j hj]
    --> ⊢ |g ↑j - (↑p0 + ↑j * (↑p1 + ↑p2 * ↑j - ↑p3 * ↑j)) / 9007199254740992| ≤ δ
    generalize j / rn = u at *; generalize g j = y at *
    --> u : ℝ;  s0 : 0 ≤ u;  s1 : u ≤ 1;  hs : ↑j = u * rn;  y : ℝ
    --> h : |y - (a 0 + a 1 * u + a 2 * u ^ 2 + a 3 * u ^ 3)| ≤ |a 4| + epsG
    --> ⊢ |y - (↑p0 + ↑j * (↑p1 + ↑p2 * ↑j - ↑p3 * ↑j)) / 9007199254740992| ≤ δ
    have u1 := (abs_of_nonneg s0).trans_le s1
    --> u1 : |u| ≤ 1
    have b0 := abs_le.1 (le_refl |a 0 - p0 / 9007199254740992|)
    --> b0 : -|a 0 - ↑p0 / 9007199254740992| ≤ a 0 - ↑p0 / 9007199254740992 ∧ a 0 - ↑p0 / 9007199254740992 ≤ |a 0 - ↑p0 / 9007199254740992|
    have b1 := abs_le.1 (abs_mul_le (le_refl |a 1 - a 3 / 2 - p1 * rn / 9007199254740992|) u1)
    --> b1 : -(|a 1 - a 3 / 2 - ↑p1 * rn / 9007199254740992| * 1) ≤ (a 1 - a 3 / 2 - ↑p1 * rn / 9007199254740992) * u ∧ (a 1 - a 3 / 2 - ↑p1 * rn / 9007199254740992) * u ≤ |a 1 - a 3 / 2 - ↑p1 * rn / 9007199254740992| * 1
    have b2 := abs_le.1 (abs_mul_le (le_refl |a 2 + 3 * a 3 / 2 - (p2 - p3) * rn * rn / 9007199254740992|) (abs_mul_le u1 u1))
    --> b2 : -(|a 2 + 3 * a 3 / 2 - (↑p2 - ↑p3) * rn * rn / 9007199254740992| * (1 * 1)) ≤ (a 2 + 3 * a 3 / 2 - (↑p2 - ↑p3) * rn * rn / 9007199254740992) * (u * u) ∧ (a 2 + 3 * a 3 / 2 - (↑p2 - ↑p3) * rn * rn / 9007199254740992) * (u * u) ≤ |a 2 + 3 * a 3 / 2 - (↑p2 - ↑p3) * rn * rn / 9007199254740992| * (1 * 1)
    have b3 := abs_le.1 (abs_mul_le (le_refl |a 3|) (abs_mul_le (a := u * (u - 1)) (A := 1 / 4) (b := u - 1 / 2) (B := 1 / 2)
      (abs_le.2 ⟨by linear_combination sq_nonneg (u - 1 / 2), by linear_combination u * s1⟩) (abs_le.2 ⟨by linarith only [s0], by linarith only [s1]⟩)))
    --> b3 : -(|a 3| * (1 / 4 * (1 / 2))) ≤ a 3 * (u * (u - 1) * (u - 1 / 2)) ∧ a 3 * (u * (u - 1) * (u - 1 / 2)) ≤ |a 3| * (1 / 4 * (1 / 2))
    refine le_trans ?_ hδ
    --> ⊢ … ≤ posBound rn epsG p0 p1 p2 p3 (a 0) (a 1) (a 2) (a 3) (a 4)
    rw [hs, posBound]; rw [abs_le] at h ⊢
    --> h : -(|a 4| + epsG) ≤ … ∧ y - (a 0 + a 1 * u + a 2 * u ^ 2 + a 3 * u ^ 3) ≤ |a 4| + epsG  ⊢ (long)
    exact ⟨by linear_combination h.1 + b0.1 + b1.1 + b2.1 + b3.1, by linear_combination h.2 + b0.2 + b1.2 + b2.2 + b3.2⟩
  --> j : ℕ;  hj : j < nn  ⊢ posN p0 p1 p2 p3 (j + 1) ≤ 9007199254740992 + posN p0 p1 p2 p3 j
  · have j1 : (j : ℝ) + 1 ≤ nn := by exact_mod_cast hj
    have j0 := j.cast_nonneg (α := ℝ)
    --> j0 : 0 ≤ ↑j
    rify; rw [e j hj.le, e (j + 1) hj]; push_cast; /-> ⊢ ↑p0 + (↑j + 1) * (↑p1 + ↑p2 * (↑j + 1) - ↑p3 * (↑j + 1)) ≤ 9007199254740992 + (↑p0 + ↑j * (↑p1 + ↑p2 * ↑j - ↑p3 * ↑j)) -/ nlinarith
  --> j : ℕ;  hj : j < nn;  t : ℝ;  ht : t ∈ Icc 0 1  ⊢ |deriv g (↑j + t) - deriv g ↑j| ≤ ω
  · have h := abs_le.1 (T.osc n0 j.cast_nonneg (by rw [rn_eq]; exact_mod_cast hj) ht)
    --> h : -(((6 * |a 3| + 12 * |a 4|) / rn + 10 * epsG) / rn) ≤ deriv g (↑j + t) - 2 * a 2 / (rn * rn) * t - deriv g ↑j ∧ deriv g (↑j + t) - 2 * a 2 / (rn * rn) * t - deriv g ↑j ≤ ((6 * |a 3| + 12 * |a 4|) / rn + 10 * epsG) / rn
    have b := abs_le.1 (abs_mul_le (le_refl |a 2|) ((abs_of_nonneg ht.1).trans_le ht.2))
    --> b : -(|a 2| * 1) ≤ a 2 * t ∧ a 2 * t ≤ |a 2| * 1
    refine le_trans ?_ hω
    --> ⊢ |deriv g (↑j + t) - deriv g ↑j| ≤ oscBound rn (a 2) (a 3) (a 4) epsG
    rw [oscBound, abs_le]
    --> ⊢ -(((2 * |a 2| + 6 * |a 3| + 12 * |a 4|) / rn + 10 * epsG) / rn) ≤ deriv g (↑j + t) - deriv g ↑j ∧ deriv g (↑j + t) - deriv g ↑j ≤ ((2 * |a 2| + 6 * |a 3| + 12 * |a 4|) / rn + 10 * epsG) / rn
    exact ⟨by linear_combination h.1 + 2 / (rn * rn) * b.1, by linear_combination h.2 + 2 / (rn * rn) * b.2⟩

lemma int_spec (ok : OkT m f bk) {δ ω c w} (M : Mv (posT m f bk) (GT m f bk) (4 * ulen bk) δ ω) (G : Good c w (4 * ulen bk))
    {B : ℝ} (hB : |w3T m f bk| ≤ B) :
    |(∫ t in 0..rn, sp c (GT m f bk t)) - intT m f bk w| ≤ epsW + XM * ((4 * WL : ℕ) : ℝ) * 2048 * B := by
  have n0 := H.n0; have m0 := H.mr; have s0 := H.s0
  --> n0 : 0 < rn;  m0 : 0 < ↑mm;  s0 : 0 < sig
  obtain ⟨-, -, -, o1, j0, j1, k0, k1, kN, jN⟩ := ok
  --> o1 : ulen bk ≤ WL;  j0 : ↑(jT m f bk) ≤ gT m f bk 0;  j1 : gT m f bk 0 ≤ ↑(jT m f bk + 1)
  --> k0 : ↑(kT m f bk) ≤ yT m f bk;  k1 : yT m f bk ≤ ↑(kT m f bk + 1);  kN : kT m f bk < 4 * ulen bk
  --> jN : jT m f bk < 4 * ulen bk
  have hN : ((4 * ulen bk : ℕ) : ℝ) ≤ ((4 * WL : ℕ) : ℝ) := Nat.cast_le.2 (by omega)
  rw [epsW]
  --> ⊢ … ≤ ↑XM * ↑(4 * WL) * (↑mm * k5 * (sig * ↑(4 * WL)) ^ 4 / 12) + ↑XM * ↑(4 * WL) * 2048 * B
  generalize 4 * ulen bk = N at *; generalize 4 * WL = N' at *
  --> N : ℕ;  M : Mv (posT m f bk) (GT m f bk) N δ ω;  G : Good c w N;  kN : kT m f bk < N
  --> jN : jT m f bk < N;  N' : ℕ;  hN : ↑N ≤ ↑N'
  --> ⊢ … ≤ ↑XM * ↑N' * (↑mm * k5 * (sig * ↑N') ^ 4 / 12) + ↑XM * ↑N' * 2048 * B
  have g0 : GT m f bk 0 = gT m f bk 0 := by simpa [poly, sub_eq_zero] using ((tm_G H hm hK f bk).2.2 0 (by simp)).1
  have g1 : GT m f bk rn = yT m f bk := by rw [GT, θB_eq H, div_self n0.ne', mul_one]; /-> ⊢ gm m f (x0 bk + sig * ↑nc) / sig + ↑(2 * LL) - ↑(base bk) = yT m f bk -/ rfl
  have d : ∀ t, HasDerivAt (GT m f bk) (gd m f (θB bk t) / mm) t := fun t =>
    (((((gm_deriv hm f (θB bk t)).comp t (((hasDerivAt_id' t).const_mul (sig / mm)).const_add (x0 bk))).div_const sig).add_const _).sub_const _).congr_deriv (by field_simp)
  have dp : ∀ t, 0 ≤ gd m f (θB bk t) / mm := fun t => (div_pos (gd_pos hm _ _) m0).le
  have cd : Continuous fun t => gd m f (θB bk t) / mm := by have := gd_cont hm f; unfold θB; /-> this : Continuous (gd m f)  ⊢ Continuous fun t => gd m f (x0 bk + sig / ↑mm * t) / ↑mm -/ fun_prop
  have inv : ∀ t, mm * (1 + 2 * FA m 1 (f - sig * base bk + -sig * GT m f bk t)) * (gd m f (θB bk t) / mm) = 1 := fun t => by
    --> t : ℝ
    --> ⊢ ↑mm * (1 + 2 * FA m 1 (f - sig * ↑(base bk) + -sig * GT m f bk t)) * (gd m f (θB bk t) / ↑mm) = 1
    have e : ∀ x, 1 + 2 * FA m 1 (x + f) = gd m f x := fun x => by
      --> x : ℝ  ⊢ 1 + 2 * FA m 1 (x + f) = gd m f x
      have := (anf_deriv' hm f x).unique ((anf_deriv hm (x + f)).comp_add_const x f)
      --> this : (gd m f x - 1) / 2 = -((m * sin (x + f) + m * m) / dn m (x + f))
      simp only [FA, dang, za, if_true]; unfold dn at this; /-> this : (gd m f x - 1) / 2 = -((m * sin (x + f) + m * m) / (1 + 2 * (m * sin (x + f)) + m * m))  ⊢ 1 + 2 * -((m * sin (x + f) + m * m) / (1 + 2 * (m * sin (x + f)) + m * m)) = gd m f x -/ linarith
    rw [show f - sig * base bk + -sig * GT m f bk t = -gm m f (θB bk t) - 2 * π - 2 * π + f by rw [GT, ← H.sL]; push_cast; field_simp; /-> ⊢ f - sig * ↑(base bk) + -(gm m f (θB bk t) + sig * 2 * ↑LL - sig * ↑(base bk)) = -gm m f (θB bk t) - sig * ↑LL - sig * ↑LL + f -/ ring,
      e, (gd_per f).sub_eq, (gd_per f).sub_eq, ← gd_inv hm f (θB bk t)]
    --> ⊢ ↑mm * gd m f (-gm m f (θB bk t)) * (gd m f (θB bk t) / ↑mm) = gd m f (-gm m f (θB bk t)) * gd m f (θB bk t)
    field_simp
  have gN : GT m f bk rn < N := by
    obtain ⟨-, p1, p2⟩ := M.node nn le_rfl
    --> p1 : iN (posT m f bk nn) + 3 ≤ N;  p2 : |GT m f bk ↑nn - ↑(posT m f bk nn) / 9007199254740992| ≤ δ
    have ω0 := (abs_nonneg _).trans ((M.step 0 (Nat.mul_pos H.hnc H.m0)).2.2 0 (by simp))
    --> ω0 : 0 ≤ ω
    generalize posT m f bk nn = p at p1 p2
    --> p : ℕ;  p1 : iN p + 3 ≤ N;  p2 : |GT m f bk ↑nn - ↑p / 9007199254740992| ≤ δ
    have : 9007199254740992 + p ≤ 9007199254740992 * N := by clear * - p1; unfold iN at p1; /-> p1 : p / 9007199254740992 + 3 ≤ N -/ omega
    rify at this
    --> this : 9007199254740992 + ↑p ≤ 9007199254740992 * ↑N
    rw [rn_eq]; /-> ⊢ GT m f bk ↑nn < ↑N -/ linarith [le_of_abs_le p2, M.small]
  have cg := M.cd.continuous
  --> cg : Continuous (GT m f bk)
  rw [intT, primT, primT]
  --> ⊢ |… - (primW (↑mm * (1 + 2 * FA m 1 (f - sig * ↑(base bk)))) (-(↑mm * (2 * sig * FA m 2 (f - sig * ↑(base bk))))) (↑mm * (sig * sig * FA m 3 (f - sig * ↑(base bk)))) (w3T m f bk) w (yT m f bk) (kT m f bk) - primW (↑mm * (1 + 2 * FA m 1 (f - sig * ↑(base bk)))) (-(↑mm * (2 * sig * FA m 2 (f - sig * ↑(base bk))))) (↑mm * (sig * sig * FA m 3 (f - sig * ↑(base bk)))) (w3T m f bk) w (gT m f bk 0) (jT m f bk))| ≤ …
  have ch := fun y (hy : 0 ≤ y) => (FC_chain hm hK).2.first (f - sig * base bk) (-sig) hy
  --> ch : ∀ (y : ℝ), 0 ≤ y → |(FC m 1 (f - sig * ↑(base bk) + -sig * y)).im - ((FC m 1 (f - sig * ↑(base bk))).im + (FC m 2 (f - sig * ↑(base bk))).im * (-sig * y) + (FC m 3 (f - sig * ↑(base bk))).im * (-sig * y) ^ 2 / 2 + (FC m 4 (f - sig * ↑(base bk))).im * (-sig * y) ^ 3 / 6)| ≤ k5 * (|(-sig)| * y) ^ 4 / 24
  have K0 : 0 ≤ k5 := (abs_nonneg _).trans ((FC_chain hm hK).2.2 0)
  simp (disch := omega) only [fun t k h0 h1 => (FC_eq m t (k := k) h0 h1).2, abs_neg, abs_of_pos s0] at ch
  --> ch : ∀ (y : ℝ), 0 ≤ y → |FA m 1 (f - sig * ↑(base bk) + -sig * y) - (FA m 1 (f - sig * ↑(base bk)) + FA m 2 (f - sig * ↑(base bk)) * (-sig * y) + FA m 3 (f - sig * ↑(base bk)) * (-sig * y) ^ 2 / 2 + FA m 4 (f - sig * ↑(base bk)) * (-sig * y) ^ 3 / 6)| ≤ k5 * (sig * y) ^ 4 / 24
  have w3 := w3T.eq_1 m f bk
  --> w3 : w3T m f bk = -(↑mm * (sig * sig * sig * FA m 4 (f - sig * ↑(base bk)) / 3))
  clear M
  generalize GT m f bk = g at *; generalize w3T m f bk = v3 at *; generalize f - sig * base bk = x at *
  --> g : ℝ → ℝ;  g0 : g 0 = gT m f bk 0;  g1 : g rn = yT m f bk
  --> d : ∀ (t : ℝ), HasDerivAt g (gd m f (θB bk t) / ↑mm) t;  gN : g rn < ↑N;  cg : Continuous g;  v3 : ℝ
  --> hB : |v3| ≤ B;  x : ℝ
  --> ch : ∀ (y : ℝ), 0 ≤ y → |FA m 1 (x + -sig * y) - (FA m 1 x + FA m 2 x * (-sig * y) + FA m 3 x * (-sig * y) ^ 2 / 2 + FA m 4 x * (-sig * y) ^ 3 / 6)| ≤ k5 * (sig * y) ^ 4 / 24
  --> inv : ∀ (t : ℝ), ↑mm * (1 + 2 * FA m 1 (x + -sig * g t)) * (gd m f (θB bk t) / ↑mm) = 1
  --> w3 : v3 = -(↑mm * (sig * sig * sig * FA m 4 x / 3))
  --> ⊢ |(∫ (t : ℝ) in 0..rn, sp c (g t)) - (primW (↑mm * (1 + 2 * FA m 1 x)) (-(↑mm * (2 * sig * FA m 2 x))) (↑mm * (sig * sig * FA m 3 x)) v3 w (yT m f bk) (kT m f bk) - primW (↑mm * (1 + 2 * FA m 1 x)) (-(↑mm * (2 * sig * FA m 2 x))) (↑mm * (sig * sig * FA m 3 x)) v3 w (gT m f bk 0) (jT m f bk))| ≤ …
  generalize w0 : mm * (1 + 2 * FA m 1 x) = v0; generalize w1 : -(mm * (2 * sig * FA m 2 x)) = v1; generalize w2 : mm * (sig * sig * FA m 3 x) = v2
  --> v0 : ℝ;  w0 : ↑mm * (1 + 2 * FA m 1 x) = v0;  v1 : ℝ;  w1 : -(↑mm * (2 * sig * FA m 2 x)) = v1
  --> v2 : ℝ;  w2 : ↑mm * (sig * sig * FA m 3 x) = v2
  --> ⊢ |(∫ (t : ℝ) in 0..rn, sp c (g t)) - (primW v0 v1 v2 v3 w (yT m f bk) (kT m f bk) - primW v0 v1 v2 v3 w (gT m f bk 0) (jT m f bk))| ≤ …
  obtain ⟨g', hg'⟩ : ∃ g' : ℝ → ℝ, ∀ t, gd m f (θB bk t) / mm = g' t := ⟨_, fun _ => rfl⟩
  simp only [hg'] at d dp cd inv
  --> d : ∀ (t : ℝ), HasDerivAt g (g' t) t;  dp : ∀ (t : ℝ), 0 ≤ g' t;  cd : Continuous fun t => g' t
  --> inv : ∀ (t : ℝ), ↑mm * (1 + 2 * FA m 1 (x + -sig * g t)) * g' t = 1
  have mono := monotone_of_hasDerivAt_nonneg d dp
  --> mono : Monotone g
  have a := i_abs n0.le (fun t => sp c (g t) - sp c (g t) * (v0 + v1 * g t + v2 * g t ^ 2 + v3 * g t ^ 3) * g' t)
    (fun t => XM * (mm * k5 * (sig * N') ^ 4 / 12) * g' t) fun t ht => by
      --> t : ℝ;  ht : t ∈ Icc 0 rn
      --> ⊢ |sp c (g t) - sp c (g t) * (v0 + v1 * g t + v2 * g t ^ 2 + v3 * g t ^ 3) * g' t| ≤ ↑XM * (↑mm * k5 * (sig * ↑N') ^ 4 / 12) * g' t
      have y0 : 0 ≤ g t := ((Nat.cast_nonneg _).trans j0).trans (g0 ▸ mono ht.1)
      have y1 := (mono ht.2).trans_lt gN
      --> y1 : g t < ↑N
      have y2 := y1.le.trans hN
      --> y2 : g t ≤ ↑N'
      have := abs_mul_le (G.bounds y0 y1).1 (abs_mul_le ((ch _ y0).trans (by gcongr : _ ≤ k5 * (sig * N') ^ 4 / 24))
        (abs_of_nonneg (mul_nonneg (by positivity : (0 : ℝ) ≤ 2 * mm) (dp t))).le)
      --> this : |sp c (g t) * ((FA m 1 (x + -sig * g t) - (FA m 1 x + FA m 2 x * (-sig * g t) + FA m 3 x * (-sig * g t) ^ 2 / 2 + FA m 4 x * (-sig * g t) ^ 3 / 6)) * (2 * ↑mm * g' t))| ≤ ↑XM * (k5 * (sig * ↑N') ^ 4 / 24 * (2 * ↑mm * g' t))
      refine le_of_eq_of_le (congrArg abs ?_) (this.trans_eq (by ring))
      --> ⊢ … = sp c (g t) * ((FA m 1 (x + -sig * g t) - (FA m 1 x + FA m 2 x * (-sig * g t) + FA m 3 x * (-sig * g t) ^ 2 / 2 + FA m 4 x * (-sig * g t) ^ 3 / 6)) * (2 * ↑mm * g' t))
      rw [← w0, ← w1, ← w2, w3]; /-> ⊢ sp c (g t) - sp c (g t) * (↑mm * (1 + 2 * FA m 1 x) + -(↑mm * (2 * sig * FA m 2 x)) * g t + ↑mm * (sig * sig * FA m 3 x) * g t ^ 2 + -(↑mm * (sig * sig * sig * FA m 4 x / 3)) * g t ^ 3) * g' t = … -/ linear_combination -sp c (g t) * inv t
  --> a : |∫ (x : ℝ) in 0..rn, sp c (g x) - sp c (g x) * (v0 + v1 * g x + v2 * g x ^ 2 + v3 * g x ^ 3) * g' x| ≤ ∫ (x : ℝ) in 0..rn, ↑XM * (↑mm * k5 * (sig * ↑N') ^ 4 / 12) * g' x
  have cv := intervalIntegral.integral_comp_mul_deriv (a := 0) (b := rn) (g := fun y => sp c y * (v0 + v1 * y + v2 * y ^ 2 + v3 * y ^ 3)) (fun t _ => d t) cd.continuousOn (by fun_prop)
  --> cv : ∫ (x : ℝ) in 0..rn, ((fun y => sp c y * (v0 + v1 * y + v2 * y ^ 2 + v3 * y ^ 3)) ∘ g) x * g' x = ∫ (x : ℝ) in g 0..g rn, sp c x * (v0 + v1 * x + v2 * x ^ 2 + v3 * x ^ 3)
  simp only [comp_apply] at cv
  --> cv : ∫ (x : ℝ) in 0..rn, sp c (g x) * (v0 + v1 * g x + v2 * g x ^ 2 + v3 * g x ^ 3) * g' x = ∫ (y : ℝ) in g 0..g rn, …
  rw [i_sub (by fun_prop) (by fun_prop), intervalIntegral.integral_const_mul, i_ftc d cd, cv] at a
  --> a : |(∫ (x : ℝ) in 0..rn, sp c (g x)) - ∫ (y : ℝ) in g 0..g rn, sp c y * (v0 + v1 * y + v2 * y ^ 2 + v3 * y ^ 3)| ≤ … * (g rn - g 0)
  have a := abs_le.1 (a.trans (mul_le_mul_of_nonneg_left (by linarith [(jT m f bk).cast_nonneg (α := ℝ)] : g rn - g 0 ≤ N') (by positivity)))
  --> a : -(… * ↑N') ≤ (∫ (x : ℝ) in 0..rn, sp c (g x)) - ∫ (y : ℝ) in g 0..g rn, sp c y * (v0 + v1 * y + v2 * y ^ 2 + v3 * y ^ 3) ∧ (∫ (x : ℝ) in 0..rn, sp c (g x)) - ∫ (y : ℝ) in g 0..g rn, sp c y * (v0 + v1 * y + v2 * y ^ 2 + v3 * y ^ 3) ≤ ↑XM * (↑mm * k5 * (sig * ↑N') ^ 4 / 12) * ↑N'
  have sp := i_split (f := fun y => sp c y * (v0 + v1 * y + v2 * y ^ 2 + v3 * y ^ 3)) (by fun_prop) 0 (g 0) (g rn)
  --> sp : ∫ (x : ℝ) in 0..g rn, KP.sp c x * (v0 + v1 * x + v2 * x ^ 2 + v3 * x ^ 3) = (∫ (x : ℝ) in 0..g 0, KP.sp c x * (v0 + v1 * x + v2 * x ^ 2 + v3 * x ^ 3)) + ∫ (x : ℝ) in g 0..g rn, KP.sp c x * (v0 + v1 * x + v2 * x ^ 2 + v3 * x ^ 3)
  rw [g0, g1] at a sp
  --> a : … ≤ (∫ (x : ℝ) in 0..rn, KP.sp c (g x)) - ∫ (y : ℝ) in gT m f bk 0..yT m f bk, KP.sp c y * … ∧ (∫ (x : ℝ) in 0..rn, KP.sp c (g x)) - ∫ (y : ℝ) in gT m f bk 0..yT m f bk, KP.sp c y * … ≤ …
  --> sp : ∫ (x : ℝ) in 0..yT m f bk, … = (∫ (x : ℝ) in 0..gT m f bk 0, …) + ∫ (x : ℝ) in gT m f bk 0..yT m f bk, …
  push_cast at j1 k1
  --> j1 : gT m f bk 0 ≤ ↑(jT m f bk) + 1;  k1 : yT m f bk ≤ ↑(kT m f bk) + 1
  rw [primE_spec _ _ _ _ c j0 j1, primE_spec _ _ _ _ c k0 k1] at sp
  --> sp : primE v0 v1 v2 v3 c (yT m f bk) (kT m f bk) - primE v0 v1 v2 v3 c 0 0 = primE v0 v1 v2 v3 c (gT m f bk 0) (jT m f bk) - primE v0 v1 v2 v3 c 0 0 + …
  have B0 := (abs_nonneg _).trans hB
  --> B0 : 0 ≤ B
  have le : |v3| * (N * (XM * 1024)) ≤ B * (N' * (XM * 1024)) := by gcongr
  have u := abs_le.1 ((primW_spec v0 v1 v2 v3 G (yT m f bk) kN).trans le)
  --> u : -(B * (↑N' * (↑XM * 1024))) ≤ primE v0 v1 v2 v3 c (yT m f bk) (kT m f bk) - primW v0 v1 v2 v3 w (yT m f bk) (kT m f bk) ∧ primE v0 v1 v2 v3 c (yT m f bk) (kT m f bk) - primW v0 v1 v2 v3 w (yT m f bk) (kT m f bk) ≤ B * (↑N' * (↑XM * 1024))
  have v := abs_le.1 ((primW_spec v0 v1 v2 v3 G (gT m f bk 0) jN).trans le)
  --> v : -(B * (↑N' * (↑XM * 1024))) ≤ primE v0 v1 v2 v3 c (gT m f bk 0) (jT m f bk) - primW v0 v1 v2 v3 w (gT m f bk 0) (jT m f bk) ∧ primE v0 v1 v2 v3 c (gT m f bk 0) (jT m f bk) - primW v0 v1 v2 v3 w (gT m f bk 0) (jT m f bk) ≤ B * (↑N' * (↑XM * 1024))
  exact abs_le.2 ⟨by linear_combination a.1 + u.1 + v.2 + sp, by linear_combination a.2 + u.2 + v.1 - sp⟩
end map

lemma int_I (H : Hyp) {c w} (G : Good c w (4 * lI)) : ∫ t in 0..rn, sp c (1 + t / mm) = mm * (primI w (nc + 1) - primI w 1) := by
  have a := primI_spec G (k := nc + 1) (by unfold lI; /-> ⊢ nc + 1 < 4 * ((nc + 9) / 4) -/ omega)
  --> a : ∫ (x : ℝ) in 0..↑(nc + 1), sp c x = primI w (nc + 1) - primE 1 0 0 0 c 0 0
  have b := primI_spec G (k := 1) (by unfold lI; /-> ⊢ 1 < 4 * ((nc + 9) / 4) -/ omega)
  --> b : ∫ (x : ℝ) in 0..↑1, sp c x = primI w 1 - primE 1 0 0 0 c 0 0
  rw [i_split (sp_cont c) 0 (1 : ℕ)] at a
  --> a : (∫ (x : ℝ) in 0..↑1, sp c x) + ∫ (x : ℝ) in ↑1..↑(nc + 1), sp c x = primI w (nc + 1) - primE 1 0 0 0 c 0 0
  rw [intervalIntegral.integral_comp_add_div (sp c) H.mr.ne', rn_mul, mul_div_cancel_right₀ _ H.mr.ne', zero_div, add_zero, add_comm, smul_eq_mul]
  --> ⊢ ↑mm * ∫ (x : ℝ) in 1..↑nc + 1, sp c x = ↑mm * (primI w (nc + 1) - primI w 1)
  push_cast at a b
  --> a : (∫ (x : ℝ) in 0..1, sp c x) + ∫ (x : ℝ) in 1..↑nc + 1, sp c x = primI w (nc + 1) - primE 1 0 0 0 c 0 0
  --> b : ∫ (x : ℝ) in 0..1, sp c x = primI w 1 - primE 1 0 0 0 c 0 0
  linear_combination mm * (a - b)

lemma int_A (H : Hyp) {c w} (G : Good c w (4 * lI)) :
    |(∫ t in 0..rn, sp c (1 + t / mm + eps)) - mm * (primI w (nc + 1) - primI w 1 + eps * (knot w (nc + 1) - knot w 1))| ≤ ((2 * mm : ℕ) : ℝ) * (OE * eps ^ 2) := by
  have e := abs_lt.1 H.hε
  --> e : -1 < eps ∧ eps < 1
  have one : ∀ k : ℕ, 1 ≤ k → k + 2 ≤ 4 * lI → |(∫ x in 0..k + eps, sp c x) - (primI w k + eps * knot w k - primE 1 0 0 0 c 0 0)| ≤ OE * eps ^ 2 := by
    intro k k0 k1
    --> k : ℕ;  k0 : 1 ≤ k;  k1 : k + 2 ≤ 4 * lI
    obtain ⟨e0, e1, -⟩ := G k (by omega)
    --> e0 : c ↑k = ↑(w k);  e1 : c (↑k + 1) = ↑(w (k + 1))
    have v : knot w k = sp c k := by rw [sp_eq c (k := k) (by simp) (by simp), pc, e0, e1, knot]; push_cast; /-> ⊢ (↑(w k) + ↑(w (k + 1))) / 2 = (↑(w k) + ↑(w (k + 1))) / 2 + (↑(w (k + 1)) - ↑(w k)) * (↑k - ↑k) + d2 c ↑k / 2 * (↑k - ↑k) ^ 2 -/ ring
    rw [i_split (sp_cont c) 0 k, primI_spec G (by omega), v]
    --> ⊢ |(primI w k - primE 1 0 0 0 c 0 0 + ∫ (x : ℝ) in ↑k..↑k + eps, sp c x) - (primI w k + eps * sp c ↑k - primE 1 0 0 0 c 0 0)| ≤ ↑OE * eps ^ 2
    generalize 4 * lI = N at *
    --> N : ℕ;  G : Good c w N;  k1 : k + 2 ≤ N
    rify at k0 k1
    --> k0 : 1 ≤ ↑k;  k1 : ↑k + 2 ≤ ↑N
    have := intervalIntegral.norm_integral_le_of_norm_le_const (a := k) (b := k + eps) (C := OE * |eps|) (f := fun x => sp c x - sp c k) fun x hx => by
      --> x : ℝ;  hx : x ∈ uIoc (↑k) (↑k + eps)  ⊢ ‖sp c x - sp c ↑k‖ ≤ ↑OE * |eps|
      have d := abs_sub_left_of_mem_uIcc (uIoc_subset_uIcc hx)
      --> d : |x - ↑k| ≤ |↑k + eps - ↑k|
      rw [add_sub_cancel_left] at d
      --> d : |x - ↑k| ≤ |eps|
      have := abs_lt.1 (d.trans_lt H.hε)
      --> this : -1 < x - ↑k ∧ x - ↑k < 1
      exact (G.lip ⟨by linarith, by linarith⟩ ⟨by linarith, by linarith⟩).1.trans (by gcongr)
    --> this : ‖∫ (x : ℝ) in ↑k..↑k + eps, sp c x - sp c ↑k‖ ≤ ↑OE * |eps| * |↑k + eps - ↑k|
    rw [i_sub (sp_cont c) continuous_const, intervalIntegral.integral_const, add_sub_cancel_left, mul_assoc, abs_mul_abs_self, ← sq, smul_eq_mul] at this
    --> this : ‖(∫ (x : ℝ) in ↑k..↑k + eps, sp c x) - eps * sp c ↑k‖ ≤ ↑OE * eps ^ 2
    exact le_of_eq_of_le (congrArg abs (by ring)) this
  have a := abs_le.1 (one (nc + 1) (by omega) (by unfold lI; /-> ⊢ nc + 1 + 2 ≤ 4 * ((nc + 9) / 4) -/ omega))
  --> a : -(↑OE * eps ^ 2) ≤ (∫ (x : ℝ) in 0..↑(nc + 1) + eps, sp c x) - (primI w (nc + 1) + eps * knot w (nc + 1) - primE 1 0 0 0 c 0 0) ∧ (∫ (x : ℝ) in 0..↑(nc + 1) + eps, sp c x) - (primI w (nc + 1) + eps * knot w (nc + 1) - primE 1 0 0 0 c 0 0) ≤ ↑OE * eps ^ 2
  have b := abs_le.1 (one 1 le_rfl (by unfold lI; /-> ⊢ 1 + 2 ≤ 4 * ((nc + 9) / 4) -/ omega))
  --> b : -(↑OE * eps ^ 2) ≤ (∫ (x : ℝ) in 0..↑1 + eps, sp c x) - (primI w 1 + eps * knot w 1 - primE 1 0 0 0 c 0 0) ∧ (∫ (x : ℝ) in 0..↑1 + eps, sp c x) - (primI w 1 + eps * knot w 1 - primE 1 0 0 0 c 0 0) ≤ ↑OE * eps ^ 2
  rw [i_split (sp_cont c) 0 ((1 : ℕ) + eps)] at a
  --> a : -(↑OE * eps ^ 2) ≤ ((∫ (x : ℝ) in 0..↑1 + eps, sp c x) + ∫ (x : ℝ) in ↑1 + eps..↑(nc + 1) + eps, sp c x) - … ∧ ((∫ (x : ℝ) in 0..↑1 + eps, sp c x) + ∫ (x : ℝ) in ↑1 + eps..↑(nc + 1) + eps, sp c x) - … ≤ ↑OE * eps ^ 2
  simp only [add_right_comm (1 : ℝ) _ eps]
  --> ⊢ |(∫ (t : ℝ) in 0..rn, sp c (1 + eps + t / ↑mm)) - …| ≤ ↑(2 * mm) * (↑OE * eps ^ 2)
  rw [intervalIntegral.integral_comp_add_div (sp c) H.mr.ne', rn_mul, mul_div_cancel_right₀ _ H.mr.ne', zero_div, add_zero, show 1 + eps + nc = nc + 1 + eps by ring, smul_eq_mul]
  --> ⊢ |(↑mm * ∫ (x : ℝ) in 1 + eps..↑nc + 1 + eps, sp c x) - …| ≤ ↑(2 * mm) * (↑OE * eps ^ 2)
  push_cast at a b ⊢
  --> a : -(↑OE * eps ^ 2) ≤ ((∫ (x : ℝ) in 0..1 + eps, sp c x) + ∫ (x : ℝ) in 1 + eps..↑nc + 1 + eps, sp c x) - … ∧ ((∫ (x : ℝ) in 0..1 + eps, sp c x) + ∫ (x : ℝ) in 1 + eps..↑nc + 1 + eps, sp c x) - … ≤ ↑OE * eps ^ 2
  --> b : -(↑OE * eps ^ 2) ≤ (∫ (x : ℝ) in 0..1 + eps, sp c x) - … ∧ (∫ (x : ℝ) in 0..1 + eps, sp c x) - … ≤ ↑OE * eps ^ 2
  --> ⊢ … ≤ 2 * ↑mm * (↑OE * eps ^ 2)
  exact abs_le.2 ⟨by linear_combination (mm : ℝ) * (a.1 + b.2), by linear_combination (mm : ℝ) * (a.2 + b.1)⟩
end width

/-! ## The two trial functions, and the windows onto them -/

def fineG (k : ℕ) : ℕ := umix (k % LL) (uhalf ((k / 2 + 0) % LH)) (uhalf ((k / 2 + 1) % LH)) (uhalf ((k / 2 + 2) % LH)) (uhalf ((k / 2 + 3) % LH))
  (uhalf ((k / 2 + 4) % LH)) (uhalf ((k / 2 + 5) % LH)) (ufull ((k + 0) % LL)) (ufull ((k + 1) % LL)) (ufull ((k + 2) % LL))
def cG (c k : ℕ) : ℕ := 67108864 * uhigh c (k % LL) + ulow c (uhigh c (k % LL)) (fineG k) % 4294967296
def cZ (c : ℕ) (k : ℤ) : ℝ := cG c (k % LL).toNat
def UU (c : ℕ) (x : ℝ) : ℝ := unit * sp (cZ c) (x / sig)

lemma cZ_eq (c b i : ℕ) : cZ c (b + i) = cG c (b + i) := by
  have p : Periodic (cG c) LL := fun k => by
    --> k : ℕ  ⊢ cG c (k + LL) = cG c k
    have a : ∀ t, ((k + LL) / 2 + t) % LH = (k / 2 + t) % LH := fun t => by
      --> t : ℕ  ⊢ ((k + LL) / 2 + t) % LH = (k / 2 + t) % LH
      rw [show (k + LL) / 2 + t = k / 2 + t + LH by rw [LL]; omega, Nat.add_mod_right]
    have b : ∀ t, (k + LL + t) % LL = (k + t) % LL := fun t => by rw [Nat.add_right_comm, Nat.add_mod_right]
    simp only [cG, fineG, a, b, Nat.add_mod_right]
  rw [cZ, ← Nat.cast_add, ← Int.natCast_mod, Int.toNat_natCast, p.map_mod_nat]

lemma flat_index {S i : ℕ} (h : i < S) (r : ℕ) : (r * S + i) / S = r ∧ (r * S + i) % S = i :=
  ⟨by rw [Nat.add_comm, Nat.add_mul_div_right _ _ (by omega), Nat.div_eq_of_lt h, Nat.zero_add], by rw [Nat.mul_add_mod_self_right, Nat.mod_eq_of_lt h]⟩

lemma laneN_spec {h l lv tr i : ℕ} (hi : i < 4095) (h0 : 0 < laneN h l lv tr i) (h1 : laneN h l lv tr i ≤ 1073741824) :
    (laneN h l lv tr i : ℝ) = ((67108864 * h + l % 4294967296 : ℕ) : ℝ) - (lv * 67108864 + 4503599627370496) - (tr - 1099511627776) * i := by
  have : laneN h l lv tr i + 67108864 * lv + (4503599627370496 + tr * i) = 67108864 * h + l % 4294967296 + 1099511627776 * i := by unfold laneN at *; /-> h0 : 0 < min ((h - lv) * 67108864 + l % 4294967296 + 1099511627776 * i - (4503599627370496 + tr * i)) 4294967295;  h1 : min ((h - lv) * 67108864 + l % 4294967296 + 1099511627776 * i - (4503599627370496 + tr * i)) 4294967295 ≤ 1073741824  ⊢ min ((h - lv) * 67108864 + l % 4294967296 + 1099511627776 * i - (4503599627370496 + tr * i)) 4294967295 + 67108864 * lv + (4503599627370496 + tr * i) = … -/ omega
  generalize l % 4294967296 = m at *; generalize laneN h l lv tr i = w at *
  --> m w : ℕ;  h0 : 0 < w;  h1 : w ≤ 1073741824
  --> this : w + 67108864 * lv + (4503599627370496 + tr * i) = 67108864 * h + m + 1099511627776 * i
  --> ⊢ ↑w = ↑(67108864 * h + m) - (↑lv * 67108864 + 4503599627370496) - (↑tr - 1099511627776) * ↑i
  rify at this; push_cast; /-> this : ↑w + 67108864 * ↑lv + (4503599627370496 + ↑tr * ↑i) = 67108864 * ↑h + ↑m + 1099511627776 * ↑i  ⊢ ↑w = 67108864 * ↑h + ↑m - (↑lv * 67108864 + 4503599627370496) - (↑tr - 1099511627776) * ↑i -/ linarith

lemma good_row (H : Hyp) {inf : ℕ → ℕ} {S r c : ℕ} {rd : (ℕ → ℕ) → ℕ → ℕ → ℕ → ℕ} (hc : c = 0 ∧ rd = uW ∨ c = 1 ∧ rd = vW) (h : rowW inf S r = 1) :
    Good (loc (cZ c) (inf r / 1024 : ℕ) (oW inf S c r) (tW inf S c r)) (rd inf S r) (4 * (inf r % 1024)) := by
  rw [rowW] at h
  --> h : (if 2 * (inf r % 1024) + 7 ≤ S ∧ ∀ i < inf r % 1024, okN (uW inf S r) (vW inf S r) (4 * i) = 1 then 1 else 0) = 1
  split_ifs at h with g
  --> g : 2 * (inf r % 1024) + 7 ≤ S ∧ ∀ i < inf r % 1024, okN (uW inf S r) (vW inf S r) (4 * i) = 1
  --> h : 1 = 1
  obtain ⟨hS, g⟩ := g
  --> hS : 2 * (inf r % 1024) + 7 ≤ S;  g : ∀ i < inf r % 1024, okN (uW inf S r) (vW inf S r) (4 * i) = 1
  have fine : ∀ i < 4 * (inf r % 1024) + 2, fineW inf S r (inf r / 1024) i = fineG (inf r / 1024 + i) := fun i hi => by
    --> i : ℕ;  hi : i < 4 * (inf r % 1024) + 2  ⊢ fineW inf S r (inf r / 1024) i = fineG (inf r / 1024 + i)
    have a : ∀ t < 6, HW inf S (r * S + ((inf r / 1024 % 2 + i) / 2 + t)) = uhalf (((inf r / 1024 + i) / 2 + t) % LH) := fun t ht => by
      --> t : ℕ;  ht : t < 6
      --> ⊢ HW inf S (r * S + ((inf r / 1024 % 2 + i) / 2 + t)) = uhalf (((inf r / 1024 + i) / 2 + t) % LH)
      obtain ⟨x, y⟩ := flat_index (S := S) (i := (inf r / 1024 % 2 + i) / 2 + t) (by omega) r
      --> x : (r * S + ((inf r / 1024 % 2 + i) / 2 + t)) / S = r
      --> y : (r * S + ((inf r / 1024 % 2 + i) / 2 + t)) % S = (inf r / 1024 % 2 + i) / 2 + t
      rw [HW, x, y, if_pos (by omega)]; /-> ⊢ uhalf ((inf r / 1024 / 2 + ((inf r / 1024 % 2 + i) / 2 + t)) % LH) = uhalf (((inf r / 1024 + i) / 2 + t) % LH) -/ exact congrArg (fun k => uhalf (k % LH)) (by omega)
    have b : ∀ t < 3, EW inf S (r * (2 * S) + (i + t)) = ufull ((inf r / 1024 + i + t) % LL) := fun t ht => by
      --> t : ℕ;  ht : t < 3  ⊢ EW inf S (r * (2 * S) + (i + t)) = ufull ((inf r / 1024 + i + t) % LL)
      obtain ⟨x, y⟩ := flat_index (S := 2 * S) (i := i + t) (by omega) r
      --> x : (r * (2 * S) + (i + t)) / (2 * S) = r;  y : (r * (2 * S) + (i + t)) % (2 * S) = i + t
      rw [EW, x, y, if_pos (by omega), Nat.add_assoc]
    simp (disch := decide) only [fineW, fineG, a, b]
  have lane : ∀ i < 4 * (inf r % 1024) + 2, rd inf S r i = laneW inf S c r i := fun i hi => by
    --> i : ℕ;  hi : i < 4 * (inf r % 1024) + 2  ⊢ rd inf S r i = laneW inf S c r i
    obtain ⟨x, y⟩ := flat_index (S := 2 * S) (i := i) (by omega) r
    --> x : (r * (2 * S) + i) / (2 * S) = r;  y : (r * (2 * S) + i) % (2 * S) = i
    have e : WW inf S (r * (2 * S) + i) = laneW inf S 0 r i + 4294967296 * laneW inf S 1 r i := by rw [WW, x, y, if_pos hi]
    have l : laneW inf S 0 r i ≤ 4294967295 := by rw [laneW, laneN]; /-> ⊢ min ((uhigh 0 ((inf r / 1024 + i) % LL) - levelW inf S (2 * r + 0)) * 67108864 + ulow 0 (uhigh 0 ((inf r / 1024 + i) % LL)) (fineW inf S r (inf r / 1024) i) % 4294967296 + 1099511627776 * i - (4503599627370496 + trendW inf S (2 * r + 0) * i)) 4294967295 ≤ 4294967295 -/ exact min_le_right _ _
    rcases hc with ⟨rfl, rfl⟩ | ⟨rfl, rfl⟩
    --> ⊢ uW inf S r i = laneW inf S 0 r i
    · simp only [uW]; clear * - e l; /-> ⊢ WW inf S (r * (2 * S) + i) % 4294967296 = laneW inf S 0 r i -/ omega
    --> ⊢ vW inf S r i = laneW inf S 1 r i
    · simp only [vW]; clear * - e l; /-> ⊢ WW inf S (r * (2 * S) + i) / 4294967296 = laneW inf S 1 r i -/ omega
  have e : ∀ i < 4 * (inf r % 1024) + 2, 0 < rd inf S r i → rd inf S r i ≤ XM → loc (cZ c) (inf r / 1024 : ℕ) (oW inf S c r) (tW inf S c r) i = rd inf S r i := fun i hi => by
    --> i : ℕ;  hi : i < 4 * (inf r % 1024) + 2
    --> ⊢ 0 < rd inf S r i → rd inf S r i ≤ XM → loc (cZ c) (↑(inf r / 1024)) (oW inf S c r) (tW inf S c r) ↑i = ↑(rd inf S r i)
    rw [lane i hi, laneW, fine i hi]
    intro a b
    --> a : 0 < laneN (uhigh c ((inf r / 1024 + i) % LL)) (ulow c (uhigh c ((inf r / 1024 + i) % LL)) (fineG (inf r / 1024 + i))) (levelW inf S (2 * r + c)) (trendW inf S (2 * r + c)) i
    --> b : laneN (uhigh c ((inf r / 1024 + i) % LL)) (ulow c (uhigh c ((inf r / 1024 + i) % LL)) (fineG (inf r / 1024 + i))) (levelW inf S (2 * r + c)) (trendW inf S (2 * r + c)) i ≤ XM
    --> ⊢ … = ↑(laneN (uhigh c ((inf r / 1024 + i) % LL)) (ulow c (uhigh c ((inf r / 1024 + i) % LL)) (fineG (inf r / 1024 + i))) (levelW inf S (2 * r + c)) (trendW inf S (2 * r + c)) i)
    rw [laneN_spec (by omega) a (b.trans H.hXM), loc, cZ_eq, cG, oW, tW, Int.cast_natCast]
  intro k hk
  --> k : ℕ;  hk : k < 4 * (inf r % 1024)
  --> ⊢ loc (cZ c) (↑(inf r / 1024)) (oW inf S c r) (tW inf S c r) ↑k = ↑(rd inf S r k) ∧ loc (cZ c) (↑(inf r / 1024)) (oW inf S c r) (tW inf S c r) (↑k + 1) = ↑(rd inf S r (k + 1)) ∧ loc (cZ c) (↑(inf r / 1024)) (oW inf S c r) (tW inf S c r) (↑k + 2) = ↑(rd inf S r (k + 2)) ∧ Ok3 (rd inf S r k) (rd inf S r (k + 1)) (rd inf S r (k + 2))
  have ok : Ok3 (rd inf S r k) (rd inf S r (k + 1)) (rd inf S r (k + 2)) := by
    have h := g (k / 4) (by omega)
    --> h : okN (uW inf S r) (vW inf S r) (4 * (k / 4)) = 1
    rw [okN] at h
    --> h : (if tame (uW inf S r (4 * (k / 4) + 0)) (uW inf S r (4 * (k / 4) + 1)) (uW inf S r (4 * (k / 4) + 2)) (uW inf S r (4 * (k / 4) + 3)) (uW inf S r (4 * (k / 4) + 4)) (uW inf S r (4 * (k / 4) + 5)) = 1 ∧ tame (vW inf S r (4 * (k / 4) + 0)) (vW inf S r (4 * (k / 4) + 1)) (vW inf S r (4 * (k / 4) + 2)) (vW inf S r (4 * (k / 4) + 3)) (vW inf S r (4 * (k / 4) + 4)) (vW inf S r (4 * (k / 4) + 5)) = 1 then 1 else 0) = 1
    split_ifs at h with g
    --> g : tame (uW inf S r (4 * (k / 4) + 0)) (uW inf S r (4 * (k / 4) + 1)) (uW inf S r (4 * (k / 4) + 2)) (uW inf S r (4 * (k / 4) + 3)) (uW inf S r (4 * (k / 4) + 4)) (uW inf S r (4 * (k / 4) + 5)) = 1 ∧ tame (vW inf S r (4 * (k / 4) + 0)) (vW inf S r (4 * (k / 4) + 1)) (vW inf S r (4 * (k / 4) + 2)) (vW inf S r (4 * (k / 4) + 3)) (vW inf S r (4 * (k / 4) + 4)) (vW inf S r (4 * (k / 4) + 5)) = 1
    --> h : 1 = 1
    have : k = 4 * (k / 4) + 0 ∨ k = 4 * (k / 4) + 1 ∨ k = 4 * (k / 4) + 2 ∨ k = 4 * (k / 4) + 3 := by omega
    generalize 4 * (k / 4) = i at *
    --> i : ℕ
    --> g : tame (uW inf S r (i + 0)) (uW inf S r (i + 1)) (uW inf S r (i + 2)) (uW inf S r (i + 3)) (uW inf S r (i + 4)) (uW inf S r (i + 5)) = 1 ∧ tame (vW inf S r (i + 0)) (vW inf S r (i + 1)) (vW inf S r (i + 2)) (vW inf S r (i + 3)) (vW inf S r (i + 4)) (vW inf S r (i + 5)) = 1
    --> this : k = i + 0 ∨ k = i + 1 ∨ k = i + 2 ∨ k = i + 3
    have g : Ok6 (rd inf S r (i + 0)) (rd inf S r (i + 1)) (rd inf S r (i + 2)) (rd inf S r (i + 3)) (rd inf S r (i + 4)) (rd inf S r (i + 5)) := by
      rcases hc with ⟨-, rfl⟩ | ⟨-, rfl⟩; /-> lane : ∀ i < 4 * (inf r % 1024) + 2, uW inf S r i = laneW inf S c r i;  e : ∀ i < 4 * (inf r % 1024) + 2, 0 < uW inf S r i → uW inf S r i ≤ XM → … = ↑(uW inf S r i)  ⊢ Ok6 (uW inf S r (i + 0)) (uW inf S r (i + 1)) (uW inf S r (i + 2)) (uW inf S r (i + 3)) (uW inf S r (i + 4)) (uW inf S r (i + 5)) -/ exacts [tame_spec g.1, tame_spec g.2]
    generalize rd inf S r = w at g ⊢
    --> w : ℕ → ℕ;  g : Ok6 (w (i + 0)) (w (i + 1)) (w (i + 2)) (w (i + 3)) (w (i + 4)) (w (i + 5))
    --> ⊢ Ok3 (w k) (w (k + 1)) (w (k + 2))
    clear * - g this
    unfold Ok6 at g
    rcases this with rfl | rfl | rfl | rfl <;> simp only [Ok3, Nat.add_assoc, Nat.reduceAdd, Nat.add_zero] at g ⊢ <;> omega
  exact ⟨e _ (by omega) ok.1 ok.2.2.2.1, by simpa only [Nat.cast_add, Nat.cast_one] using e _ (by omega) ok.2.1 ok.2.2.2.2.1,
    by simpa only [Nat.cast_add, Nat.cast_ofNat] using e _ (by omega) ok.2.2.1 ok.2.2.2.2.2.1, ok⟩

lemma UU_nice (H : Hyp) (c : ℕ) : Nice (UU c) := by
  refine ⟨by unfold UU; fun_prop, fun x => ?_⟩
  --> x : ℝ  ⊢ UU c (x + 2 * π) = UU c x
  have := H.s0
  --> this : 0 < sig
  have e : loc (cZ c) LL 0 0 = cZ c := by ext k; /-> k : ℤ  ⊢ loc (cZ c) (↑LL) 0 0 k = cZ c k -/ simp [loc, cZ]
  rw [UU, show (x + 2 * π) / sig = ((LL : ℤ) : ℝ) + x / sig by rw [← H.sL]; push_cast; field_simp; ring, sp_loc _ _ 0 0, e, UU]; /-> ⊢ Numerics.unit * (0 + 0 * (x / sig + 1 / 2) + sp (cZ c) (x / sig)) = Numerics.unit * sp (cZ c) (x / sig) -/ ring

def Hyp.sys (H : Hyp) : Sys := ⟨pA, pB, mA, fA, mB, fB, H.hq, H.hp, pA_eq, H.hA, H.hB⟩
def RR (H : Hyp) (c : ℕ) : ℝ → ℝ := H.sys.res (if c = 0 then H.sys.gu else H.sys.gv) (UU c) (if c = 0 then shift0 else shift1)
lemma RR_nice (H : Hyp) (c : ℕ) : Nice (RR H c) := H.sys.res_nice (by split_ifs; exacts [H.sys.gu_nice, H.sys.gv_nice]) (UU_nice H c) _
def ρB (H : Hyp) (c bk : ℕ) (t : ℝ) : ℝ := RR H c (θB bk t) / unit

lemma Hyp.mA0 (H : Hyp) : mA = 0 := by
  have := H.hk
  --> this : 0 < wave
  rw [mA, boost, eb, ec, scale, div_eq_zero_iff]; left; field_simp; /-> ⊢ wave * sin wave + 0 * (1 - cos wave) + (0 * (1 + cos wave) - wave * sin wave) = wave * 0 -/ ring
lemma Hyp.gA (H : Hyp) (x : ℝ) : gm mA fA x = x + 2 * fA := by simp [gm, anf, H.mA0]

/-- `X` is a sum of `n` packed numbers, which account for the value `V` and the further error `E`. -/
def Enc (X V E n : ℝ) : Prop := ∃ (k : ℕ) (v : ℝ), X = v + big * (8 * k + n) ∧ |v| < n * big ∧ |V - v| + E ≤ tick * k

lemma ite_pos_of {p : Prop} [Decidable p] {a : ℝ} (h : 0 < if p then a else -1) : p ∧ 0 < a ∧ (if p then a else -1) = a := by
  split_ifs at h ⊢ with hp
  --> hp : p;  h : 0 < a  ⊢ p ∧ 0 < a ∧ a = a
  · exact ⟨hp, h, rfl⟩
  --> hp : ¬p;  h : 0 < -1  ⊢ p ∧ 0 < a ∧ -1 = a
  · linarith

lemma Enc.add {X V E n X' V' E' n' : ℝ} (h : Enc X V E n) (h' : Enc X' V' E' n') : Enc (X + X') (V + V') (E + E') (n + n') := by
  obtain ⟨k, v, a, b, c⟩ := h
  --> k : ℕ;  v : ℝ;  a : X = v + big * (8 * ↑k + n);  b : |v| < n * big;  c : |V - v| + E ≤ tick * ↑k
  obtain ⟨k', v', a', b', c'⟩ := h'
  --> k' : ℕ;  v' : ℝ;  a' : X' = v' + big * (8 * ↑k' + n');  b' : |v'| < n' * big
  --> c' : |V' - v'| + E' ≤ tick * ↑k'
  refine ⟨k + k', v + v', by push_cast; linarith, by linarith [abs_add_le v v'], ?_⟩
  --> ⊢ |V + V' - (v + v')| + (E + E') ≤ tick * ↑(k + k')
  rw [add_sub_add_comm]; push_cast; /-> ⊢ |V - v + (V' - v')| + (E + E') ≤ tick * (↑k + ↑k') -/ linarith [abs_add_le (V - v) (V' - v')]

lemma enc_pack {v e V E : ℝ} (h : 0 < pack v e) (k : |V - v| + E ≤ e) : Enc (pack v e) V E 1 := by
  simp only [pack] at h ⊢
  --> h : 0 < if |v| < big ∧ e ≤ tick * ↑(uceil (e / tick)) then v + big * ↑(8 * uceil (e / tick) + 1) else -1
  --> ⊢ Enc (if |v| < big ∧ e ≤ tick * ↑(uceil (e / tick)) then v + big * ↑(8 * uceil (e / tick) + 1) else -1) V E 1
  obtain ⟨⟨a, b⟩, -, c⟩ := ite_pos_of h
  --> a : |v| < big;  b : e ≤ tick * ↑(uceil (e / tick))
  --> c : (if |v| < big ∧ e ≤ tick * ↑(uceil (e / tick)) then v + big * ↑(8 * uceil (e / tick) + 1) else -1) = v + big * ↑(8 * uceil (e / tick) + 1)
  exact ⟨_, v, by rw [c]; push_cast; rfl, by linarith, k.trans b⟩

/-- Continuous periodic functions. -/
def CP (f : ℝ → ℝ) : Prop := Continuous f ∧ Periodic f (2 * π)
def VF (H : Hyp) (x : ℝ) : ℝ := RR H 0 x / unit * (flat + sp' (cZ 1) (-x / sig))
def EF (H : Hyp) (W W' : ℕ → ℝ → ℝ) (c : ℕ) (x : ℝ) : ℝ := legendre kappa0 edge0 (sig * sh) (W c) (fun x => 1 / unit * RR H c x) x +
  1 / (omg * omg) * legendre kappa0 edge0 (sig * sh) (W' c) (fun x => sig / mm / unit * deriv (RR H c) x) x

lemma VF_eq (H : Hyp) (x : ℝ) : VF H x = sig / (2 * unit * unit) * (RR H 0 x * (1 + 2 * deriv (UU 1) (-x))) := by
  have s0 := H.s0; have u0 := H.hu
  --> s0 : 0 < sig;  u0 : 0 < Numerics.unit
  have d : HasDerivAt (UU 1) _ (-x) := ((sp_deriv (cZ 1) _).comp _ ((hasDerivAt_id' (-x)).div_const sig)).const_mul unit
  --> d : HasDerivAt (UU 1) (Numerics.unit * (sp' (cZ 1) (-x / sig) * (1 / sig))) (-x)
  have f : flat = sig / (2 * unit) := by rw [flat, sig]; /-> ⊢ π / (↑LL * Numerics.unit) = 2 * π / ↑LL / (2 * Numerics.unit) -/ field_simp
  simp only [d.deriv, VF, f]
  --> ⊢ RR H 0 x / Numerics.unit * (sig / (2 * Numerics.unit) + sp' (cZ 1) (-x / sig)) = … * (RR H 0 x * (1 + 2 * (Numerics.unit * (sp' (cZ 1) (-x / sig) * (1 / sig)))))
  generalize sp' (cZ 1) _ = z
  --> z : ℝ
  --> ⊢ RR H 0 x / Numerics.unit * (sig / (2 * Numerics.unit) + z) = … * (RR H 0 x * (1 + 2 * (Numerics.unit * (z * (1 / sig)))))
  field_simp

lemma VF_cp (H : Hyp) : CP (VF H) := by
  have := (RR_nice H 0).cont; have := (UU_nice H 1).dcont
  --> this✝ : Continuous (RR H 0);  this : Continuous (deriv (UU 1))
  rw [funext (VF_eq H)]
  --> ⊢ CP fun x => sig / (2 * Numerics.unit * Numerics.unit) * (RR H 0 x * (1 + 2 * deriv (UU 1) (-x)))
  exact ⟨by fun_prop, fun x => by simp only [(RR_nice H 0).2 x, neg_add', (UU_nice H 1).dper.sub_eq]⟩

lemma EF_cp (H : Hyp) {W W' : ℕ → ℝ → ℝ} (hW : ∀ c, CP (W c) ∧ CP (W' c)) (c : ℕ) : CP (EF H W W' c) := by
  have := (RR_nice H c).cont; have := (RR_nice H c).dcont
  --> this✝ : Continuous (RR H c);  this : Continuous (deriv (RR H c))
  obtain ⟨⟨c0, p0⟩, c1, p1⟩ := hW c
  --> c0 : Continuous (W c);  p0 : Periodic (W c) (2 * π);  c1 : Continuous (W' c)
  --> p1 : Periodic (W' c) (2 * π)
  exact ⟨by unfold EF legendre; fun_prop, fun x => by simp only [EF, legendre, add_right_comm x (2 * π), p0 _, p1 _, (RR_nice H c).2 x, (RR_nice H c).dper x]⟩

lemma mod_real {a b : ℕ} (h : (a : ZMod LL) = b) : ∃ k : ℤ, (a : ℝ) = b + k * LL := by
  obtain ⟨k, hk⟩ := ((ZMod.natCast_eq_natCast_iff _ _ _).1 h).symm.dvd
  --> k : ℤ;  hk : ↑a - ↑b = ↑LL * k
  exact ⟨k, by rify at hk; /-> hk : ↑a - ↑b = ↑LL * ↑k -/ linarith⟩

lemma sp_per (c : ℕ) (k : ℤ) (y : ℝ) : sp (cZ c) (((k * LL : ℤ) : ℝ) + y) = sp (cZ c) y ∧ sp' (cZ c) (((k * LL : ℤ) : ℝ) + y) = sp' (cZ c) y := by
  rw [sp_loc _ _ 0 0, sp'_loc _ _ 0 0, show loc (cZ c) (k * LL) 0 0 = cZ c by ext k; simp only [loc, cZ, Int.mul_add_emod_self_right]; /-> ⊢ ↑(cG c (k % ↑LL).toNat) - 0 - 0 * ↑k = ↑(cG c (k % ↑LL).toNat) -/ ring]
  --> ⊢ 0 + 0 * (y + 1 / 2) + sp (cZ c) y = sp (cZ c) y ∧ 0 + sp' (cZ c) y = sp' (cZ c) y
  constructor <;> ring

lemma θB_mod (H : Hyp) {F : ℝ → ℝ} (p : Periodic F (2 * π)) {a b : ℕ} (h : (a : ZMod LL) = b) (t : ℝ) : F (θB a t) = F (θB b t) := by
  obtain ⟨k, hk⟩ := mod_real h
  --> k : ℤ;  hk : ↑a = ↑b + ↑k * ↑LL
  rw [← p.int_mul k (θB b t), θB, θB, x0, x0, hk, ← H.sL]; congr 1; /-> ⊢ sig * (↑b + ↑k * ↑LL) + sig / ↑mm * t = sig * ↑b + sig / ↑mm * t + ↑k * (sig * ↑LL) -/ ring

/-! ## One block, one chain of blocks, and one group -/

section width
variable [Wd]
def BI (F : ℝ → ℝ) (bk : ℕ) : ℝ := ∫ t in 0..rn, F (θB bk t)
def Kind (c : ℕ) (rd : (ℕ → ℕ) → ℕ → ℕ → ℕ → ℕ) (src : ℕ → ℕ → ℝ) (γ : ℝ) : Prop :=
  c = 0 ∧ rd = uW ∧ src = lgT mB fB ∧ γ = shift0 ∨ c = 1 ∧ rd = vW ∧ src = anT mB fB ∧ γ = shift1

lemma residual_eq (H : Hyp) {c rd src γ} (K : Kind c rd src γ) {bk nx : ℕ} (hn : (nx : ZMod LL) = (bk + sh : ℕ)) (oI tI oA tA oB tB : ℝ) :
    ∃ S, TM rn S (smF bk (src bk) γ oI tI oA tA oB tB) (esF tB) ∧ ρB H c bk = fun t => S t + pA * sp (loc (cZ c) (nx + LL - 1 : ℕ) oA tA) (1 + t / mm + eps) +
      pB * sp (loc (cZ c) (base bk) oB tB) (GT mB fB bk t) - sp (loc (cZ c) (bk + LL - 1 : ℕ) oI tI) (1 + t / mm) := by
  have n0 := H.n0; have m0 := H.mr; have s0 := H.s0; have u0 := H.hu; have p0 := H.hp; have L0 := H.L0
  --> n0 : 0 < rn;  m0 : 0 < ↑mm;  s0 : 0 < sig;  u0 : 0 < Numerics.unit;  p0 : 0 < pB;  L0 : 0 < LL
  have nc0 : (0 : ℝ) < nc := Nat.cast_pos.2 H.hnc
  have kB : fifth mB ≤ k5 := le_rfl
  obtain ⟨g, T, r⟩ : ∃ g, TM rn g (src bk) epsT ∧ ∀ t, ρB H c bk t =
      (pB * g t + (pA * UU c (θB bk t + 2 * fA) + pB * UU c (gm mB fB (θB bk t))) - UU c (θB bk t) - γ) / unit := by
    have a : ∀ x, lgf mA x = 0 := by simp [lgf, dn, H.mA0]
    have b : ∀ x, anf mA x = 0 := by simp [anf, H.mA0]
    rcases K with ⟨rfl, -, rfl, rfl⟩ | ⟨rfl, -, rfl, rfl⟩
    --> ⊢ ∃ g, TM rn g (lgT mB fB bk) epsT ∧ ∀ (t : ℝ), ρB H 0 bk t = (pB * g t + (pA * UU 0 (θB bk t + 2 * fA) + pB * UU 0 (gm mB fB (θB bk t))) - UU 0 (θB bk t) - shift0) / Numerics.unit
    · exact ⟨_, tm_lg H H.hB kB fB bk, fun t => by simp [ρB, RR, Sys.res, Sys.P, Sys.gu, Hyp.sys, a, H.gA]⟩
    --> ⊢ ∃ g, TM rn g (anT mB fB bk) epsT ∧ ∀ (t : ℝ), ρB H 1 bk t = (pB * g t + (pA * UU 1 (θB bk t + 2 * fA) + pB * UU 1 (gm mB fB (θB bk t))) - UU 1 (θB bk t) - shift1) / Numerics.unit
    · exact ⟨_, tm_an H H.hB kB fB bk, fun t => by simp [ρB, RR, Sys.res, Sys.P, Sys.gv, Hyp.sys, b, H.gA]⟩
  refine ⟨_, T.lin n0 (tm_G H H.hB kB fB bk) (pB / unit) (pB * tB) (pA * (oA + tA * (1.5 + eps)) + pB * (oB + tB / 2) - (oI + 1.5 * tI) - γ / unit) ((pA * tA - tI) * nc)
    (fun _ => rfl) (fun k => by rw [smF]; ring) (by rw [abs_mul, abs_of_pos p0, abs_of_pos (div_pos p0 u0), esF]; ring), funext fun t => ?_⟩
  --> t : ℝ
  --> ⊢ ρB H c bk t = pB / Numerics.unit * g t + pB * tB * GT mB fB bk t + (pA * (oA + tA * (1.5 + eps)) + pB * (oB + tB / 2) - (oI + 1.5 * tI) - γ / Numerics.unit + (pA * tA - tI) * ↑nc * (t / rn)) + … + … - …
  obtain ⟨k, hk⟩ := mod_real hn
  --> k : ℤ;  hk : ↑nx = ↑(bk + sh) + ↑k * ↑LL
  have bI : ∀ b, (((b + LL - 1 : ℕ) : ℤ) : ℝ) = b + LL - 1 := fun b => by rw [Int.cast_natCast, Nat.cast_sub (by omega)]; push_cast; /-> b : ℕ  ⊢ ↑b + ↑LL - 1 = ↑b + ↑LL - 1 -/ rfl
  have a : (θB bk t + 2 * fA) / sig = (((-2 - k) * LL : ℤ) : ℝ) + ((((nx + LL - 1 : ℕ) : ℤ) : ℝ) + (1 + t / mm + eps)) := by
    rw [bI, hk, θB, x0, eps]; push_cast; field_simp; /-> ⊢ sig * (↑bk * ↑mm + t) + ↑mm * 2 * fA = sig * ↑mm * (-2 - ↑k) * ↑LL + (sig * ↑mm * (↑bk + ↑sh + ↑k * ↑LL + ↑LL - 1) + (sig * (↑mm + t) + ↑mm * (2 * fA + sig * ↑LL - sig * ↑sh))) -/ ring
  have b : gm mB fB (θB bk t) / sig = ((-2 * LL : ℤ) : ℝ) + (((base bk : ℤ) : ℝ) + GT mB fB bk t) := by rw [GT]; push_cast; /-> ⊢ gm mB fB (θB bk t) / sig = -2 * ↑LL + (↑(base bk) + (gm mB fB (θB bk t) / sig + 2 * ↑LL - ↑(base bk))) -/ ring
  have i : θB bk t / sig = ((-1 * LL : ℤ) : ℝ) + ((((bk + LL - 1 : ℕ) : ℤ) : ℝ) + (1 + t / mm)) := by rw [bI, θB, x0]; push_cast; field_simp; /-> ⊢ ↑bk * ↑mm + t = -(↑mm * ↑LL) + (↑mm * (↑bk + ↑LL - 1) + (↑mm + t)) -/ ring
  rw [r]; simp only [UU]
  --> ⊢ (pB * g t + (pA * (Numerics.unit * sp (cZ c) ((θB bk t + 2 * fA) / sig)) + pB * (Numerics.unit * sp (cZ c) (gm mB fB (θB bk t) / sig))) - Numerics.unit * sp (cZ c) (θB bk t / sig) - γ) / Numerics.unit = …
  rw [a, b, i, (sp_per _ _ _).1, (sp_per _ _ _).1, (sp_per _ _ _).1, sp_loc _ (nx + LL - 1 : ℕ) oA tA, sp_loc _ (base bk) oB tB, sp_loc _ (bk + LL - 1 : ℕ) oI tI, rn_mul]
  generalize sp (loc (cZ c) (bk + LL - 1 : ℕ) oI tI) (1 + t / mm) = y; generalize sp (loc (cZ c) (nx + LL - 1 : ℕ) oA tA) (1 + t / mm + eps) = z
  --> y z : ℝ  ⊢ (long)
  field_simp; ring

lemma good_I (H : Hyp) (hl : lI < 1024) {st : ℕ → ℕ} {r c rd} (hc : c = 0 ∧ rd = uW ∨ c = 1 ∧ rd = vW) (h : rowW (infI st) SI r = 1) :
    Good (loc (cZ c) (st r + LL - 1 : ℕ) (oW (infI st) SI c r) (tW (infI st) SI c r)) (rd (infI st) SI r) (4 * lI) := by
  have := good_row H hc h
  --> this : Good (loc (cZ c) (↑(infI st r / 1024)) (oW (infI st) SI c r) (tW (infI st) SI c r)) (rd (infI st) SI r) (4 * (infI st r % 1024))
  rwa [show infI st r / 1024 = st r + LL - 1 by simp only [infI]; omega, show infI st r % 1024 = lI by simp only [infI]; omega] at this

/-- What `group` has checked about a chain of blocks. -/
structure Row (st : ℕ → ℕ) (first : ℕ) : Prop where
  hl : lI < 1024
  hn : nn < SC
  wI : ∀ r ≤ 32, rowW (infI st) SI (first + r) = 1
  next : ∀ r < 32, (st (first + (r + 1)) : ZMod LL) = (st (first + r) + sh : ℕ)
  wB : ∀ r, r < 32 → rowW (infB st first) SB r = 1 ∧ 2 * omT mB fB (st (first + r)) + 3 * dlT mB fB (st (first + r)) ≤ 0.5 ∧ OkT mB fB (st (first + r))

lemma block_spec (H : Hyp) {st first c rd src γ} (R : Row st first) (K : Kind c rd src γ) (ok : OkB st first c rd src γ) {r : ℕ} (hr : r < 32) :
    Cells (ρB H c (st (first + r))) (fun j => cellB st first c rd src γ (r * SC + j)) (enB st first c src γ r) (edB st first c src γ r) ∧
    |(∫ t in 0..rn, ρB H c (st (first + r)) t) - meanF (st (first + r)) (smB st first c src γ r) (rd (infI st) SI (first + r))
      (rd (infI st) SI (first + (r + 1))) (rd (infB st first) SB r)| ≤ meanE (st (first + r)) (esF (tW (infB st first) SB c r)) := by
  have hc : c = 0 ∧ rd = uW ∨ c = 1 ∧ rd = vW := K.imp (fun h => ⟨h.1, h.2.1⟩) fun h => ⟨h.1, h.2.1⟩
  have kB : fifth mB ≤ k5 := le_rfl
  obtain ⟨wB, sm, oB⟩ := R.wB r hr
  --> wB : rowW (infB st first) SB r = 1
  --> sm : 2 * omT mB fB (st (first + r)) + 3 * dlT mB fB (st (first + r)) ≤ 0.5
  --> oB : OkT mB fB (st (first + r))
  have GI := good_I H R.hl hc (R.wI r hr.le); have GA := good_I H R.hl hc (R.wI (r + 1) hr)
  --> GI : Good (loc (cZ c) (↑(st (first + r) + LL - 1)) (oW (infI st) SI c (first + r)) (tW (infI st) SI c (first + r))) (rd (infI st) SI (first + r)) (4 * lI)
  --> GA : Good (loc (cZ c) (↑(st (first + (r + 1)) + LL - 1)) (oW (infI st) SI c (first + (r + 1))) (tW (infI st) SI c (first + (r + 1)))) (rd (infI st) SI (first + (r + 1))) (4 * lI)
  have GB := good_row H hc wB
  --> GB : Good (loc (cZ c) (↑(infB st first r / 1024)) (oW (infB st first) SB c r) (tW (infB st first) SB c r)) (rd (infB st first) SB r) (4 * (infB st first r % 1024))
  rw [infB.eq_1 st first r, ← base, ← ulen] at GB
  --> GB : Good (loc (cZ c) (↑(base (st (first + r)))) (oW (infB st first) SB c r) (tW (infB st first) SB c r)) (rd (infB st first) SB r) (4 * ulen (st (first + r)))
  have MB := mv_of H H.hB kB fB _ oB le_rfl le_rfl sm
  --> MB : Mv (posT mB fB (st (first + r))) (GT mB fB (st (first + r))) (4 * ulen (st (first + r))) (dlT mB fB (st (first + r))) (omT mB fB (st (first + r)))
  obtain ⟨S, T, hS⟩ := residual_eq H K (R.next r hr) (oW (infI st) SI c (first + r)) (tW (infI st) SI c (first + r))
    (oW (infI st) SI c (first + (r + 1))) (tW (infI st) SI c (first + (r + 1))) (oW (infB st first) SB c r) (tW (infB st first) SB c r)
  --> S : ℝ → ℝ
  --> T : TM rn S (smF (st (first + r)) (src (st (first + r))) γ (oW (infI st) SI c (first + r)) (tW (infI st) SI c (first + r)) (oW (infI st) SI c (first + (r + 1))) (tW (infI st) SI c (first + (r + 1))) (oW (infB st first) SB c r) (tW (infB st first) SB c r)) (esF (tW (infB st first) SB c r))
  replace T := T.congr (fun _ => rfl) fun k _ => smB.eq_1 st first c src γ r k
  --> T : TM rn S (smB st first c src γ r) (esF (tW (infB st first) SB c r))
  rw [hS]
  constructor
  · rw [enB, edB]
    refine cells_of H (Y := fun k => YB st first c rd src γ (r * (2 * SI) + k)) GA GB GI MB T (fun k hk => ?_) fun j hj => ?_
    --> k : ℕ;  hk : k < nc + 4
    --> ⊢ YB st first c rd src γ (r * (2 * SI) + k) = YF (smB st first c src γ r) (rd (infI st) SI (first + (r + 1))) (rd (infI st) SI (first + r)) k
    · have h := R.wI r hr.le
      --> h : rowW (infI st) SI (first + r) = 1
      rw [rowW] at h
      --> h : (if 2 * (infI st (first + r) % 1024) + 7 ≤ SI ∧ ∀ i < infI st (first + r) % 1024, okN (uW (infI st) SI (first + r)) (vW (infI st) SI (first + r)) (4 * i) = 1 then 1 else 0) = 1
      split_ifs at h with g
      --> g : 2 * (infI st (first + r) % 1024) + 7 ≤ SI ∧ ∀ i < infI st (first + r) % 1024, okN (uW (infI st) SI (first + r)) (vW (infI st) SI (first + r)) (4 * i) = 1
      --> h : 1 = 1
      obtain ⟨x, y⟩ := flat_index (S := 2 * SI) (i := k) (by have a := g.1; have b := R.hl; clear * - a b hk; simp only [infI, lI] at a b; omega) r
      --> x : (r * (2 * SI) + k) / (2 * SI) = r;  y : (r * (2 * SI) + k) % (2 * SI) = k
      simp only [YB, x, y, if_pos hk]
    --> j : ℕ;  hj : j ≤ nn
    --> ⊢ 0 < … ∧ cellB st first c rd src γ (r * SC + j) = cellN (fun k => YB st first c rd src γ (r * (2 * SI) + k)) (rd (infB st first) SB r) (posT mB fB (st (first + r))) j
    · have l := hj.trans_lt R.hn
      --> l : j < SC
      obtain ⟨x, y⟩ := flat_index l r
      --> x : (r * SC + j) / SC = r;  y : (r * SC + j) % SC = j
      exact ⟨ok.1 _ (by nlinarith only [hr, l]), by simp only [cellB, x, y, if_pos (Nat.lt_add_one_of_le hj)]⟩
  · have a := abs_le.1 (int_A H GA)
    have b := abs_le.1 (int_spec H H.hB kB fB _ oB MB GB le_rfl)
    have s := abs_le.1 (T.mean H.n0)
    have := T.1.continuous; have := MB.cd.continuous; have q0 := H.hq; have p0 := H.hp
    --> this✝ : Continuous S;  this : Continuous (GT mB fB (st (first + r)));  q0 : 0 < pA;  p0 : 0 < pB
    --> ⊢ (long)
    isimp
    rw [int_I H GI, meanF, meanE]
    exact abs_le.2 ⟨by linear_combination s.1 + pA * a.1 + pB * b.1, by linear_combination s.2 + pA * a.2 + pB * b.2⟩

lemma pick_lt {pick one i : ℕ} (h : one = 0 ∧ pick < 32 ∨ one = 1 ∧ pick = 0) (hi : i < 32) : pick + i * one < 32 := by
  rcases h with ⟨rfl, h⟩ | ⟨rfl, h⟩ <;> omega

lemma chain_norm (H : Hyp) {W W' : ℕ → ℝ → ℝ} (hW : ∀ c, CP (W c) ∧ CP (W' c)) {st first c rd src γ} (R : Row st first) (K : Kind c rd src γ)
    (ok : OkB st first c rd src γ) {pick one : ℕ} (hp : one = 0 ∧ pick < 32 ∨ one = 1 ∧ pick = 0) :
    ∑ i ∈ Finset.range 32, BI (EF H W W' c) (st (first + (pick + i * one))) ≤ nrmB st first pick one c rd src γ := by
  have cE := (EF_cp H hW c).1
  --> cE : Continuous (EF H W W' c)
  have cF : ∀ b, Continuous fun t => EF H W W' c (θB b t) := fun b => by unfold θB; /-> b : ℕ  ⊢ Continuous fun t => EF H W W' c (x0 b + sig / ↑mm * t) -/ fun_prop
  have col := fun j (hj : j ∈ Finset.range nn) => column H (f := fun i t => ρB H c (st (first + (pick + i * one))) (j + t))
    (x := fun i => cellB st first c rd src γ (pick * SC + j + i * (one * SC))) (y := fun i => cellB st first c rd src γ (pick * SC + j + i * (one * SC) + 1))
    (F := fun t => ∑ i ∈ Finset.range 32, EF H W W' c (θB (st (first + (pick + i * one))) (j + t)))
    (fun i hi => by
      --> j : ℕ;  hj : j ∈ Finset.range nn;  i : ℕ;  hi : i < 32
      --> ⊢ One (fun t => ρB H c (st (first + (pick + i * one))) (↑j + t)) (fR (cellB st first c rd src γ (pick * SC + j + i * (one * SC)))) (fR (cellB st first c rd src γ (pick * SC + j + i * (one * SC) + 1))) (fC (cellB st first c rd src γ (pick * SC + j + i * (one * SC)))) (fK (cellB st first c rd src γ (pick * SC + j + i * (one * SC))) * 64) EN ED
      have l := pick_lt hp hi
      --> l : pick + i * one < 32
      have := ((block_spec H R K ok l).1.2 j (Finset.mem_range.1 hj)).mono (ok.2 _ l).1 (ok.2 _ l).2
      --> this : One (fun t => ρB H c (st (first + (pick + i * one))) (↑j + t)) (fR ((fun j => cellB st first c rd src γ ((pick + i * one) * SC + j)) j)) (fR ((fun j => cellB st first c rd src γ ((pick + i * one) * SC + j)) (j + 1))) (fC ((fun j => cellB st first c rd src γ ((pick + i * one) * SC + j)) j)) (fK ((fun j => cellB st first c rd src γ ((pick + i * one) * SC + j)) j) * 64) EN ED
      beta_reduce at this ⊢
      --> this : One … (fR (cellB st first c rd src γ ((pick + i * one) * SC + j))) (fR (cellB st first c rd src γ ((pick + i * one) * SC + (j + 1)))) (fC (cellB st first c rd src γ ((pick + i * one) * SC + j))) (fK (cellB st first c rd src γ ((pick + i * one) * SC + j)) * 64) EN ED
      rwa [show (pick + i * one) * SC + j = pick * SC + j + i * (one * SC) by ring, show (pick + i * one) * SC + (j + 1) = pick * SC + j + i * (one * SC) + 1 by ring] at this)
    (continuous_finsetSum _ fun i _ => (cF _).comp (by fun_prop)) fun t => by
      --> j : ℕ;  hj : j ∈ Finset.range nn;  t : ℝ
      --> ⊢ ∑ i ∈ Finset.range 32, EF H W W' c (θB (st (first + (pick + i * one))) (↑j + t)) ≤ ∑ i ∈ Finset.range 32, ↑(ku i) * filt (fun l => ρB H c (st (first + (pick + l * one))) (↑j + t)) i ^ 2 + 1 / (omg * omg) * ∑ i ∈ Finset.range 32, ↑(ku i) * filt (fun l => deriv (fun t => ρB H c (st (first + (pick + l * one))) (↑j + t)) t) i ^ 2
      have d : ∀ b, deriv (fun t => ρB H c b (j + t)) t = sig / mm / unit * deriv (RR H c) (θB b (j + t)) := fun b =>
        ((((RR_nice H c).hd (θB b (j + t))).comp t ((((hasDerivAt_id' t).const_add (j : ℝ)).const_mul (sig / mm)).const_add (x0 b))).div_const unit).deriv.trans (by ring)
      have e : ∀ b, ρB H c b (j + t) = 1 / unit * RR H c (θB b (j + t)) := fun b => by rw [ρB]; /-> b : ℕ  ⊢ RR H c (θB b (↑j + t)) / Numerics.unit = 1 / Numerics.unit * RR H c (θB b (↑j + t)) -/ ring
      have k := fun (U f : ℝ → ℝ) (p : Periodic U (2 * π)) => kalman H (fun i => U (θB (st (first + (pick + i * one))) (j + t)))
        (fun i => f (θB (st (first + (pick + i * one))) (j + t))) (fun i => U (θB (st (first + (pick + i * one))) (j + t) + sig * sh)) fun i hi => by
          --> U f : ℝ → ℝ;  p : Periodic U (2 * π);  i : ℕ;  hi : i < 31
          --> ⊢ (U (θB (st (first + (pick + (i + 1) * one))) (↑j + t)) - U …) ^ 2 ≤ (U (θB (st (first + (pick + i * one))) (↑j + t) + sig * ↑sh) - U (θB (st (first + (pick + i * one))) (↑j + t))) ^ 2
          rcases hp with ⟨rfl, -⟩ | ⟨rfl, rfl⟩
          --> ⊢ (U (θB (st (first + (pick + (i + 1) * 0))) (↑j + t)) - U (θB (st (first + (pick + i * 0))) (↑j + t))) ^ 2 ≤ (U (θB (st (first + (pick + i * 0))) (↑j + t) + sig * ↑sh) - U (θB (st (first + (pick + i * 0))) (↑j + t))) ^ 2
          · simp [sq_nonneg]
          --> ⊢ (U (θB (st (first + (0 + (i + 1) * 1))) (↑j + t)) - U (θB (st (first + (0 + i * 1))) (↑j + t))) ^ 2 ≤ (U (θB (st (first + (0 + i * 1))) (↑j + t) + sig * ↑sh) - U (θB (st (first + (0 + i * 1))) (↑j + t))) ^ 2
          · simp only [Nat.zero_add, Nat.mul_one]
            --> ⊢ (U (θB (st (first + (i + 1))) (↑j + t)) - U (θB (st (first + i)) (↑j + t))) ^ 2 ≤ (U (θB (st (first + i)) (↑j + t) + sig * ↑sh) - U (θB (st (first + i)) (↑j + t))) ^ 2
            rw [θB_mod H p (R.next i (by omega)), show ∀ b t, θB (b + sh) t = θB b t + sig * sh by intros; simp only [θB, x0]; push_cast; /-> ⊢ sig * (↑b✝ + ↑sh) + sig / ↑mm * t✝ = sig * ↑b✝ + sig / ↑mm * t✝ + sig * ↑sh -/ ring]
      simp only [d]; simp only [e, EF, Finset.sum_add_distrib, ← Finset.mul_sum]
      exact add_le_add (k (W c) (fun x => 1 / unit * RR H c x) (hW c).1.2)
        (mul_le_mul_of_nonneg_left (k (W' c) (fun x => sig / mm / unit * deriv (RR H c) x) (hW c).2.2) (one_div_nonneg.2 (mul_self_nonneg _)))
  --> col : ∀ j ∈ Finset.range nn, ∫ (t : ℝ) in 0..1, ∑ i ∈ Finset.range 32, EF H W W' c (θB (st (first + (pick + i * one))) (↑j + t)) ≤ 1.004 * ↑((formF (fun i => cellB st first c rd src γ (pick * SC + j + i * (one * SC))) fun i => cellB st first c rd src γ (pick * SC + j + i * (one * SC) + 1)) / 1048576 + 1) / 9216 + noise
  simp only [BI]
  --> ⊢ ∑ i ∈ Finset.range 32, ∫ (t : ℝ) in 0..rn, EF H W W' c (θB (st (first + (pick + i * one))) t) ≤ nrmB st first pick one c rd src γ
  rw [← intervalIntegral.integral_finsetSum fun i _ => (cF _).intervalIntegrable _ _, nrmB, rn_eq, i_cells (continuous_finsetSum _ fun i _ => cF _)]
  --> ⊢ ∑ j ∈ Finset.range nn, ∫ (t : ℝ) in 0..1, ∑ i ∈ Finset.range 32, EF H W W' c (θB (st (first + (pick + i * one))) (↑j + t)) ≤ 1.004 * ↑(∑ j ∈ Finset.range nn, ((formF (fun i => cellB st first c rd src γ (pick * SC + j + i * (one * SC))) fun i => cellB st first c rd src γ (pick * SC + j + i * (one * SC) + 1)) / 1048576 + 1)) / 9216 + ↑nn * noise
  refine (Finset.sum_le_sum col).trans_eq ?_
  --> ⊢ ∑ i ∈ Finset.range nn, (1.004 * ↑((formF (fun i_1 => cellB st first c rd src γ (pick * SC + i + i_1 * (one * SC))) fun i_1 => cellB st first c rd src γ (pick * SC + i + i_1 * (one * SC) + 1)) / 1048576 + 1) / 9216 + noise) = …
  rw [Finset.sum_add_distrib, ← Finset.sum_div, ← Finset.mul_sum, Nat.cast_sum, Finset.sum_const, Finset.card_range, nsmul_eq_mul]

def EB (H : Hyp) (W W' : ℕ → ℝ → ℝ) (x : ℝ) : ℝ := weight * EF H W W' 0 x + weight * EF H W W' 1 x

lemma half_spec (H : Hyp) {W W' : ℕ → ℝ → ℝ} (hW : ∀ c, CP (W c) ∧ CP (W' c)) {st first} (R : Row st first) {mirror pick one : ℕ}
    (hp : one = 0 ∧ pick < 32 ∨ one = 1 ∧ pick = 0)
    (hm : ∀ r < 32, rowW (infI st) SI (mirror - r) = 1 ∧ ((st (mirror - r) + st (first + r) + nc : ℕ) : ZMod LL) = (0 : ℕ)) (h : 0 < halfF st first mirror pick one) :
    Enc (halfF st first mirror pick one) (∑ i ∈ Finset.range 32, BI (VF H) (st (first + (pick + i * one))))
      (∑ i ∈ Finset.range 32, BI (EB H W W') (st (first + (pick + i * one)))) (1 + 1) := by
  have m0 := H.mr; have s0 := H.s0
  --> m0 : 0 < ↑mm;  s0 : 0 < sig
  have w0 : 0 ≤ weight := by have := H.hΩ; rw [weight]; /-> this : 0 < omg  ⊢ 0 ≤ ↑mm * omg / 4 -/ positivity
  have K0 : Kind 0 uW (lgT mB fB) shift0 := .inl ⟨rfl, rfl, rfl, rfl⟩
  have K1 : Kind 1 vW (anT mB fB) shift1 := .inr ⟨rfl, rfl, rfl, rfl⟩
  rw [halfF] at h ⊢
  --> h : 0 < if 0 < comp0 st first mirror pick one ∧ 0 < comp1 st first pick one ∧ ∀ r < 32, rowW (infB st first) SB r = 1 ∧ 2 * omT mB fB (st (first + r)) + 3 * dlT mB fB (st (first + r)) ≤ 0.5 ∧ OkT mB fB (st (first + r)) then comp0 st first mirror pick one + comp1 st first pick one else -1
  --> ⊢ Enc (if 0 < comp0 st first mirror pick one ∧ 0 < comp1 st first pick one ∧ ∀ r < 32, rowW (infB st first) SB r = 1 ∧ 2 * omT mB fB (st (first + r)) + 3 * dlT mB fB (st (first + r)) ≤ 0.5 ∧ OkT mB fB (st (first + r)) then comp0 st first mirror pick one + comp1 st first pick one else -1) … … (1 + 1)
  obtain ⟨⟨h0, h1, -⟩, -, e⟩ := ite_pos_of h
  --> h0 : 0 < comp0 st first mirror pick one;  h1 : 0 < comp1 st first pick one
  --> e : (if 0 < comp0 st first mirror pick one ∧ 0 < comp1 st first pick one ∧ ∀ r < 32, rowW (infB st first) SB r = 1 ∧ 2 * omT mB fB (st (first + r)) + 3 * dlT mB fB (st (first + r)) ≤ 0.5 ∧ OkT mB fB (st (first + r)) then comp0 st first mirror pick one + comp1 st first pick one else -1) = comp0 st first mirror pick one + comp1 st first pick one
  rw [e, comp0, comp1]; rw [comp0] at h0; rw [comp1] at h1
  --> h0 : 0 < if OkB st first 0 uW (lgT mB fB) shift0 then pack (∑ i ∈ Finset.range 32, valB st first mirror (pick + i * one)) (∑ i ∈ Finset.range 32, errB st first mirror (pick + i * one) + weight * nrmB st first pick one 0 uW (lgT mB fB) shift0) else -1
  --> h1 : 0 < if OkB st first 1 vW (anT mB fB) shift1 then pack 0 (weight * nrmB st first pick one 1 vW (anT mB fB) shift1) else -1
  --> ⊢ Enc ((if OkB st first 0 uW (lgT mB fB) shift0 then pack (∑ i ∈ Finset.range 32, valB st first mirror (pick + i * one)) (∑ i ∈ Finset.range 32, errB st first mirror (pick + i * one) + weight * nrmB st first pick one 0 uW (lgT mB fB) shift0) else -1) + if OkB st first 1 vW (anT mB fB) shift1 then pack 0 (weight * nrmB st first pick one 1 vW (anT mB fB) shift1) else -1) … … (1 + 1)
  obtain ⟨o0, h0, e0⟩ := ite_pos_of h0
  --> o0 : OkB st first 0 uW (lgT mB fB) shift0
  --> h0 : 0 < pack (∑ i ∈ Finset.range 32, valB st first mirror (pick + i * one)) (∑ i ∈ Finset.range 32, errB st first mirror (pick + i * one) + weight * nrmB st first pick one 0 uW (lgT mB fB) shift0)
  obtain ⟨o1, h1, e1⟩ := ite_pos_of h1
  --> o1 : OkB st first 1 vW (anT mB fB) shift1
  --> h1 : 0 < pack 0 (weight * nrmB st first pick one 1 vW (anT mB fB) shift1)
  --> e1 : (if OkB st first 1 vW (anT mB fB) shift1 then pack 0 (weight * nrmB st first pick one 1 vW (anT mB fB) shift1) else -1) = pack 0 (weight * nrmB st first pick one 1 vW (anT mB fB) shift1)
  have eb : ∀ b, BI (EB H W W') b = weight * BI (EF H W W' 0) b + weight * BI (EF H W W' 1) b := fun b => by
    --> b : ℕ  ⊢ BI (EB H W W') b = weight * BI (EF H W W' 0) b + weight * BI (EF H W W' 1) b
    have := (EF_cp H hW 0).1; have := (EF_cp H hW 1).1
    --> this✝ : Continuous (EF H W W' 0);  this : Continuous (EF H W W' 1)
    exact int_lin (by unfold θB; fun_prop) (by unfold θB; fun_prop) _ _ (fun _ => rfl) _ _
  rw [e0, e1, ← add_zero (∑ i ∈ Finset.range 32, BI (VF H) _)]
  --> ⊢ Enc (… + …) (∑ i ∈ Finset.range 32, … + 0) … (1 + 1)
  simp only [eb, Finset.sum_add_distrib, ← Finset.mul_sum]
  --> ⊢ Enc … … (weight * ∑ i ∈ Finset.range 32, BI (EF H W W' 0) (st (first + (pick + i * one))) + weight * ∑ i ∈ Finset.range 32, BI (EF H W W' 1) (st (first + (pick + i * one)))) (1 + 1)
  refine (enc_pack h0 (add_le_add ?_ (mul_le_mul_of_nonneg_left (chain_norm H hW R K0 o0 hp) w0))).add
    (enc_pack h1 (by rw [sub_self, abs_zero, zero_add]; /-> ⊢ … ≤ weight * nrmB st first pick one 1 vW (anT mB fB) shift1 -/ exact mul_le_mul_of_nonneg_left (chain_norm H hW R K1 o1 hp) w0))
  --> ⊢ |… - ∑ i ∈ Finset.range 32, valB st first mirror (pick + i * one)| ≤ ∑ i ∈ Finset.range 32, errB st first mirror (pick + i * one)
  rw [← Finset.sum_sub_distrib]
  --> ⊢ |∑ x ∈ Finset.range 32, (BI (VF H) (st (first + (pick + x * one))) - valB st first mirror (pick + x * one))| ≤ …
  refine (Finset.abs_sum_le_sum_abs _ _).trans (Finset.sum_le_sum fun i hi => ?_)
  --> i : ℕ;  hi : i ∈ Finset.range 32
  --> ⊢ |BI (VF H) (st (first + (pick + i * one))) - valB st first mirror (pick + i * one)| ≤ …
  have hr := pick_lt hp (Finset.mem_range.1 hi)
  --> hr : pick + i * one < 32
  generalize pick + i * one = r at hr ⊢
  --> r : ℕ;  hr : r < 32  ⊢ |BI (VF H) (st (first + r)) - valB st first mirror r| ≤ errB st first mirror r
  obtain ⟨C, hM⟩ := block_spec H R K0 o0 hr
  --> C : Cells (ρB H 0 (st (first + r))) (fun j => cellB st first 0 uW (lgT mB fB) shift0 (r * SC + j)) (enB st first 0 (lgT mB fB) shift0 r) (edB st first 0 (lgT mB fB) shift0 r)
  --> hM : |(∫ (t : ℝ) in 0..rn, ρB H 0 (st (first + r)) t) - meanF (st (first + r)) (smB st first 0 (lgT mB fB) shift0 r) (uW (infI st) SI (first + r)) (uW (infI st) SI (first + (r + 1))) (uW (infB st first) SB r)| ≤ meanE (st (first + r)) (esF (tW (infB st first) SB 0 r))
  obtain ⟨wV, hk⟩ := hm r hr
  --> wV : rowW (infI st) SI (mirror - r) = 1;  hk : ↑(st (mirror - r) + st (first + r) + nc) = ↑0
  obtain ⟨k, hk⟩ := mod_real hk
  --> k : ℤ;  hk : ↑(st (mirror - r) + st (first + r) + nc) = ↑0 + ↑k * ↑LL
  have P := abs_le.1 (C.pairing H (good_I H R.hl (.inr ⟨rfl, rfl⟩) wV) (by unfold lI; /-> ⊢ nc < 4 * ((nc + 9) / 4) -/ omega))
  have hV : BI (VF H) (st (first + r)) = (flat + tW (infI st) SI 1 (mirror - r)) * (∫ t in 0..rn, ρB H 0 (st (first + r)) t) + 1 * ∫ t in 0..rn, ρB H 0 (st (first + r)) t *
      sp' (loc (cZ 1) (st (mirror - r) + LL - 1 : ℕ) (oW (infI st) SI 1 (mirror - r)) (tW (infI st) SI 1 (mirror - r))) (1 + (rn - t) / mm) := by
    have := C.1.continuous
    --> this : Continuous (ρB H 0 (st (first + r)))
    refine int_lin this (by fun_prop) _ _ (fun t => ?_) _ _
    --> t : ℝ
    --> ⊢ VF H (θB (st (first + r)) t) = … * ρB H 0 (st (first + r)) t + 1 * (ρB H 0 (st (first + r)) t * …)
    have b : -θB (st (first + r)) t / sig = (((-1 - k) * LL : ℤ) : ℝ) + ((((st (mirror - r) + LL - 1 : ℕ) : ℤ) : ℝ) + (1 + (rn - t) / mm)) := by
      rw [Int.cast_natCast, Nat.cast_sub (by have := H.L0; omega), θB, x0, rn_mul]; push_cast at hk ⊢; field_simp; /-> hk : ↑(st (mirror - r)) + ↑(st (first + r)) + ↑nc = 0 + ↑k * ↑LL  ⊢ -(↑(st (first + r)) * ↑mm + t) = ↑mm * (-1 - ↑k) * ↑LL + (↑mm * (↑(st (mirror - r)) + ↑LL - 1) + (↑mm + (↑mm * ↑nc - t))) -/ linear_combination (-mm : ℝ) * hk
    rw [VF, b, (sp_per _ _ _).2, sp'_loc _ _ (oW (infI st) SI 1 (mirror - r)) (tW (infI st) SI 1 (mirror - r)), ρB]; /-> ⊢ RR H 0 (θB (st (first + r)) t) / Numerics.unit * (flat + (tW (infI st) SI 1 (mirror - r) + …)) = (flat + tW (infI st) SI 1 (mirror - r)) * (RR H 0 (θB (st (first + r)) t) / Numerics.unit) + 1 * (RR H 0 (θB (st (first + r)) t) / Numerics.unit * sp' (loc (cZ 1) (↑(st (mirror - r) + LL - 1)) (oW (infI st) SI 1 (mirror - r)) (tW (infI st) SI 1 (mirror - r))) (1 + (rn - t) / ↑mm)) -/ ring
  have hM := abs_le.1 (abs_mul_le (le_refl |flat + tW (infI st) SI 1 (mirror - r)|) hM)
  rw [hV, valB, errB]
  exact abs_le.2 ⟨by linear_combination hM.1 + P.1, by linear_combination hM.2 + P.2⟩

lemma BI_mod (H : Hyp) {F : ℝ → ℝ} (p : CP F) {a b : ℕ} (h : (a : ZMod LL) = b) : BI F a = BI F b := by simp only [BI, θB_mod H p.2 h]

lemma EB_cp (H : Hyp) {W W' : ℕ → ℝ → ℝ} (hW : ∀ c, CP (W c) ∧ CP (W' c)) : CP (EB H W W') := by
  obtain ⟨c0, p0⟩ := EF_cp H hW 0
  --> c0 : Continuous (EF H W W' 0);  p0 : Periodic (EF H W W' 0) (2 * π)
  obtain ⟨c1, p1⟩ := EF_cp H hW 1
  --> c1 : Continuous (EF H W W' 1);  p1 : Periodic (EF H W W' 1) (2 * π)
  exact ⟨by unfold EB; fun_prop, fun x => by simp only [EB, p0 x, p1 x]⟩

/-- The group whose `i`-th block starts at `a i`, with its mirror image at `b i`. -/
lemma group_spec (H : Hyp) {W W' : ℕ → ℝ → ℝ} (hW : ∀ c, CP (W c) ∧ CP (W' c)) {s one : ℕ} (ho : one = 0 ∨ one = 1) (a b : ℕ → ℕ)
    (ha : ∀ i < 32, (a i : ZMod LL) = s + i * one * sh ∧ (b i + a i + nc : ZMod LL) = 0) (h : 0 < Numerics.group nc s one) :
    Enc (Numerics.group nc s one) (∑ i ∈ Finset.range 32, (BI (VF H) (a i) + BI (VF H) (b i)))
      (∑ i ∈ Finset.range 32, (BI (EB H W W') (a i) + BI (EB H W W') (b i))) (1 + 1 + (1 + 1)) := by
  have s0 : ∀ r ≤ 32, (startF s r : ZMod LL) = s + r * sh := fun r hr => by rw [startF, if_pos (by omega), ZMod.natCast_mod]; push_cast; /-> r : ℕ;  hr : r ≤ 32  ⊢ ↑s + ↑r * ↑sh = ↑s + ↑r * ↑sh -/ rfl
  have s1 : ∀ r, (startF s (33 + r) : ZMod LL) = -(s + 31 * sh + nc) + r * sh := fun r => by
    --> r : ℕ  ⊢ ↑(startF s (33 + r)) = -(↑s + 31 * ↑sh + ↑nc) + ↑r * ↑sh
    rw [startF, if_neg (by omega), ZMod.natCast_mod, Nat.add_sub_cancel_left, Nat.cast_add, Nat.cast_sub (Nat.mod_lt _ H.L0).le, ZMod.natCast_mod, ZMod.natCast_self]
    --> ⊢ 0 - ↑(s + 31 * sh + nc) + ↑(r * sh) = -(↑s + 31 * ↑sh + ↑nc) + ↑r * ↑sh
    push_cast; /-> ⊢ 0 - (↑s + 31 * ↑sh + ↑nc) + ↑r * ↑sh = -(↑s + 31 * ↑sh + ↑nc) + ↑r * ↑sh -/ ring
  rw [group_eq, groupF] at h ⊢
  --> h : 0 < if 0 < halfF (startF s) 0 64 0 one ∧ 0 < halfF (startF s) 33 31 (31 - 31 * one) one ∧ lI < 1024 ∧ nn < SC ∧ ∀ r < 66, rowW (infI (startF s)) SI r = 1 then halfF (startF s) 0 64 0 one + halfF (startF s) 33 31 (31 - 31 * one) one else -1
  --> ⊢ Enc (if 0 < halfF (startF s) 0 64 0 one ∧ 0 < halfF (startF s) 33 31 (31 - 31 * one) one ∧ lI < 1024 ∧ nn < SC ∧ ∀ r < 66, rowW (infI (startF s)) SI r = 1 then halfF (startF s) 0 64 0 one + halfF (startF s) 33 31 (31 - 31 * one) one else -1) … … (1 + 1 + (1 + 1))
  generalize startF s = st at *
  --> st : ℕ → ℕ
  --> h : 0 < if 0 < halfF st 0 64 0 one ∧ 0 < halfF st 33 31 (31 - 31 * one) one ∧ lI < 1024 ∧ nn < SC ∧ ∀ r < 66, rowW (infI st) SI r = 1 then halfF st 0 64 0 one + halfF st 33 31 (31 - 31 * one) one else -1
  --> s0 : ∀ r ≤ 32, ↑(st r) = ↑s + ↑r * ↑sh
  --> s1 : ∀ (r : ℕ), ↑(st (33 + r)) = -(↑s + 31 * ↑sh + ↑nc) + ↑r * ↑sh
  --> ⊢ Enc (if 0 < halfF st 0 64 0 one ∧ 0 < halfF st 33 31 (31 - 31 * one) one ∧ lI < 1024 ∧ nn < SC ∧ ∀ r < 66, rowW (infI st) SI r = 1 then halfF st 0 64 0 one + halfF st 33 31 (31 - 31 * one) one else -1) … … (1 + 1 + (1 + 1))
  obtain ⟨⟨h0, h1, hl, hn, wI⟩, -, e⟩ := ite_pos_of h
  --> h0 : 0 < halfF st 0 64 0 one;  h1 : 0 < halfF st 33 31 (31 - 31 * one) one;  hl : lI < 1024
  --> hn : nn < SC;  wI : ∀ r < 66, rowW (infI st) SI r = 1
  --> e : (if 0 < halfF st 0 64 0 one ∧ 0 < halfF st 33 31 (31 - 31 * one) one ∧ lI < 1024 ∧ nn < SC ∧ ∀ r < 66, rowW (infI st) SI r = 1 then halfF st 0 64 0 one + halfF st 33 31 (31 - 31 * one) one else -1) = halfF st 0 64 0 one + halfF st 33 31 (31 - 31 * one) one
  rw [e]
  --> ⊢ Enc (halfF st 0 64 0 one + halfF st 33 31 (31 - 31 * one) one) … … (1 + 1 + (1 + 1))
  have g0 := h0; have g1 := h1
  --> g0 : 0 < halfF st 0 64 0 one;  g1 : 0 < halfF st 33 31 (31 - 31 * one) one
  rw [halfF] at g0 g1
  --> g0 : 0 < if 0 < comp0 st 0 64 0 one ∧ 0 < comp1 st 0 0 one ∧ ∀ r < 32, rowW (infB st 0) SB r = 1 ∧ 2 * omT mB fB (st (0 + r)) + 3 * dlT mB fB (st (0 + r)) ≤ 0.5 ∧ OkT mB fB (st (0 + r)) then comp0 st 0 64 0 one + comp1 st 0 0 one else -1
  --> g1 : 0 < if 0 < comp0 st 33 31 (31 - 31 * one) one ∧ 0 < comp1 st 33 (31 - 31 * one) one ∧ ∀ r < 32, rowW (infB st 33) SB r = 1 ∧ 2 * omT mB fB (st (33 + r)) + 3 * dlT mB fB (st (33 + r)) ≤ 0.5 ∧ OkT mB fB (st (33 + r)) then comp0 st 33 31 (31 - 31 * one) one + comp1 st 33 (31 - 31 * one) one else -1
  have u := half_spec H hW ⟨hl, hn, fun r hr => wI _ (by omega), fun r hr => by
    --> r : ℕ;  hr : r < 32  ⊢ ↑(st (0 + (r + 1))) = ↑(st (0 + r) + sh)
    rw [Nat.zero_add, Nat.zero_add, Nat.cast_add, s0 _ hr, s0 _ hr.le]; push_cast; ring, (ite_pos_of g0).1.2.2⟩ (by omega) (fun r hr => ⟨wI _ (by omega), by
    --> r : ℕ;  hr : r < 32  ⊢ ↑(st (64 - r) + st (0 + r) + nc) = ↑0
    rw [Nat.zero_add, show 64 - r = 33 + (31 - r) by omega, Nat.cast_add, Nat.cast_add, s1, s0 _ hr.le, Nat.cast_sub (by omega)]; push_cast; ring⟩) h0
  --> u : Enc (halfF st 0 64 0 one) (∑ i ∈ Finset.range 32, BI (VF H) (st (0 + (0 + i * one)))) (∑ i ∈ Finset.range 32, BI (EB H W W') (st (0 + (0 + i * one)))) (1 + 1)
  have v := half_spec H hW ⟨hl, hn, fun r hr => wI _ (by omega), fun r hr => by
    --> r : ℕ;  hr : r < 32  ⊢ ↑(st (33 + (r + 1))) = ↑(st (33 + r) + sh)
    rw [Nat.cast_add, s1, s1]; push_cast; ring, (ite_pos_of g1).1.2.2⟩ (by omega) (fun r hr => ⟨wI _ (by omega), by
    --> r : ℕ;  hr : r < 32  ⊢ ↑(st (31 - r) + st (33 + r) + nc) = ↑0
    rw [Nat.cast_add, Nat.cast_add, s1, s0 _ (by omega), Nat.cast_sub (by omega)]; push_cast; ring⟩) h1
  --> v : Enc (halfF st 33 31 (31 - 31 * one) one) (∑ i ∈ Finset.range 32, BI (VF H) (st (33 + (31 - 31 * one + i * one)))) (∑ i ∈ Finset.range 32, BI (EB H W W') (st (33 + (31 - 31 * one + i * one)))) (1 + 1)
  have key : ∀ {F}, CP F → ∑ i ∈ Finset.range 32, (BI F (a i) + BI F (b i)) =
      ∑ i ∈ Finset.range 32, BI F (st (0 + (0 + i * one))) + ∑ i ∈ Finset.range 32, BI F (st (33 + (31 - 31 * one + i * one))) := by
    intro F p
    --> F : ℝ → ℝ;  p : CP F
    rw [← Finset.sum_range_reflect (fun i => BI F (st (33 + (31 - 31 * one + i * one)))), ← Finset.sum_add_distrib]
    --> ⊢ … = ∑ x ∈ Finset.range 32, (BI F (st (0 + (0 + x * one))) + BI F (st (33 + (31 - 31 * one + (32 - 1 - x) * one))))
    refine Finset.sum_congr rfl fun i hi => ?_
    --> i : ℕ;  hi : i ∈ Finset.range 32
    --> ⊢ BI F (a i) + BI F (b i) = BI F (st (0 + (0 + i * one))) + BI F (st (33 + (31 - 31 * one + (32 - 1 - i) * one)))
    rw [Finset.mem_range] at hi
    --> hi : i < 32
    obtain ⟨x, y⟩ := ha i hi
    --> x : ↑(a i) = ↑s + ↑i * ↑one * ↑sh;  y : ↑(b i) + ↑(a i) + ↑nc = 0
    have l : i * one ≤ 31 ∧ 31 - 31 * one + (32 - 1 - i) * one = 31 - i * one := by rcases ho with rfl | rfl <;> omega
    congr 1 <;> apply BI_mod H p
    --> ⊢ ↑(a i) = ↑(st (0 + (0 + i * one)))
    · rw [s0 _ (by omega), x]; push_cast; /-> ⊢ ↑s + ↑i * ↑one * ↑sh = ↑s + (0 + (0 + ↑i * ↑one)) * ↑sh -/ ring
    --> ⊢ ↑(b i) = ↑(st (33 + (31 - 31 * one + (32 - 1 - i) * one)))
    · rw [s1, l.2, Nat.cast_sub l.1]; push_cast; /-> ⊢ ↑(b i) = -(↑s + 31 * ↑sh + ↑nc) + (31 - ↑i * ↑one) * ↑sh -/ linear_combination y - x
  rw [key (VF_cp H), key (EB_cp H hW)]
  --> ⊢ Enc … (∑ i ∈ Finset.range 32, BI (VF H) (st (0 + (0 + i * one))) + ∑ i ∈ Finset.range 32, BI (VF H) (st (33 + (31 - 31 * one + i * one)))) (∑ i ∈ Finset.range 32, BI (EB H W W') (st (0 + (0 + i * one))) + ∑ i ∈ Finset.range 32, BI (EB H W W') (st (33 + (31 - 31 * one + i * one)))) (1 + 1 + (1 + 1))
  exact u.add v

/-! ## One tower, and the whole circle -/

lemma tower_spec (H : Hyp) {W W' : ℕ → ℝ → ℝ} (hW : ∀ c, CP (W c) ∧ CP (W' c)) {h z : ℕ} (hz : (2 * z + h * sh + nc : ZMod LL) = sh) {X : ℕ → ℝ} {T : ℕ → ℕ}
    (hX : ∀ b, X b = job nc h z b) (hT : ∀ b, b < jobs h → big * ((8 * T b : ℕ) : ℝ) < X b ∧ X b < big * ((8 * T b + 8 : ℕ) : ℝ)) :
    |(∑ i ∈ Finset.range h, ∫ x in sig * z + i * (sig * sh)..sig * z + i * (sig * sh) + sig * nc, VF H x) -
        sig / mm * ∑ b ∈ Finset.range (jobs h), share h b * (X b - big * ((8 * T b + 4 : ℕ) : ℝ))| +
      (∑ i ∈ Finset.range h, ∫ x in sig * z + i * (sig * sh)..sig * z + i * (sig * sh) + sig * nc, EB H W W' x) ≤
        sig / mm * ∑ b ∈ Finset.range (jobs h), share h b * (tick * T b) := by
  have m0 := H.mr; have s0 := H.s0; have B0 := H.hbig
  --> m0 : 0 < ↑mm;  s0 : 0 < sig;  B0 : 0 < big
  obtain ⟨G, hG⟩ : ∃ G : (ℝ → ℝ) → ℕ → ℝ, ∀ F b, ∑ i ∈ Finset.range 32, (BI F (z + (if b < h / 64 then 32 * b + i else 31 * (h / 64) + b) * sh) +
    BI F (z + (h - 1 - (if b < h / 64 then 32 * b + i else 31 * (h / 64) + b)) * sh)) = G F b := ⟨_, fun _ _ => rfl⟩
  have e : ∀ F : ℝ → ℝ, ∑ i ∈ Finset.range h, ∫ x in sig * z + i * (sig * sh)..sig * z + i * (sig * sh) + sig * nc, F x =
      sig / mm * ∑ b ∈ Finset.range (jobs h), share h b * G F b := fun F => by
    --> F : ℝ → ℝ
    --> ⊢ ∑ i ∈ Finset.range h, ∫ (x : ℝ) in sig * ↑z + ↑i * (sig * ↑sh)..…, F x = sig / ↑mm * ∑ b ∈ Finset.range (jobs h), share h b * G F b
    have := tower_sum (fun i => BI F (z + i * sh)) h
    --> this : ∑ i ∈ Finset.range h, BI F (z + i * sh) = ∑ b ∈ Finset.range (h / 64 + h % 64), (if b < h / 64 then 1 else 1 / 64) * ∑ i ∈ Finset.range 32, (fun j => BI F (z + j * sh) + BI F (z + (h - 1 - j) * sh)) (if b < h / 64 then 32 * b + i else 31 * (h / 64) + b)
    simp only [hG] at this
    --> this : … = ∑ x ∈ Finset.range (h / 64 + h % 64), (if x < h / 64 then 1 else 1 / 64) * G F x
    simp only [jobs, share]
    --> ⊢ … = sig / ↑mm * ∑ b ∈ Finset.range (h / 64 + h % 64), (if b < h / 64 then 1 else 1 / 64) * G F b
    rw [← this, Finset.mul_sum]
    --> ⊢ … = ∑ i ∈ Finset.range h, sig / ↑mm * BI F (z + i * sh)
    refine Finset.sum_congr rfl fun i _ => ?_
    --> i : ℕ;  x✝ : i ∈ Finset.range h  ⊢ … = sig / ↑mm * BI F (z + i * sh)
    simp only [BI, θB, x0]
    --> ⊢ … = sig / ↑mm * ∫ (t : ℝ) in 0..rn, F (sig * ↑(z + i * sh) + sig / ↑mm * t)
    rw [intervalIntegral.mul_integral_comp_add_mul (f := F), rn_mul]; push_cast; /-> ⊢ … = ∫ (x : ℝ) in sig * (↑z + ↑i * ↑sh) + sig / ↑mm * 0..sig * (↑z + ↑i * ↑sh) + sig / ↑mm * (↑nc * ↑mm), F x -/ congr 1 <;> field_simp <;> ring
  have one : ∀ b ∈ Finset.range (jobs h), |share h b * G (VF H) b - share h b * (X b - big * ((8 * T b + 4 : ℕ) : ℝ))| + share h b * G (EB H W W') b ≤ share h b * (tick * T b) := by
    intro b hb
    --> b : ℕ;  hb : b ∈ Finset.range (jobs h)
    rw [Finset.mem_range] at hb
    --> hb : b < jobs h
    obtain ⟨h0, h1⟩ := hT b hb
    --> h0 : big * ↑(8 * T b) < X b;  h1 : X b < big * ↑(8 * T b + 8)
    have p : 0 < X b := lt_of_le_of_lt (by positivity) h0
    have mir : ∀ j < h, ((z + (h - 1 - j) * sh : ℕ) + (z + j * sh : ℕ) + nc : ZMod LL) = 0 := fun j hj => by
      --> j : ℕ;  hj : j < h  ⊢ ↑(z + (h - 1 - j) * sh) + ↑(z + j * sh) + ↑nc = 0
      rw [Nat.sub_sub]; push_cast [show 1 + j ≤ h by omega]; /-> ⊢ ↑z + (↑h - (1 + ↑j)) * ↑sh + (↑z + ↑j * ↑sh) + ↑nc = 0 -/ linear_combination hz
    obtain ⟨k, v, a, c, d⟩ : Enc (X b) (G (VF H) b) (G (EB H W W') b) (1 + 1 + (1 + 1)) := by
      rw [jobs] at hb
      --> hb : b < h / 64 + h % 64
      rw [← hG, ← hG]; rw [hX, job] at p ⊢
      --> p : 0 < if b < h / 64 then group nc (z + 32 * b * sh) 1 else group nc (z + (31 * (h / 64) + b) * sh) 0
      --> ⊢ (long)
      split_ifs at p ⊢ with l
      --> l : b < h / 64;  p : 0 < group nc (z + 32 * b * sh) 1
      --> ⊢ Enc (group nc (z + 32 * b * sh) 1) (∑ x ∈ Finset.range 32, (BI (VF H) (z + (32 * b + x) * sh) + BI (VF H) (z + (h - 1 - (32 * b + x)) * sh))) (∑ x ∈ Finset.range 32, (BI (EB H W W') (z + (32 * b + x) * sh) + BI (EB H W W') (z + (h - 1 - (32 * b + x)) * sh))) (1 + 1 + (1 + 1))
      · exact group_spec H hW (.inr rfl) _ _ (fun i hi => ⟨by push_cast; ring, mir _ (by omega)⟩) p
      --> l : ¬b < h / 64;  p : 0 < group nc (z + (31 * (h / 64) + b) * sh) 0
      --> ⊢ Enc (group nc (z + (31 * (h / 64) + b) * sh) 0) (∑ x ∈ Finset.range 32, (BI (VF H) (z + (31 * (h / 64) + b) * sh) + BI (VF H) (z + (h - 1 - (31 * (h / 64) + b)) * sh))) (∑ x ∈ Finset.range 32, (BI (EB H W W') (z + (31 * (h / 64) + b) * sh) + BI (EB H W W') (z + (h - 1 - (31 * (h / 64) + b)) * sh))) (1 + 1 + (1 + 1))
      · exact group_spec H hW (.inl rfl) _ _ (fun i hi => ⟨by push_cast; ring, mir _ (by omega)⟩) p
    have w : 0 ≤ share h b := by rw [share]; /-> ⊢ 0 ≤ if b < h / 64 then 1 else 1 / 64 -/ split_ifs <;> norm_num
    rw [← mul_sub, abs_mul, abs_of_nonneg w, ← mul_add]
    --> ⊢ share h b * (|G (VF H) b - (X b - big * ↑(8 * T b + 4))| + G (EB H W W') b) ≤ share h b * (tick * ↑(T b))
    refine mul_le_mul_of_nonneg_left ?_ w
    --> ⊢ |G (VF H) b - (X b - big * ↑(8 * T b + 4))| + G (EB H W W') b ≤ tick * ↑(T b)
    generalize T b = t at *
    --> t : ℕ;  h0 : big * ↑(8 * t) < X b;  h1 : X b < big * ↑(8 * t + 8)
    --> ⊢ |G (VF H) b - (X b - big * ↑(8 * t + 4))| + G (EB H W W') b ≤ tick * ↑t
    rw [abs_lt] at c
    --> c : -((1 + 1 + (1 + 1)) * big) < v ∧ v < (1 + 1 + (1 + 1)) * big
    rw [a] at h0 h1 ⊢; push_cast at h0 h1 ⊢
    --> h0 : big * (8 * ↑t) < v + big * (8 * ↑k + (1 + 1 + (1 + 1)))
    --> h1 : v + big * (8 * ↑k + (1 + 1 + (1 + 1))) < big * (8 * ↑t + 8)
    --> ⊢ |G (VF H) b - (v + big * (8 * ↑k + (1 + 1 + (1 + 1))) - big * (8 * ↑t + 4))| + G (EB H W W') b ≤ tick * ↑t
    have u : (t : ℝ) < k + 1 := by nlinarith only [h0, c.2, B0]
    have w : (k : ℝ) < t + 1 := by nlinarith only [h1, c.1, B0]
    obtain rfl : k = t := by norm_cast at u w; /-> u : t < k + 1;  w : k < t + 1 -/ omega
    --> ⊢ |G (VF H) b - (v + big * (8 * ↑k + (1 + 1 + (1 + 1))) - big * (8 * ↑k + 4))| + G (EB H W W') b ≤ tick * ↑k
    rwa [show v + big * (8 * k + (1 + 1 + (1 + 1))) - big * (8 * k + 4) = v by ring]
  have s := Finset.sum_le_sum one
  --> s : ∑ i ∈ Finset.range (jobs h), (|share h i * G (VF H) i - share h i * (X i - big * ↑(8 * T i + 4))| + share h i * G (EB H W W') i) ≤ ∑ i ∈ Finset.range (jobs h), share h i * (tick * ↑(T i))
  rw [Finset.sum_add_distrib] at s
  --> s : ∑ x ∈ Finset.range (jobs h), |share h x * G (VF H) x - share h x * (X x - big * ↑(8 * T x + 4))| + ∑ x ∈ Finset.range (jobs h), share h x * G (EB H W W') x ≤ …
  grw [← Finset.abs_sum_le_sum_abs] at s
  --> s : |∑ i ∈ Finset.range (jobs h), (share h i * G (VF H) i - share h i * (X i - big * ↑(8 * T i + 4)))| + … ≤ …
  rw [Finset.sum_sub_distrib] at s
  --> s : |∑ x ∈ Finset.range (jobs h), share h x * G (VF H) x - ∑ x ∈ Finset.range (jobs h), share h x * (X x - big * ↑(8 * T x + 4))| + … ≤ …
  rw [e, e, ← mul_sub, abs_mul, abs_of_pos (div_pos s0 m0), ← mul_add]
  --> ⊢ sig / ↑mm * (|∑ b ∈ Finset.range (jobs h), share h b * G (VF H) b - …| + ∑ b ∈ Finset.range (jobs h), share h b * G (EB H W W') b) ≤ …
  exact mul_le_mul_of_nonneg_left s (div_pos s0 m0).le
end width

structure Towers : Prop where
  (w0 : 0 < wid0) (w1 : 0 < wid1) (e : hgt0 * wid0 + hgt1 * wid1 = LL) (e0 : hgt1 * sh % LL = wid0) (e1 : (hgt0 * sh + wid1) % LL = 0)
  (ef : (2 * foot + (hgt0 + hgt1) * sh) % LL = sh % LL)
  (t0 : ∀ b, b < jobs hgt0 → big * ((8 * ticks0 b : ℕ) : ℝ) < packed0 b ∧ packed0 b < big * ((8 * ticks0 b + 8 : ℕ) : ℝ))
  (t1 : ∀ b, b < jobs hgt1 → big * ((8 * ticks1 b : ℕ) : ℝ) < packed1 b ∧ packed1 b < big * ((8 * ticks1 b + 8 : ℕ) : ℝ))

lemma circle (H : Hyp) (T : Towers) {W W' : ℕ → ℝ → ℝ} (hW : ∀ c, CP (W c) ∧ CP (W' c)) :
    |(∫ x in 0..2 * π, VF H x) - sig / mm * (value0 + value1)| ≤ sig / mm * (error0 + error1) - ∫ x in 0..2 * π, EB H W W' x := by
  have z0 := congrArg (Nat.cast : ℕ → ZMod LL) T.e0; have z1 := congrArg (Nat.cast : ℕ → ZMod LL) T.e1; have zf := congrArg (Nat.cast : ℕ → ZMod LL) T.ef
  --> z0 : ↑(hgt1 * sh % LL) = ↑wid0;  z1 : ↑((hgt0 * sh + wid1) % LL) = ↑0
  --> zf : ↑((2 * foot + (hgt0 + hgt1) * sh) % LL) = ↑(sh % LL)
  simp only [ZMod.natCast_mod] at z0 z1 zf; push_cast at z0 z1 zf
  --> z0 : ↑hgt1 * ↑sh = ↑wid0;  z1 : ↑hgt0 * ↑sh + ↑wid1 = 0;  zf : 2 * ↑foot + (↑hgt0 + ↑hgt1) * ↑sh = ↑sh
  have a := @tower_spec ⟨wid0, T.w0⟩ H _ _ hW hgt0 foot (by dsimp only [Wd.nc]; linear_combination zf - z0) _ _ packed0.eq_1 T.t0
  have b := @tower_spec ⟨wid1, T.w1⟩ H _ _ hW hgt1 (foot + hgt0 * sh) (by dsimp only [Wd.nc]; push_cast; linear_combination zf + z1) _ _ packed1.eq_1 T.t1
  have d0 := Nat.div_add_mod (hgt1 * sh) LL; have d1 := Nat.div_add_mod (hgt0 * sh + wid1) LL; have e := T.e
  --> d0 : LL * (hgt1 * sh / LL) + hgt1 * sh % LL = hgt1 * sh
  --> d1 : LL * ((hgt0 * sh + wid1) / LL) + (hgt0 * sh + wid1) % LL = hgt0 * sh + wid1
  --> e : hgt0 * wid0 + hgt1 * wid1 = LL
  rw [T.e0] at d0; rw [T.e1] at d1
  --> d0 : LL * (hgt1 * sh / LL) + wid0 = hgt1 * sh
  --> d1 : LL * ((hgt0 * sh + wid1) / LL) + 0 = hgt0 * sh + wid1
  generalize hgt1 * sh / LL = k0 at d0; generalize (hgt0 * sh + wid1) / LL = k1 at d1
  --> k0 : ℕ;  d0 : LL * k0 + wid0 = hgt1 * sh;  k1 : ℕ;  d1 : LL * k1 + 0 = hgt0 * sh + wid1
  rify at d0 d1 e
  --> d0 : ↑LL * ↑k0 + ↑wid0 = ↑hgt1 * ↑sh;  d1 : ↑LL * ↑k1 + 0 = ↑hgt0 * ↑sh + ↑wid1
  --> e : ↑hgt0 * ↑wid0 + ↑hgt1 * ↑wid1 = ↑LL
  have t := fun F (p : CP F) => tile two_pi_pos p.1 p.2 (z := sig * foot) (a := sig * sh) (w0 := sig * wid0) (w1 := sig * wid1) (h0 := hgt0) (h1 := hgt1) k0 k1
    (by rw [← H.sL]; linear_combination sig * e) (by rw [← H.sL]; linear_combination -sig * d0) (by rw [← H.sL]; /-> F : ℝ → ℝ;  p : CP F  ⊢ ↑hgt0 * (sig * ↑sh) + sig * ↑wid1 = ↑k1 * (sig * ↑LL) -/ linear_combination -sig * d1)
  --> t : ∀ (F : ℝ → ℝ), CP F → ∫ (x : ℝ) in 0..2 * π, F x = (∑ i ∈ Finset.range hgt0, ∫ (x : ℝ) in sig * ↑foot + ↑i * (sig * ↑sh)..sig * ↑foot + ↑i * (sig * ↑sh) + sig * ↑wid0, F x) + ∑ i ∈ Finset.range hgt1, ∫ (x : ℝ) in sig * ↑foot + ↑hgt0 * (sig * ↑sh) + ↑i * (sig * ↑sh)..sig * ↑foot + ↑hgt0 * (sig * ↑sh) + ↑i * (sig * ↑sh) + sig * ↑wid1, F x
  rw [t _ (VF_cp H), t _ (@EB_cp ⟨wid0, T.w0⟩ H _ _ hW)]
  dsimp only [Wd.nc] at a b
  rw [← value0, ← error0, ← le_sub_iff_add_le, abs_le] at a
  rw [← value1, ← error1, ← le_sub_iff_add_le, abs_le, show sig * ((foot + hgt0 * sh : ℕ) : ℝ) = sig * foot + hgt0 * (sig * sh) by push_cast; ring] at b
  exact abs_le.2 ⟨by linarith only [a.1, b.1], by linarith only [a.2, b.2]⟩

/-! ## The Schur test on a grid -/

lemma wf_lip (x y : ℝ) : wf x - wf y ≤ wlip * |x - y| := by
  rw [wf, wf, wlip, ← Finset.sum_sub_distrib, Finset.sum_mul]
  --> ⊢ ∑ x_1 ∈ Finset.range NW, (wc x_1 * cos (↑x_1 * x) - wc x_1 * cos (↑x_1 * y)) ≤ ∑ i ∈ Finset.range NW, |wc i| * ↑i * |x - y|
  refine Finset.sum_le_sum fun k _ => ?_
  --> k : ℕ;  x✝ : k ∈ Finset.range NW  ⊢ wc k * cos (↑k * x) - wc k * cos (↑k * y) ≤ |wc k| * ↑k * |x - y|
  have := le_of_abs_le (abs_mul_le (le_refl |wc k|) (abs_cos_sub_cos_le (k * x) (k * y)))
  --> this : wc k * (cos (↑k * x) - cos (↑k * y)) ≤ |wc k| * |↑k * x - ↑k * y|
  rw [← mul_sub (k : ℝ), abs_mul, Nat.abs_cast] at this; /-> this : wc k * (cos (↑k * x) - cos (↑k * y)) ≤ |wc k| * (↑k * |x - y|) -/ linarith

lemma gap (H : Hyp) (h : ∀ j, j < NG → 0 < slack (((2 * j + 1 : ℕ) : ℝ) * dx)) {f r y : ℝ → ℝ} :
    Nice f → Nice r → Nice y → ∀ a b, (∀ x, f x - H.sys.P f x = a * r x + b * y x) → energy kappa edge (2 * fA) f ≤ a * ip f r + b * ip f y := by
  have l0 : 0 ≤ wlip := Finset.sum_nonneg fun k _ => by positivity
  have per : Periodic wf (2 * π) := fun x => by simp only [wf, mul_add, cos_add_nat_mul_two_pi]
  have G0 : (0 : ℝ) < NG := Nat.cast_pos.2 H.hNG
  have d0 : 0 < dx := div_pos pi_pos G0
  have grid : ∀ p : ℝ → Prop, Periodic p (2 * π) → (∀ x y, |x - y| ≤ dx → wf y - wlip * dx ≤ wf x → 0 < slack y → p x) → ∀ x, p x := by
    intro p hp k x
    --> p : ℝ → Prop;  hp : Periodic p (2 * π)
    --> k : ∀ (x y : ℝ), |x - y| ≤ dx → wf y - wlip * dx ≤ wf x → 0 < slack y → p x;  x : ℝ
    obtain ⟨y, ⟨y0, y1⟩, e⟩ := hp.exists_mem_Ico₀ two_pi_pos x
    --> y : ℝ;  e : p x = p y;  y0 : 0 ≤ y;  y1 : y < 2 * π
    have z0 : 0 ≤ y / (2 * dx) := by positivity
    have a := (le_div_iff₀ (by positivity)).1 (Nat.floor_le z0)
    --> a : ↑⌊y / (2 * dx)⌋₊ * (2 * dx) ≤ y
    have b := (div_lt_iff₀ (by positivity)).1 (Nat.lt_floor_add_one (y / (2 * dx)))
    --> b : y < (↑⌊y / (2 * dx)⌋₊ + 1) * (2 * dx)
    have c : |y - ((2 * ⌊y / (2 * dx)⌋₊ + 1 : ℕ) : ℝ) * dx| ≤ dx := by push_cast; /-> ⊢ |y - (2 * ↑⌊y / (2 * dx)⌋₊ + 1) * dx| ≤ dx -/ exact abs_le.2 ⟨by linarith, by linarith⟩
    rw [e]
    --> ⊢ p y
    refine k y _ c ?_ (h _ ((Nat.floor_lt z0).2 ((div_lt_iff₀ (by positivity)).2 (y1.trans_eq (by rw [dx]; /-> ⊢ 2 * π = ↑NG * (2 * (π / ↑NG)) -/ field_simp)))))
    --> ⊢ wf (↑(2 * ⌊y / (2 * dx)⌋₊ + 1) * dx) - wlip * dx ≤ wf y
    rw [abs_sub_comm] at c
    --> c : |↑(2 * ⌊y / (2 * dx)⌋₊ + 1) * dx - y| ≤ dx
    linarith [(wf_lip _ _).trans (mul_le_mul_of_nonneg_left c l0)]
  have pos : ∀ x, 0 < wf x := grid _ (fun x => by simp only [per x]) fun x y _ a b => (lt_min_iff.1 b).1.trans_le a
  have one : ∀ {m}, |m| < 1 → ∀ f x y, |x - y| ≤ dx → √(gd m f x) * wf (gm m f x) ≤ schur m f y := by
    intro m hm f x y hxy
    --> m : ℝ;  hm : |m| < 1;  f x y : ℝ;  hxy : |x - y| ≤ dx
    have le : ∀ z ∈ Metric.closedBall y dx, gd m f z ≤ (1 - m * m) / max (1 + 2 * (m * sin (y + f)) + m * m - 2 * |m| * dx) ((1 - |m|) ^ 2) := fun z hz => by
      --> z : ℝ;  hz : z ∈ Metric.closedBall y dx
      --> ⊢ gd m f z ≤ (1 - m * m) / max (1 + 2 * (m * sin (y + f)) + m * m - 2 * |m| * dx) ((1 - |m|) ^ 2)
      refine div_le_div_of_nonneg_left (mm_pos hm).le (lt_max_of_lt_right (pow_pos (by linarith) 2)) (max_le ?_ (dn_ge _ _))
      --> ⊢ 1 + 2 * (m * sin (y + f)) + m * m - 2 * |m| * dx ≤ dn m (z + f)
      have := (abs_le.1 (abs_mul_le (le_refl |m|) ((abs_sin_sub_sin_le (z + f) (y + f)).trans (by rw [add_sub_add_right_eq_sub]; exact hz : _ ≤ dx)))).1
      --> this : -(|m| * dx) ≤ m * (sin (z + f) - sin (y + f))
      unfold dn; /-> ⊢ 1 + 2 * (m * sin (y + f)) + m * m - 2 * |m| * dx ≤ 1 + 2 * (m * sin (z + f)) + m * m -/ linarith
    simp only [schur]
    --> ⊢ √(gd m f x) * wf (gm m f x) ≤ √((1 - m * m) / max (1 + 2 * (m * sin (y + f)) + m * m - 2 * |m| * dx) ((1 - |m|) ^ 2)) * (wf (gmap m f y) + wlip * ((1 - m * m) / max (1 + 2 * (m * sin (y + f)) + m * m - 2 * |m| * dx) ((1 - |m|) ^ 2) * dx))
    generalize (1 - m * m) / max _ _ = lam at *
    --> lam : ℝ;  le : ∀ z ∈ Metric.closedBall y dx, gd m f z ≤ lam
    --> ⊢ √(gd m f x) * wf (gm m f x) ≤ √lam * (wf (gmap m f y) + wlip * (lam * dx))
    have lam0 := (gd_pos hm f x).le.trans (le x hxy)
    --> lam0 : 0 ≤ lam
    have : |gm m f x - gm m f y| ≤ lam * |x - y| := (convex_closedBall y dx).norm_image_sub_le_of_norm_hasDerivWithin_le (fun z _ => (gm_deriv hm f z).hasDerivWithinAt)
      (fun z hz => (abs_of_pos (gd_pos hm f z)).trans_le (le z hz)) (Metric.mem_closedBall_self d0.le) hxy
    have := (wf_lip _ _).trans (mul_le_mul_of_nonneg_left (this.trans (mul_le_mul_of_nonneg_left hxy lam0)) l0)
    --> this : wf (gm m f x) - wf (gm m f y) ≤ wlip * (lam * dx)
    exact mul_le_mul (sqrt_le_sqrt (le x hxy)) (sub_le_iff_le_add'.1 this) (pos _).le (sqrt_nonneg _)
  refine H.sys.coercive (fun x => (H.gA x).trans (sub_neg_eq_add _ _).symm) H.he1.le (by unfold wf; fun_prop) per pos (fun x => by simp [wf]) (grid _ (fun x => ?_) fun x y c a b => ?_)
  --> x : ℝ  ⊢ (long)
  · have p : ∀ m f, Periodic (fun x => √(gd m f x) * wf (gm m f x)) (2 * π) := fun m f x => by simp only [gd_per f x, gm_per, per _]
    have p1 := fun m f => p m f x; have p2 := fun m f => (p m f).sub_eq (-x)
    --> p1 : ∀ (m f : ℝ), (fun x => √(gd m f x) * wf (gm m f x)) (x + 2 * π) = (fun x => √(gd m f x) * wf (gm m f x)) x
    --> p2 : ∀ (m f : ℝ), √(gd m f (-x - 2 * π)) * wf (gm m f (-x - 2 * π)) = √(gd m f (-x)) * wf (gm m f (-x))
    --> ⊢ (long)
    simp only at p1 p2
    --> p1 : ∀ (m f : ℝ), √(gd m f (x + 2 * π)) * wf (gm m f (x + 2 * π)) = √(gd m f x) * wf (gm m f x)
    --> ⊢ (long)
    simp only [neg_add', p1, p2, per x]
  --> x y : ℝ;  c : |x - y| ≤ dx;  a : wf y - wlip * dx ≤ wf x;  b : 0 < slack y
  --> ⊢ (H.sys.q - 2 * edge) * (√(gd H.sys.mA H.sys.fA x) * wf (gm H.sys.mA H.sys.fA x) + √(gd H.sys.mA H.sys.fA (-x)) * wf (gm H.sys.mA H.sys.fA (-x))) + H.sys.p * (√(gd H.sys.mB H.sys.fB x) * wf (gm H.sys.mB H.sys.fB x) + √(gd H.sys.mB H.sys.fB (-x)) * wf (gm H.sys.mB H.sys.fB (-x))) ≤ 2 * (1 - 2 * edge - kappa) * wf x
  · have c' : |-x - -y| ≤ dx := by rwa [neg_sub_neg, abs_sub_comm]
    have q0 := sub_pos.2 H.he1; have p0 := H.hp; have κ1 : 0 < 1 - 2 * edge - kappa := by linarith [H.hκ1]
    --> q0 : 0 < pA - 2 * edge;  p0 : 0 < pB
    have b := (lt_min_iff.1 b).2.le
    --> b : 0 ≤ 2 * (1 - 2 * edge - kappa) * (wf y - wlip * dx) - (pA - 2 * edge) * (schur mA fA y + schur mA fA (-y)) - pB * (schur mB fB y + schur mB fB (-y))
    simp only [Hyp.sys]
    --> ⊢ (pA - 2 * edge) * (√(gd mA fA x) * wf (gm mA fA x) + √(gd mA fA (-x)) * wf (gm mA fA (-x))) + pB * (√(gd mB fB x) * wf (gm mB fB x) + √(gd mB fB (-x)) * wf (gm mB fB (-x))) ≤ 2 * (1 - 2 * edge - kappa) * wf x
    linear_combination b + 2 * (1 - 2 * edge - kappa) * a + (pA - 2 * edge) * (one H.hA fA _ _ c + one H.hA fA _ _ c') + pB * (one H.hB fB _ _ c + one H.hB fB _ _ c')

lemma Hyp.hκ (H : Hyp) : 0 < kappa := by have := H.hκ0; have := H.he0; have := H.hΩ; rw [kappa]; /-> this✝¹ : 0 < kappa0;  this✝ : 0 < edge0;  this : 0 < omg  ⊢ 0 < kappa0 + 8008 * edge0 * (omg * ↑mm * |eps|) -/ positivity

lemma total (H : Hyp) (T : Towers) (h : ∀ j, j < NG → 0 < slack (((2 * j + 1 : ℕ) : ℝ) * dx)) : H.sys.Gap kappa ∧
    ∃ B, H.sys.Small (RR H 0) (RR H 1) B ∧ |drift + (shift0 + mt (UU 1) (RR H 0) / (2 * π)) - centre| ≤ spread - B / (2 * π) := by
  have m0 := H.mr; have s0 := H.s0; have u0 := H.hu; have Ω0 := H.hΩ; have κ0 := H.hκ; have π0 := pi_pos
  --> m0 : 0 < ↑mm;  s0 : 0 < sig;  u0 : 0 < Numerics.unit;  Ω0 : 0 < omg;  κ0 : 0 < kappa;  π0 : 0 < π
  have e0 : 0 < edge := by have := H.he0; rw [edge]; /-> this : 0 < edge0  ⊢ 0 < 1.001 * edge0 -/ positivity
  have M0 : ∀ n, 0 < sym kappa edge (2 * fA) n := fun n => by unfold sym; /-> n : ℤ  ⊢ 0 < kappa + edge * (4 * sin (↑n * (2 * fA) / 2) ^ 2) -/ positivity
  have Me : ∀ n, sym kappa edge (2 * fA) (-n) = sym kappa edge (2 * fA) n := fun n => by simp [sym, neg_div]
  have low : ∀ f, kappa * QQ f ≤ energy kappa edge (2 * fA) f := fun f => le_add_of_nonneg_right (mul_nonneg e0.le (QQ_nonneg _))
  have cs : ∀ {f g}, Nice f → Nice g → |ip f g| ≤ nr f * nr g := fun {f g} hf hg => by
    --> f g : ℝ → ℝ;  hf : Nice f;  hg : Nice g  ⊢ |ip f g| ≤ nr f * nr g
    have := (dual_le hf hg (M := fun _ => 1) (fun _ => one_pos) (fun _ => rfl) (by simpa only [one_mul] using douglas hf) (by simpa only [div_one] using douglas hg)).1
    --> this : |ip f g / 4| ≤ √(QQ f / 4) * √(QQ g / 4)
    rw [sqrt_div (QQ_nonneg _), sqrt_div (QQ_nonneg _), div_mul_div_comm, mul_self_sqrt (by norm_num), abs_div, Nat.abs_ofNat] at this
    --> this : |ip f g| / 4 ≤ √(QQ f) * √(QQ g) / 4
    unfold nr; /-> ⊢ |ip f g| ≤ √(QQ f) * √(QQ g) -/ linarith
  have G : H.sys.Gap kappa := fun f hf => by
    --> f : ℝ → ℝ;  hf : Nice f  ⊢ kappa * nr f ≤ nr fun x => f x - H.sys.P f x
    have hT := hf.sub (H.sys.P_nice hf)
    --> hT : Nice fun x => f x - H.sys.P f x
    have a := (low f).trans (gap H h hf hT hT 1 0 fun x => by ring)
    --> a : kappa * QQ f ≤ (1 * ip f fun x => f x - H.sys.P f x) + 0 * ip f fun x => f x - H.sys.P f x
    have b := le_of_abs_le (cs hf hT)
    --> b : (ip f fun x => f x - H.sys.P f x) ≤ nr f * nr fun x => f x - H.sys.P f x
    rw [← sq_sqrt (QQ_nonneg f), ← nr] at a
    --> a : kappa * nr f ^ 2 ≤ (1 * ip f fun x => f x - H.sys.P f x) + 0 * ip f fun x => f x - H.sys.P f x
    rcases (show 0 ≤ nr f from sqrt_nonneg _).eq_or_lt with z | z
    --> z : 0 = nr f
    · rw [← z, mul_zero]; /-> ⊢ 0 ≤ nr fun x => f x - H.sys.P f x -/ exact sqrt_nonneg _
    --> z : 0 < nr f
    · exact le_of_mul_le_mul_left (by linarith) z
  choose W cW pW sW using fun c => legendre_max H.hκ0 H.he0 (sig * sh) (f := fun x => 1 / unit * RR H c x) ((RR_nice H c).smul _).cont ((RR_nice H c).smul _).2
  --> W : ℕ → ℝ → ℝ;  cW : ∀ (c : ℕ), Continuous (W c);  pW : ∀ (c : ℕ), Periodic (W c) (2 * π)
  --> sW : ∀ (c : ℕ), HasSum (fun n => ‖co (fun x => 1 / Numerics.unit * RR H c x) n‖ ^ 2 / sym kappa0 edge0 (sig * ↑sh) n) (2 * π * ∫ (x : ℝ) in 0..2 * π, legendre kappa0 edge0 (sig * ↑sh) (W c) (fun x => 1 / Numerics.unit * RR H c x) x)
  choose W' cW' pW' sW' using fun c => legendre_max H.hκ0 H.he0 (sig * sh) (f := fun x => sig / mm / unit * deriv (RR H c) x)
    (continuous_const.mul (RR_nice H c).dcont) fun x => by simp only [(RR_nice H c).dper x]
  --> W' : ℕ → ℝ → ℝ;  cW' : ∀ (c : ℕ), Continuous (W' c);  pW' : ∀ (c : ℕ), Periodic (W' c) (2 * π)
  --> sW' : ∀ (c : ℕ), HasSum (fun n => ‖co (fun x => sig / ↑mm / Numerics.unit * deriv (RR H c) x) n‖ ^ 2 / sym kappa0 edge0 (sig * ↑sh) n) (2 * π * ∫ (x : ℝ) in 0..2 * π, legendre kappa0 edge0 (sig * ↑sh) (W' c) (fun x => sig / ↑mm / Numerics.unit * deriv (RR H c) x) x)
  have hW : ∀ c, CP (W c) ∧ CP (W' c) := fun c => ⟨⟨cW c, pW c⟩, cW' c, pW' c⟩
  have N : ∀ c, ∃ N, 0 ≤ N ∧ HasSum (fun n : ℤ => |(n : ℝ)| * (‖co (RR H c) n‖ ^ 2 / sym kappa edge (2 * fA) n)) N ∧
      N ≤ 4 * π * unit * unit / sig * (weight * ∫ x in 0..2 * π, EF H W W' c x) := fun c => by
    --> c : ℕ
    --> ⊢ ∃ N, 0 ≤ N ∧ HasSum (fun n => |↑n| * (‖co (RR H c) n‖ ^ 2 / sym kappa edge (2 * fA) n)) N ∧ N ≤ 4 * π * Numerics.unit * Numerics.unit / sig * (weight * ∫ (x : ℝ) in 0..2 * π, EF H W W' c x)
    have S := ((sW c).add ((sW' c).mul_left (1 / (omg * omg)))).mul_left (omg * mm / sig * unit * unit / 2)
    have sm : ∀ (a : ℝ) f n, ‖co (fun x => a * f x) n‖ ^ 2 = a ^ 2 * ‖co f n‖ ^ 2 := fun a f n => by
      --> a : ℝ;  f : ℝ → ℝ;  n : ℤ  ⊢ ‖co (fun x => a * f x) n‖ ^ 2 = a ^ 2 * ‖co f n‖ ^ 2
      simp only [co, Complex.ofReal_mul, mul_left_comm _ (a : ℂ), intervalIntegral.integral_const_mul, norm_mul, mul_pow, Complex.norm_real, norm_eq_abs, sq_abs]
    simp only [sm, co_deriv (RR_nice H c)] at S
    have p : ∀ n : ℤ, 0 ≤ |(n : ℝ)| * (‖co (RR H c) n‖ ^ 2 / sym kappa edge (2 * fA) n) := fun n => by have := M0 n; /-> n : ℤ;  this : 0 < sym kappa edge (2 * fA) n  ⊢ 0 ≤ |↑n| * (‖co (RR H c) n‖ ^ 2 / sym kappa edge (2 * fA) n) -/ positivity
    have k : ∀ {g : ℤ → ℝ} {A B : ℝ}, HasSum g A → A = B → (∀ n : ℤ, |(n : ℝ)| * (‖co (RR H c) n‖ ^ 2 / sym kappa edge (2 * fA) n) ≤ g n) →
        ∃ N, 0 ≤ N ∧ HasSum (fun n : ℤ => |(n : ℝ)| * (‖co (RR H c) n‖ ^ 2 / sym kappa edge (2 * fA) n)) N ∧ N ≤ B := fun S e l =>
      have s := (S.summable.of_nonneg_of_le p l).hasSum
      ⟨_, s.nonneg p, s, e ▸ hasSum_le l s S⟩
    refine k S ?_ fun n => ?_
    --> ⊢ omg * ↑mm / sig * Numerics.unit * Numerics.unit / 2 * ((2 * π * ∫ (x : ℝ) in 0..2 * π, legendre kappa0 edge0 (sig * ↑sh) (W c) (fun x => 1 / Numerics.unit * RR H c x) x) + 1 / (omg * omg) * (2 * π * ∫ (x : ℝ) in 0..2 * π, legendre kappa0 edge0 (sig * ↑sh) (W' c) (fun x => sig / ↑mm / Numerics.unit * deriv (RR H c) x) x)) = …
    · have := cW c; have := cW' c; have := (RR_nice H c).cont; have := (RR_nice H c).dcont
      --> this✝² : Continuous (W c);  this✝¹ : Continuous (W' c);  this✝ : Continuous (RR H c)
      --> this : Continuous (deriv (RR H c))
      simp only [EF]
      --> ⊢ … = … * (weight * ∫ (x : ℝ) in 0..2 * π, legendre kappa0 edge0 (sig * ↑sh) (W c) (fun x => 1 / Numerics.unit * RR H c x) x + 1 / (omg * omg) * legendre kappa0 edge0 (sig * ↑sh) (W' c) (fun x => sig / ↑mm / Numerics.unit * deriv (RR H c) x) x)
      rw [i_add (by unfold legendre; fun_prop) (by unfold legendre; fun_prop), intervalIntegral.integral_const_mul, weight]; /-> ⊢ … = … * (↑mm * omg / 4 * ((∫ (x : ℝ) in 0..2 * π, …) + 1 / (omg * omg) * ∫ (x : ℝ) in 0..2 * π, …)) -/ ring
    --> n : ℤ
    --> ⊢ … ≤ omg * ↑mm / sig * Numerics.unit * Numerics.unit / 2 * ((1 / Numerics.unit) ^ 2 * ‖co (RR H c) n‖ ^ 2 / sym kappa0 edge0 (sig * ↑sh) n + 1 / (omg * omg) * ((sig / ↑mm / Numerics.unit) ^ 2 * (|↑n| * ‖co (RR H c) n‖) ^ 2 / sym kappa0 edge0 (sig * ↑sh) n))
    · have l := sym_le H.hκ0 H.he0 (w := omg * mm / sig) (by positivity) (2 * fA + 2 * π) (sig * sh) n
      --> l : 2 * |↑n| / sym (kappa0 + 8008 * edge0 * (omg * ↑mm / sig * |2 * fA + 2 * π - sig * ↑sh|)) (1.001 * edge0) (2 * fA + 2 * π) n ≤ (omg * ↑mm / sig + |↑n| ^ 2 / (omg * ↑mm / sig)) / sym kappa0 edge0 (sig * ↑sh) n
      rw [show 2 * fA + 2 * π - sig * sh = sig * eps by rw [eps, ← H.sL]; field_simp, abs_mul, abs_of_pos s0,
        show omg * mm / sig * (sig * |eps|) = omg * mm * |eps| by field_simp, ← kappa, ← edge,
        show sym kappa edge (2 * fA + 2 * π) n = sym kappa edge (2 * fA) n by
          rw [sym, sym, show n * (2 * fA + 2 * π) / 2 = n * (2 * fA) / 2 + n * π by ring, sin_add_int_mul_pi, ← sq_abs, abs_mul, abs_neg_one_zpow, one_mul, sq_abs]] at l
      --> l : 2 * |↑n| / sym kappa edge (2 * fA) n ≤ …
      refine le_of_eq_of_le (by ring) ((mul_le_mul_of_nonneg_left l (by positivity : 0 ≤ ‖co (RR H c) n‖ ^ 2 / 2)).trans_eq ?_)
      --> ⊢ ‖co (RR H c) n‖ ^ 2 / 2 * ((omg * ↑mm / sig + |↑n| ^ 2 / (omg * ↑mm / sig)) / sym kappa0 edge0 (sig * ↑sh) n) = …
      field_simp
  obtain ⟨A, A0, sA, lA⟩ := N 0
  --> A : ℝ;  A0 : 0 ≤ A;  sA : HasSum (fun n => |↑n| * (‖co (RR H 0) n‖ ^ 2 / sym kappa edge (2 * fA) n)) A
  --> lA : A ≤ 4 * π * Numerics.unit * Numerics.unit / sig * (weight * ∫ (x : ℝ) in 0..2 * π, EF H W W' 0 x)
  obtain ⟨B, B0, sB, lB⟩ := N 1
  --> B : ℝ;  B0 : 0 ≤ B;  sB : HasSum (fun n => |↑n| * (‖co (RR H 1) n‖ ^ 2 / sym kappa edge (2 * fA) n)) B
  --> lB : B ≤ 4 * π * Numerics.unit * Numerics.unit / sig * (weight * ∫ (x : ℝ) in 0..2 * π, EF H W W' 1 x)
  refine ⟨G, √A * √B / π, ⟨nr (RR H 0) / kappa / √kappa * √B / (2 * π), fun n Z hZ hT => ?_⟩, ?_⟩
  --> n : ℕ;  Z : ℝ → ℝ;  hZ : Nice Z
  --> hT : ∀ (x : ℝ), Z x - H.sys.P Z x = ↑n * RR H 0 x + -1 * H.sys.sums (RR H 0) n x
  --> ⊢ |bb Z (RR H 1)| ≤ ↑n * (√A * √B / π) / 2 + nr (RR H 0) / kappa / √kappa * √B / (2 * π)
  · have hy := H.sys.sums_nice (RR_nice H 0) n
    --> hy : Nice (H.sys.sums (RR H 0) n)
    have a := gap H h hZ (RR_nice H 0) hy _ _ hT
    --> a : energy kappa edge (2 * fA) Z ≤ ↑n * ip Z (RR H 0) + -1 * ip Z (H.sys.sums (RR H 0) n)
    have b := le_of_abs_le (dual_le hZ (RR_nice H 0) M0 Me (energy_sum hZ _ _ _) sA).1
    --> b : ip Z (RR H 0) / 4 ≤ √(energy kappa edge (2 * fA) Z / 4) * √A
    have c := (dual_le hZ (RR_nice H 1) M0 Me (energy_sum hZ _ _ _) sB).2
    --> c : |2 * π * bb Z (RR H 1)| ≤ √(energy kappa edge (2 * fA) Z / 4) * √B
    have E := sq_sqrt (div_nonneg ((mul_nonneg κ0.le (QQ_nonneg Z)).trans (low Z)) zero_le_four)
    --> E : √(energy kappa edge (2 * fA) Z / 4) ^ 2 = energy kappa edge (2 * fA) Z / 4
    have z0 := sqrt_nonneg (energy kappa edge (2 * fA) Z / 4)
    --> z0 : 0 ≤ √(energy kappa edge (2 * fA) Z / 4)
    generalize √(energy kappa edge (2 * fA) Z / 4) = z at *
    --> z : ℝ;  b : ip Z (RR H 0) / 4 ≤ z * √A;  c : |2 * π * bb Z (RR H 1)| ≤ z * √B
    --> E : z ^ 2 = energy kappa edge (2 * fA) Z / 4;  z0 : 0 ≤ z
    have k0 := sqrt_pos.2 κ0
    --> k0 : 0 < √kappa
    have r0 : 0 ≤ nr (RR H 0) := sqrt_nonneg _
    have n1 : nr Z ≤ 2 * z / √kappa := sqrt_le_iff.2 ⟨by positivity, by rw [div_pow, sq_sqrt κ0.le, le_div_iff₀ κ0]; /-> ⊢ QQ Z * kappa ≤ (2 * z) ^ 2 -/ linarith [low Z]⟩
    have d := (abs_le.1 ((cs hZ hy).trans (mul_le_mul n1 ((le_div_iff₀' κ0).2 (H.sys.nr_sums G (RR_nice H 0) n)) (sqrt_nonneg _) (by positivity)))).1
    --> d : -(2 * z / √kappa * (2 * nr (RR H 0) / kappa)) ≤ ip Z (H.sys.sums (RR H 0) n)
    have l : z ≤ n * √A + nr (RR H 0) / kappa / √kappa := by
      rcases z0.eq_or_lt with e | e
      --> e : 0 = z
      · rw [← e]; /-> ⊢ 0 ≤ ↑n * √A + nr (RR H 0) / kappa / √kappa -/ positivity
      --> e : 0 < z
      · exact le_of_mul_le_mul_left (by linear_combination E + a / 4 + (n : ℝ) * b + d / 4) e
    rw [abs_mul, abs_of_pos two_pi_pos, ← le_div_iff₀' two_pi_pos] at c
    --> c : |bb Z (RR H 1)| ≤ z * √B / (2 * π)
    linear_combination c + √B / (2 * π) * l
  --> ⊢ |drift + (shift0 + mt (UU 1) (RR H 0) / (2 * π)) - centre| ≤ spread - √A * √B / π / (2 * π)
  · have C := abs_le.1 (circle H T hW)
    --> C : -(sig / ↑mm * (error0 + error1) - ∫ (x : ℝ) in 0..2 * π, EB H W W' x) ≤ (∫ (x : ℝ) in 0..2 * π, VF H x) - sig / ↑mm * (value0 + value1) ∧ (∫ (x : ℝ) in 0..2 * π, VF H x) - sig / ↑mm * (value0 + value1) ≤ sig / ↑mm * (error0 + error1) - ∫ (x : ℝ) in 0..2 * π, EB H W W' x
    rw [int_lin (EF_cp H hW 0).1 (EF_cp H hW 1).1 _ _ (EB.eq_1 H W W')] at C
    --> C : -(sig / ↑mm * (error0 + error1) - ((weight * ∫ (x : ℝ) in 0..2 * π, EF H W W' 0 x) + weight * ∫ (x : ℝ) in 0..2 * π, EF H W W' 1 x)) ≤ … ∧ … ≤ sig / ↑mm * (error0 + error1) - ((weight * ∫ (x : ℝ) in 0..2 * π, EF H W W' 0 x) + weight * ∫ (x : ℝ) in 0..2 * π, EF H W W' 1 x)
    simp only [VF_eq, intervalIntegral.integral_const_mul] at C
    --> C : … ≤ (sig / (2 * Numerics.unit * Numerics.unit) * ∫ (x : ℝ) in 0..2 * π, RR H 0 x * (1 + 2 * deriv (UU 1) (-x))) - sig / ↑mm * (value0 + value1) ∧ (sig / (2 * Numerics.unit * Numerics.unit) * ∫ (x : ℝ) in 0..2 * π, RR H 0 x * (1 + 2 * deriv (UU 1) (-x))) - sig / ↑mm * (value0 + value1) ≤ …
    rw [← mt] at C
    --> C : … ≤ … * mt (UU 1) (RR H 0) - sig / ↑mm * (value0 + value1) ∧ … * mt (UU 1) (RR H 0) - sig / ↑mm * (value0 + value1) ≤ …
    have n : √A * √B ≤ (A + B) / 2 := by nlinarith [sq_sqrt A0, sq_sqrt B0, sq_nonneg (√A - √B)]
    obtain ⟨K, hK⟩ : ∃ K, K = Numerics.unit * Numerics.unit / (π * sig) := ⟨_, rfl⟩
    have K0 : 0 < K := by rw [hK]; /-> ⊢ 0 < Numerics.unit * Numerics.unit / (π * sig) -/ positivity
    have x : mt (UU 1) (RR H 0) / (2 * π) = K * (sig / (2 * unit * unit) * mt (UU 1) (RR H 0)) := by rw [hK]; /-> ⊢ mt (UU 1) (RR H 0) / (2 * π) = Numerics.unit * Numerics.unit / (π * sig) * … -/ field_simp
    have y : Numerics.unit * Numerics.unit / (π * mm) = K * (sig / mm) := by rw [hK]; /-> ⊢ Numerics.unit * Numerics.unit / (π * ↑mm) = Numerics.unit * Numerics.unit / (π * sig) * (sig / ↑mm) -/ field_simp
    have z : √A * √B / π / (2 * π) ≤ K * ((weight * ∫ x in 0..2 * π, EF H W W' 0 x) + weight * ∫ x in 0..2 * π, EF H W W' 1 x) := by
      grw [n, lA, lB, hK]; apply le_of_eq; field_simp; /-> ⊢ 4 * weight * ((∫ (x : ℝ) in 0..π * 2, EF H W W' 0 x) + ∫ (x : ℝ) in 0..π * 2, EF H W W' 1 x) = weight * 2 ^ 2 * ((∫ (x : ℝ) in 0..π * 2, EF H W W' 0 x) + ∫ (x : ℝ) in 0..π * 2, EF H W W' 1 x) -/ ring
    rw [centre, spread, x, y]
    --> ⊢ |drift + (shift0 + K * (sig / (2 * Numerics.unit * Numerics.unit) * mt (UU 1) (RR H 0))) - (drift + shift0 + K * (sig / ↑mm) * (value0 + value1))| ≤ K * (sig / ↑mm) * (error0 + error1) - √A * √B / π / (2 * π)
    exact abs_le.2 ⟨by linear_combination K * C.1 + z, by linear_combination K * C.2 + z⟩

/-! ## From the wave to the circle -/

def midX (ψ ψ' : ℝ) : ℝ := ψ * cos (wave / 2) + ψ' * sin (wave / 2) / wave
def midY (ψ ψ' : ℝ) : ℝ := (ψ' * cos (wave / 2) - ψ * wave * sin (wave / 2)) / scale
def Pol (ψ ψ' R x : ℝ) : Prop := R ≠ 0 ∧ midX ψ ψ' = R * cos (x / 2) ∧ midY ψ ψ' = R * sin (x / 2)

lemma Pol.step (H : Hyp) {ψ ψ' R x v : ℝ} (h : Pol ψ ψ' R x) (ha : ea v ≠ 0) (hm : |boost v| < 1) :
    ∃ R', Pol (ψ * cos wave + ψ' * sin wave / wave) (ψ' * cos wave - ψ * wave * sin wave + 2 * v * (ψ * cos wave + ψ' * sin wave / wave)) R' (gm (boost v) (phase v) x) ∧
      log R' = log R + log |radius v| + lgf (boost v) (x + phase v) := by
  obtain ⟨R0, hX, hY⟩ := h
  --> R0 : R ≠ 0;  hX : midX ψ ψ' = R * cos (x / 2);  hY : midY ψ ψ' = R * sin (x / 2)
  have k0 := H.hk; have s0 := H.hs
  --> k0 : 0 < wave;  s0 : 0 < scale
  have c0 : cos (phase v) ≠ 0 := (cos_arctan_pos _).ne'
  have r0 : radius v ≠ 0 := div_ne_zero ha c0
  have d0 := dn_pos hm (x + phase v)
  --> d0 : 0 < dn (boost v) (x + phase v)
  have e1 : radius v * cos (phase v) = ea v := div_mul_cancel₀ _ c0
  have e2 : radius v * sin (phase v) = (ec v - eb v) / 2 := by
    rw [← tan_mul_cos c0, mul_left_comm, e1, phase, tan_arctan]; /-> ⊢ (ec v - eb v) / (2 * ea v) * ea v = (ec v - eb v) / 2 -/ field_simp
  have e3 : radius v * boost v = (eb v + ec v) / 2 := by rw [boost]; /-> ⊢ radius v * ((eb v + ec v) / (2 * radius v)) = (eb v + ec v) / 2 -/ field_simp
  obtain ⟨a1, a2⟩ := action hm (phase v) x
  --> a1 : √(dn (boost v) (x + phase v)) * cos (gm (boost v) (phase v) x / 2) = cos (x / 2 + phase v) + boost v * sin (x / 2)
  --> a2 : √(dn (boost v) (x + phase v)) * sin (gm (boost v) (phase v) x / 2) = sin (x / 2 + phase v) + boost v * cos (x / 2)
  rw [cos_add] at a1; rw [sin_add] at a2
  --> a1 : … = cos (x / 2) * cos (phase v) - sin (x / 2) * sin (phase v) + boost v * sin (x / 2)
  --> a2 : … = sin (x / 2) * cos (phase v) + cos (x / 2) * sin (phase v) + boost v * cos (x / 2)
  have cw : cos wave = cos (wave / 2) ^ 2 - sin (wave / 2) ^ 2 := by rw [← cos_two_mul']; congr 1; /-> ⊢ wave = 2 * (wave / 2) -/ ring
  have sw : sin wave = 2 * sin (wave / 2) * cos (wave / 2) := by rw [← sin_two_mul]; congr 1; ring
  have c1 : 1 - cos wave = 2 * sin (wave / 2) ^ 2 := by linarith [sin_sq_add_cos_sq (wave / 2)]
  have c2 : 1 + cos wave = 2 * cos (wave / 2) ^ 2 := by linarith [sin_sq_add_cos_sq (wave / 2)]
  refine ⟨R * radius v * √(dn (boost v) (x + phase v)), ⟨by positivity, ?_, ?_⟩, ?_⟩
  --> ⊢ midX … … = R * radius v * √(dn (boost v) (x + phase v)) * cos (gm (boost v) (phase v) x / 2)
  · trans ea v * midX ψ ψ' + eb v * midY ψ ψ'
    --> ⊢ … = ea v * midX ψ ψ' + eb v * midY ψ ψ'
    · simp only [midX, midY, ea, eb, c1]; rw [cw, sw]; field_simp; ring
    --> ⊢ ea v * midX ψ ψ' + eb v * midY ψ ψ' = …
    · rw [hX, hY]; /-> ⊢ ea v * (R * cos (x / 2)) + eb v * (R * sin (x / 2)) = … -/ linear_combination -R * (radius v * a1 + cos (x / 2) * e1 + sin (x / 2) * (e3 - e2))
  --> ⊢ midY … … = R * radius v * √(dn (boost v) (x + phase v)) * sin (gm (boost v) (phase v) x / 2)
  · trans ec v * midX ψ ψ' + ea v * midY ψ ψ'
    --> ⊢ … = ec v * midX ψ ψ' + ea v * midY ψ ψ'
    · simp only [midX, midY, ea, ec, c2]; rw [cw, sw]; field_simp; ring
    --> ⊢ ec v * midX ψ ψ' + ea v * midY ψ ψ' = …
    · rw [hX, hY]; /-> ⊢ ec v * (R * cos (x / 2)) + ea v * (R * sin (x / 2)) = … -/ linear_combination -R * (radius v * a2 + sin (x / 2) * e1 + cos (x / 2) * (e3 + e2))
  --> ⊢ log (R * radius v * √(dn (boost v) (x + phase v))) = log R + log |radius v| + lgf (boost v) (x + phase v)
  · rw [log_mul (by positivity) (by positivity), log_mul R0 r0, log_abs, log_sqrt d0.le, lgf]

lemma link (H : Hyp) (e1 : wavenumber = wave) (e2 : strength = stren) (e3 : concentration = pB) :
    ∃ K x, ∀ n : ℕ, |meanLogAmplitude n 1 0 - (n * drift + H.sys.sums H.sys.gu n x)| ≤ K := by
  have k0 := H.hk; have s0 := H.hs; have q0 := H.hq; have p0 := H.hp
  --> k0 : 0 < wave;  s0 : 0 < scale;  q0 : 0 < pA;  p0 : 0 < pB
  have pos : ∀ x, 0 < cos (x / 2) ^ 2 + (scale / wave) ^ 2 * sin (x / 2) ^ 2 := fun x => by
    --> x : ℝ  ⊢ 0 < cos (x / 2) ^ 2 + (scale / wave) ^ 2 * sin (x / 2) ^ 2
    by_cases h : sin (x / 2) = 0
    --> h : sin (x / 2) = 0
    · simp [cos_sq', h]
    --> h : ¬sin (x / 2) = 0
    · positivity
  obtain ⟨K, -, hK⟩ := per_bdd (f := fun x => log (cos (x / 2) ^ 2 + (scale / wave) ^ 2 * sin (x / 2) ^ 2) / 2)
    ((Continuous.log (by fun_prop) fun x => (pos x).ne').div_const 2) fun x => by
      --> x : ℝ
      --> ⊢ (fun x => log (cos (x / 2) ^ 2 + (scale / wave) ^ 2 * sin (x / 2) ^ 2) / 2) (x + 2 * π) = (fun x => log (cos (x / 2) ^ 2 + (scale / wave) ^ 2 * sin (x / 2) ^ 2) / 2) x
      simp only [show (x + 2 * π) / 2 = x / 2 + π by ring, cos_add_pi, sin_add_pi, neg_sq]
  --> K : ℝ;  hK : ∀ (x : ℝ), |log (cos (x / 2) ^ 2 + (scale / wave) ^ 2 * sin (x / 2) ^ 2) / 2| ≤ K
  have key : ∀ (n : ℕ) ψ ψ' R x, Pol ψ ψ' R x → |meanLogAmplitude n ψ ψ' - log R - (n * drift + H.sys.sums H.sys.gu n x)| ≤ K := by
    intro n
    --> n : ℕ  ⊢ ∀ (ψ ψ' R x : ℝ), …
    induction n with
    | zero =>
      --> ⊢ ∀ (ψ ψ' R x : ℝ), Pol ψ ψ' R x → |meanLogAmplitude 0 ψ ψ' - log R - (↑0 * drift + H.sys.sums H.sys.gu 0 x)| ≤ K
      rintro ψ ψ' R x ⟨R0, hX, hY⟩
      --> ψ ψ' R x : ℝ;  R0 : R ≠ 0;  hX : midX ψ ψ' = R * cos (x / 2);  hY : midY ψ ψ' = R * sin (x / 2)
      have : ψ ^ 2 + (ψ' / wave) ^ 2 = R ^ 2 * (cos (x / 2) ^ 2 + (scale / wave) ^ 2 * sin (x / 2) ^ 2) := by
        trans midX ψ ψ' ^ 2 + (scale / wave * midY ψ ψ') ^ 2
        --> ⊢ ψ ^ 2 + (ψ' / wave) ^ 2 = midX ψ ψ' ^ 2 + (scale / wave * midY ψ ψ') ^ 2
        · rw [← mul_one (ψ ^ 2 + _), ← sin_sq_add_cos_sq (wave / 2), midX, midY]; field_simp; /-> ⊢ (ψ ^ 2 * wave ^ 2 + ψ' ^ 2) * (sin (wave / 2) ^ 2 + cos (wave / 2) ^ 2) = (ψ * wave * cos (wave / 2) + ψ' * sin (wave / 2)) ^ 2 + (ψ' * cos (wave / 2) - ψ * wave * sin (wave / 2)) ^ 2 -/ ring
        --> ⊢ midX ψ ψ' ^ 2 + (scale / wave * midY ψ ψ') ^ 2 = …
        · rw [hX, hY]; /-> ⊢ (R * cos (x / 2)) ^ 2 + (scale / wave * (R * sin (x / 2))) ^ 2 = … -/ ring
      refine le_of_eq_of_le (congrArg abs ?_) (hK x)
      --> ⊢ … = log (cos (x / 2) ^ 2 + (scale / wave) ^ 2 * sin (x / 2) ^ 2) / 2
      rw [meanLogAmplitude, e1, this, log_mul (by positivity) (pos x).ne', log_pow, Sys.sums]; push_cast; /-> ⊢ (2 * log R + …) / 2 - log R - (0 * drift + 0) = log (cos (x / 2) ^ 2 + (scale / wave) ^ 2 * sin (x / 2) ^ 2) / 2 -/ ring
    | succ n ih =>
      --> ih : ∀ (ψ ψ' R x : ℝ), Pol ψ ψ' R x → |meanLogAmplitude n ψ ψ' - log R - (↑n * drift + H.sys.sums H.sys.gu n x)| ≤ K
      --> ⊢ ∀ (ψ ψ' R x : ℝ), Pol ψ ψ' R x → |meanLogAmplitude (n + 1) ψ ψ' - log R - (↑(n + 1) * drift + H.sys.sums H.sys.gu (n + 1) x)| ≤ K
      intro ψ ψ' R x h
      --> ψ ψ' R x : ℝ;  h : Pol ψ ψ' R x
      obtain ⟨A, a1, a2⟩ := h.step H H.aA H.hA
      --> A : ℝ
      --> a1 : Pol (ψ * cos wave + ψ' * sin wave / wave) (ψ' * cos wave - ψ * wave * sin wave + 2 * 0 * (ψ * cos wave + ψ' * sin wave / wave)) A (gm (boost 0) (phase 0) x)
      --> a2 : log A = log R + log |radius 0| + lgf (boost 0) (x + phase 0)
      obtain ⟨B, b1, b2⟩ := h.step H H.aB H.hB
      --> B : ℝ
      --> b1 : Pol (ψ * cos wave + ψ' * sin wave / wave) (ψ' * cos wave - ψ * wave * sin wave + 2 * stren * (ψ * cos wave + ψ' * sin wave / wave)) B (gm (boost stren) (phase stren) x)
      --> b2 : log B = log R + log |radius stren| + lgf (boost stren) (x + phase stren)
      have a := abs_le.1 (ih _ _ _ _ a1); have b := abs_le.1 (ih _ _ _ _ b1)
      rw [a2, mul_zero, zero_mul, add_zero] at a; rw [b2] at b
      have s : H.sys.sums H.sys.gu (n + 1) x = pA * lgf (boost 0) (x + phase 0) + pB * lgf (boost stren) (x + phase stren) +
        (pA * H.sys.sums H.sys.gu n (gm (boost 0) (phase 0) x) + pB * H.sys.sums H.sys.gu n (gm (boost stren) (phase stren) x)) := rfl
      simp only [meanLogAmplitude, e1, e2, e3, ← pA_eq, s]; push_cast
      exact abs_le.2 ⟨by linear_combination pA * a.1 + pB * b.1 + (K - log R - n * drift) * pA_eq + drift.eq_1,
        by linear_combination pA * a.2 + pB * b.2 + (K + log R + n * drift) * pA_eq - drift.eq_1⟩
  let z : ℂ := ⟨midX 1 0, midY 1 0⟩
  have z0 : z ≠ 0 := fun h => by
    --> h : z = 0  ⊢ False
    have a : midX 1 0 = 0 := congrArg Complex.re h
    have b : midY 1 0 = 0 := congrArg Complex.im h
    simp [midX, midY, k0.ne', s0.ne'] at a b
    --> a : cos (wave / 2) = 0;  b : sin (wave / 2) = 0
    simpa [a, b] using sin_sq_add_cos_sq (wave / 2)
  refine ⟨K + |log ‖z‖|, 2 * z.arg, fun n => ?_⟩
  --> n : ℕ  ⊢ |meanLogAmplitude n 1 0 - (↑n * drift + H.sys.sums H.sys.gu n (2 * z.arg))| ≤ K + |log ‖z‖|
  have := abs_le.1 (key n 1 0 ‖z‖ (2 * z.arg) ⟨norm_ne_zero_iff.2 z0, by simp [z], by simp [z]⟩)
  --> this : -K ≤ meanLogAmplitude n 1 0 - log ‖z‖ - (↑n * drift + H.sys.sums H.sys.gu n (2 * z.arg)) ∧ meanLogAmplitude n 1 0 - log ‖z‖ - (↑n * drift + H.sys.sums H.sys.gu n (2 * z.arg)) ≤ K
  have := abs_le.1 (le_refl |log ‖z‖|)
  --> this : -|log ‖z‖| ≤ log ‖z‖ ∧ log ‖z‖ ≤ |log ‖z‖|
  exact abs_le.2 ⟨by linarith, by linarith⟩

theorem bounds (H : Hyp) (e1 : wavenumber = wave) (e2 : strength = stren) (e3 : concentration = pB)
    (hg : ∀ j, j < NG → 0 < slack (((2 * j + 1 : ℕ) : ℝ) * dx))
    (T : Towers)
    {lo hi : ℝ} (h0 : lo < centre - spread) (h1 : centre + spread < hi) : Claim lo ∧ ¬Claim hi := by
  obtain ⟨ε, ε0, ε1⟩ := exists_between (lt_min (sub_pos.2 h0) (sub_pos.2 h1))
  --> ε : ℝ;  ε0 : 0 < ε;  ε1 : ε < min (centre - spread - lo) (hi - (centre + spread))
  obtain ⟨a, b⟩ := lt_min_iff.1 ε1
  --> a : ε < centre - spread - lo;  b : ε < hi - (centre + spread)
  obtain ⟨K, x, hK⟩ := link H e1 e2 e3
  --> K x : ℝ;  hK : ∀ (n : ℕ), |meanLogAmplitude n 1 0 - (↑n * drift + H.sys.sums H.sys.gu n x)| ≤ K
  obtain ⟨G, B, S, t⟩ := total H T hg
  --> G : H.sys.Gap kappa;  B : ℝ;  S : H.sys.Small (RR H 0) (RR H 1) B
  --> t : |drift + (shift0 + mt (UU 1) (RR H 0) / (2 * π)) - centre| ≤ spread - B / (2 * π)
  simp only [RR, if_true, one_ne_zero, if_false, abs_le] at S t
  --> S : H.sys.Small (H.sys.res H.sys.gu (UU 0) shift0) (H.sys.res H.sys.gv (UU 1) shift1) B
  --> t : -(spread - B / (2 * π)) ≤ drift + (shift0 + mt (UU 1) (H.sys.res H.sys.gu (UU 0) shift0) / (2 * π)) - centre ∧ drift + (shift0 + mt (UU 1) (H.sys.res H.sys.gu (UU 0) shift0) / (2 * π)) - centre ≤ spread - B / (2 * π)
  obtain ⟨K', hK'⟩ := H.sys.rate H.hκ G (UU_nice H 0) (UU_nice H 1) shift0 shift1 S ε0
  --> K' : ℝ
  --> hK' : ∀ (n : ℕ) (x : ℝ), |H.sys.sums H.sys.gu n x - ↑n * (shift0 + mt (UU 1) (H.sys.res H.sys.gu (UU 0) shift0) / (2 * π))| ≤ ↑n * (B / (2 * π) + ε) + K'
  have ev : ∀ d : ℝ, 0 < d → ∀ᶠ n : ℕ in Filter.atTop, K + K' < n * d := fun d hd =>
    (tendsto_natCast_atTop_atTop.atTop_mul_const hd).eventually_gt_atTop _
  constructor
  --> ⊢ Claim lo
  · filter_upwards [ev _ (sub_pos.2 a)] with n hn
    --> n : ℕ;  hn : K + K' < ↑n * (centre - spread - lo - ε)  ⊢ ↑n * lo ≤ meanLogAmplitude n 1 0
    linear_combination hn.le + (abs_le.1 (hK n)).1 + (abs_le.1 (hK' n x)).1 + (n : ℝ) * t.1
  --> ⊢ ¬Claim hi
  · intro c
    --> c : Claim hi  ⊢ False
    obtain ⟨n, c, hn⟩ := (Filter.Eventually.and c (ev _ (sub_pos.2 b))).exists
    --> n : ℕ;  c : ↑n * hi ≤ meanLogAmplitude n 1 0;  hn : K + K' < ↑n * (hi - (centre + spread) - ε)
    refine absurd hn (not_lt.2 ?_)
    --> ⊢ ↑n * (hi - (centre + spread) - ε) ≤ K + K'
    linear_combination c + (abs_le.1 (hK n)).2 + (abs_le.1 (hK' n x)).2 + (n : ℝ) * t.2

end KP
end

theorem main : Facts → Claim (0.03965256693821589162936596201597) ∧ ¬Claim (0.03965256693821589162936596218123) := by
  rintro ⟨⟨a0, a1, a2, a3, a4, a5, a6, a7⟩, ⟨b0, b1, b2, b3, b4, b5, b6, b7⟩, ⟨c0, c1, c2, c3, c4, c5, c6, c7, c8, c9⟩, hg, ⟨d0, d1, d2, d3, d4⟩, ⟨t0, t1, t2, t3, t4, t5⟩, t6, t7, ⟨h0, h1⟩, -⟩
  --> a0 : 0 < Numerics.wave;  a1 : 0 < Numerics.scale;  a2 : 0 < Numerics.pA;  a3 : 0 < Numerics.pB
  --> a4 : Numerics.ea 0 ≠ 0;  a5 : Numerics.ea Numerics.stren ≠ 0;  a6 : |Numerics.mA| < 1
  --> a7 : |Numerics.mB| < 1;  b0 : 0 < Numerics.unit;  b1 : 0 < Numerics.kappa0
  --> b2 : Numerics.kappa + 2 * Numerics.edge < 1;  b3 : 0 < Numerics.omg;  b4 : 0 < Numerics.mu
  --> b5 : 0 < Numerics.big;  b6 : 0 < Numerics.tick
  --> b7 : 1 / 8 + 1 / (Numerics.omg * Numerics.omg) ≤ ↑Numerics.beta / 12;  c0 : 0 < Numerics.LH
  --> c1 : 0 < Numerics.mm;  c2 : 0 < Numerics.NG;  c3 : Numerics.OE ≤ 4194304
  --> c4 : Numerics.XM ≤ 1073741824;  c5 : Numerics.pB * 10000 ≤ ↑(Numerics.pa + 1)
  --> c6 : 0 < Numerics.edge0;  c7 : 2 * Numerics.edge < Numerics.pA;  c8 : |Numerics.eps| < 1
  --> c9 : Numerics.ep + Numerics.em ≤ 1073741824
  --> hg : ∀ j < Numerics.NG, 0 < Numerics.slack (↑(2 * j + 1) * Numerics.dx);  d0 : Numerics.ka 0 = 256
  --> d1 : ∀ i < 32, 32 ≤ Numerics.ka i ∧ Numerics.ka i ≤ 256
  --> d2 : ∀ i < 31, 0 < Numerics.kg i ∧ Numerics.ks i ^ 2 * Numerics.kg i / Numerics.edge0 ≤ ↑(Numerics.ku i) ∧ Numerics.edge0 * (1 / Numerics.kg i - 1) ≤ Numerics.kh i
  --> d3 : 0 < Numerics.kh 31;  d4 : Numerics.ks 31 ^ 2 / Numerics.kh 31 ≤ ↑(Numerics.ku 31)
  --> t0 : 0 < Numerics.wid0;  t1 : 0 < Numerics.wid1
  --> t2 : Numerics.hgt0 * Numerics.wid0 + Numerics.hgt1 * Numerics.wid1 = Numerics.LL
  --> t3 : Numerics.hgt1 * Numerics.sh % Numerics.LL = Numerics.wid0
  --> t4 : (Numerics.hgt0 * Numerics.sh + Numerics.wid1) % Numerics.LL = 0
  --> t5 : (2 * Numerics.foot + (Numerics.hgt0 + Numerics.hgt1) * Numerics.sh) % Numerics.LL = Numerics.sh % Numerics.LL
  --> t6 : ∀ b < Numerics.jobs Numerics.hgt0, Numerics.big * ↑(8 * Numerics.ticks0 b) < Numerics.packed0 b ∧ Numerics.packed0 b < Numerics.big * ↑(8 * Numerics.ticks0 b + 8)
  --> t7 : ∀ b < Numerics.jobs Numerics.hgt1, Numerics.big * ↑(8 * Numerics.ticks1 b) < Numerics.packed1 b ∧ Numerics.packed1 b < Numerics.big * ↑(8 * Numerics.ticks1 b + 8)
  --> h0 : 3965256693821589162936596201597e-32 < Numerics.centre - Numerics.spread
  --> h1 : Numerics.centre + Numerics.spread < 3965256693821589162936596218123e-32
  exact KP.bounds ⟨a0, a1, a2, a3, a4, a5, a6, a7, b0, b1, b2, b3, b4, b5, b6, b7, c0, c1, c2, c3, c4, c5, c6, c7, c8, c9, d0, d1, d2, d3, d4⟩
    (by norm_num [wavenumber, Numerics.wave]) (by norm_num [strength, Numerics.stren]) (by norm_num [concentration, Numerics.pB]) hg ⟨t0, t1, t2, t3, t4, t5, t6, t7⟩ h0 h1
```
